# Growth rate of two-dimensional alternating permutations: bounds proved in Lean

## Problem

The numbers from 0 to L² − 1 are put in the cells (i, j) of an L by L board, one in each, uniformly at random. Let p(L) be the probability that each cell with i + j even has a smaller number than every cell that shares a side with it. The number to bound is the limit of log p(L) / L², with the natural logarithm.

## Result

The exact value is between -0.5397029931839394991647902095360709561720 and -0.5397029931839394991647902094023754870480. The gap is 2.5e-28 of its size. This result is probabilistic: some of the numerical facts use random numbers, and the proof shows that the chance of a false bound passing is at most 10⁻⁹.

## The claim in Lean 4

```lean
import Mathlib

namespace Problem

noncomputable section

abbrev Site := ℤ × ℤ

def square (L : ℕ) : Finset Site := Finset.Ico (0 : ℤ) L ×ˢ Finset.Ico (0 : ℤ) L

def Adjacent (x y : Site) : Prop := |x.1 - y.1| + |x.2 - y.2| = 1

def count (L : ℕ) : ℕ :=
  Nat.card {f : square L ≃ Fin (L ^ 2) //
    ∀ x y : square L, Even (x.val.1 + x.val.2) → Adjacent x y → f x < f y}

def chance (L : ℕ) : ℝ := (count L : ℝ) / ((L ^ 2).factorial : ℝ)

end

end Problem

noncomputable def value : ℝ :=
  Filter.limsup (fun L : ℕ => Real.log (Problem.chance L) / (L : ℝ) ^ 2) Filter.atTop

def Lower (b : ℝ) : Prop := b ≤ value

def Upper (b : ℝ) : Prop := value ≤ b
```

## Numerical facts for the lower bound

The proof assumes some finite numerical facts, as the proposition `Facts`, with their definitions in the namespace `Numerics`. They were checked in ball arithmetic by a generated program, which isn't shown.

Some assertions are random. `Passes d` says that those hold for a draw `d` of independent uniform numbers, whose law is `Chance.law`. Of them, `Facts` says only that they hold with probability above 10⁻⁹.

## Proof for the lower bound

Comments that start with `-->` or `/->` are Lean's own output: what is new in the first goal and its hypotheses before the next tactic, apart from very long entries. In them, … is a subterm that hasn't changed since that goal or hypothesis was last shown.

```lean
section -- AP.Named


/-! Names for the assertions. This file is generated. -/
namespace AP
class Ok : Prop where
  out : Facts

-- Left out here: 13 repetitive declarations (block, one, diagram, …, root).
theorem Ok.tb0 [Ok] : (((Numerics.«tb» (0 : ℕ)) = (0 : ℝ)) ∧ ((Numerics.«tb» Numerics.«nc») = (1 : ℝ))) := Ok.out.2.2.2.2.2.2.2.2.2.2.2.2.2.1

-- Left out here: 12 repetitive declarations (cells, cellOf, frame, …, powNear).
theorem Ok.levels [Ok] : ((2 : ℕ) < Numerics.«nl») := Ok.out.2.2.2.2.2.2.2.2.2.2.2.2.2.2.2.2.2.2.2.2.2.2.2.2.2.2.1

-- Left out here: 7 repetitive declarations (quad, mix, drift, …, lines).
theorem Ok.reach [Ok] : (Numerics.«nq» < (38 : ℕ)) := Ok.out.2.2.2.2.2.2.2.2.2.2.2.2.2.2.2.2.2.2.2.2.2.2.2.2.2.2.2.2.2.2.2.2.2.2.1
theorem Ok.order [Ok] : (∀ «b» : ℕ, «b» < Numerics.«NB» → (((Numerics.«split» «b») ≤ (Numerics.«root» «b»)) ∧ (∀ «s» : ℕ, «s» < (2 : ℕ) → (((Numerics.«turnOf» (((2 : ℕ) * «b») + «s»)) < ((2 : ℕ) * Numerics.«NB»)) ∧ ((Numerics.«order» (Numerics.«turnOf» (((2 : ℕ) * «b») + «s»))) = (((2 : ℕ) * «b») + «s»)))))) := Ok.out.2.2.2.2.2.2.2.2.2.2.2.2.2.2.2.2.2.2.2.2.2.2.2.2.2.2.2.2.2.2.2.2.2.2.2.1
theorem Ok.temple [Ok] : (∀ «o» : ℕ, «o» < (10 : ℕ) → ((Numerics.«NB» < («o» + (6 : ℕ))) ∨ (((«o» % (9 : ℕ)) ≠ (0 : ℕ)) ∨ (((0 : ℝ) ≤ (Numerics.«guess» «o» (0 : ℕ))) ∧ (((0 : ℝ) < (Numerics.«guess» «o» (2 : ℕ))) ∧ (((Numerics.«guess» «o» (2 : ℕ)) ≤ (Numerics.«guess» «o» (1 : ℕ))) ∧ … (the rest restates the numerics in Lean)
theorem Ok.lower [Ok] : (((9 : ℕ) ≤ Numerics.«NB») ∧ (((0 : ℝ) ≤ (Numerics.«guess» (6 : ℕ) (0 : ℕ))) ∧ (((0 : ℝ) < (Numerics.«guess» (6 : ℕ) (1 : ℕ))) ∧ ((((Numerics.«guess» (6 : ℕ) (1 : ℕ)) * ((Numerics.«hi» (6 : ℕ)) + (((Numerics.«guess» (6 : ℕ) (0 : ℕ)) ^ (2 : ℕ)) * (Numerics.«hi» (7 : ℕ))))) < (((2 : ℝ) * (Numerics.«guess» (6 : ℕ) (0 : ℕ))) * (Numerics.«lo» (8 : ℕ)))) ∧ ((-(0.5397029931839394991647902095360709561720 : ℝ)) ≤ ((2 : ℝ) * (Real.log ((Numerics.«guess» (6 : ℕ) (1 : ℕ)) / (Numerics.«guess» (0 : ℕ) (1 : ℕ)))))))))) := Ok.out.2.2.2.2.2.2.2.2.2.2.2.2.2.2.2.2.2.2.2.2.2.2.2.2.2.2.2.2.2.2.2.2.2.2.2.2.2.1
theorem Ok.upper [Ok] : ((Numerics.«NB» < (15 : ℕ)) ∨ ((((Numerics.«ring» (0 : ℕ)) = (1 : ℕ)) ∧ (((0.014287 : ℝ) ≤ ((Numerics.«guess» (0 : ℕ) (3 : ℕ)) ^ (4 : ℕ))) ∧ (((0 : ℝ) < (Numerics.«guess» Numerics.«rings» (4 : ℕ))) ∧ ((Numerics.«guess» Numerics.«rings» (4 : ℕ)) ≤ (Numerics.«guess» … (the rest restates the numerics in Lean)
theorem Ok.blocks [Ok] : (Numerics.«NB» = (9 : ℕ)) := Ok.out.2.2.2.2.2.2.2.2.2.2.2.2.2.2.2.2.2.2.2.2.2.2.2.2.2.2.2.2.2.2.2.2.2.2.2.2.2.2.2.1
theorem Ok.chance [Ok] : (1 : ℝ) / 10 ^ 9 < Chance.law.real {d | Passes d} := Ok.out.2.2.2.2.2.2.2.2.2.2.2.2.2.2.2.2.2.2.2.2.2.2.2.2.2.2.2.2.2.2.2.2.2.2.2.2.2.2.2.2.1
end AP

end

section -- AP.Machine


/-! The machine that runs a program modulo `m`. A cell holds two entries, and each row ends with its correction for Winograd's inner product. -/
namespace AP
open Numerics Finset
set_option maxHeartbeats 200000
noncomputable section

structure Prog where
  (reach origin length step : ℕ) (rows cols count sort left right factor : ℕ → ℕ) (input : ℕ → ℕ → ℕ → ℕ)

def Low (m z : ℕ) : Prop := z % 4294967296 < m ∧ z / 4294967296 < m
def fetch (mem : ℕ → ℕ) (q : ℕ) : ℕ := lane (mem (q / 2)) q
def six (m n : ℕ) (f : ℕ → ℕ) : ℕ := renorm m (∑ u ∈ range (min n 6), f u)
def group (m n x step : ℕ) (f T : ℕ → ℕ) : ℕ :=
  let S (e) := (∑ z ∈ range (min n 6), f (x + z * step) * lane (T (x + z * step)) e) % m; joined (S 0) (S 1)
def collect (m n N x step : ℕ) (odd : Prop) [Decidable odd] (f T : ℕ → ℕ) : ℕ :=
  let S (e) := (∑ z ∈ range N, f (x + z * step) * lane (T (x + z * step)) e % m) % m
  if n ≤ 6 then group m n x step f T else if n ≤ 36 then six m ((n + 5) / 6) fun z => group m (n - 6 * z) (x + 6 * z * step) step f T else
    joined (S 0) (if odd then 0 else S 1)

def load (mem : ℕ → ℕ) (p q : ℕ) : ℕ := if q < p then mem q else 0
def strict (mem : ℕ → ℕ) (p q : ℕ) : ℕ := if q < p then mem q else 9223372036854775808 + 9223372036854775808

structure Reads (P : Prog) (m : ℕ) (mem : ℕ → ℕ) (p : ℕ) where
  (dot : ℕ → ℕ → ℕ → ℕ) (input : ℕ → ℕ → ℕ → ℕ → ℕ) (weigh : ℕ → ℕ → ℕ → ℕ → ℕ → ℕ)
  input_eq : ∀ B a b n, b < n → (lane (input B a (b / 2) n) b : ZMod m) = P.input B a b
  dot_eq : ∀ u v n, n ≤ 14 ∧ 64 ≤ u ∧ u < p ∧ 64 ≤ v ∧ v < p → (dot u v n : ZMod m) =
    mem u + mem v + ∑ z ∈ range n, cross (mem (u - (2 * z + 1)) + mem (v - (2 * z + 2))) (mem (u - (2 * z + 2)) + mem (v - (2 * z + 1)))
  weigh_eq : ∀ A B S n e, weigh A B S n e = ∑ k ∈ range (min P.reach (4 * n)), fetch (strict mem (p - 1)) (2 * A + k) * lane (strict mem (p - 1) (B + k * S)) e

variable {m : ℕ}

theorem sum_twos (f : ℕ → ZMod m) (n) : ∑ k ∈ range (2 * n), f k = ∑ k ∈ range n, (f (2 * k) + f (2 * k + 1)) := by
  induction n <;> simp [mul_add, sum_range_succ, add_assoc, *]

@[simp] theorem small_eq (x) : small m x = x % m := by rw [small, ite_eq_right_iff]; /-> ⊢ x < m → x = x % m -/ exact fun h => (Nat.mod_eq_of_lt h).symm

section
variable (hm : 0 < m ∧ m < 700000000)
include hm

theorem joined_spec (u v) : Low m (joined (u % m) (v % m)) ∧ ∀ e, (lane (joined (u % m) (v % m)) e : ZMod m) = if e % 2 = 0 then u else v := by
  have a := u.mod_lt hm.1; have b := v.mod_lt hm.1
  --> a : u % m < m;  b : v % m < m
  have : joined (u % m) (v % m) % 4294967296 = u % m ∧ joined (u % m) (v % m) / 4294967296 = v % m := by unfold joined; /-> ⊢ (u % m + 4294967296 * (v % m)) % 4294967296 = u % m ∧ (u % m + 4294967296 * (v % m)) / 4294967296 = v % m -/ omega
  simp [Low, lane, *]

theorem six_spec {f} (h : ∀ u, Low m (f u)) (n) : Low m (six m n f) ∧ ∀ k, (lane (six m n f) k : ZMod m) = ∑ u ∈ range (min n 6), lane (f u) k := by
  refine ⟨(joined_spec hm ..).1, fun k => ((joined_spec hm ..).2 k).trans (congrArg _ ?_)⟩
  --> k : ℕ
  --> ⊢ (if k % 2 = 0 then (∑ u ∈ range (min n 6), f u) % 4294967296 else (∑ u ∈ range (min n 6), f u) / 4294967296) = ∑ u ∈ range (min n 6), lane (f u) k
  have a := sum_le_card_nsmul (range (min n 6)) _ _ fun u _ => ((h u).1.trans hm.2).le
  --> a : ∑ u ∈ range (min n 6), f u % 4294967296 ≤ #(range (min n 6)) • 700000000
  have b := sum_congr (.refl (range (min n 6))) fun u _ => (f u).div_add_mod 4294967296
  --> b : ∑ u ∈ range (min n 6), (4294967296 * (f u / 4294967296) + f u % 4294967296) = (range (min n 6)).sum f
  rw [card_range, smul_eq_mul] at a; rw [sum_add_distrib, ← mul_sum] at b
  --> a : ∑ u ∈ range (min n 6), f u % 4294967296 ≤ min n 6 * 700000000
  --> b : 4294967296 * ∑ i ∈ range (min n 6), f i / 4294967296 + ∑ x ∈ range (min n 6), f x % 4294967296 = (range (min n 6)).sum f
  rw [← b]; unfold lane; /-> ⊢ (if k % 2 = 0 then (4294967296 * ∑ i ∈ range (min n 6), f i / 4294967296 + ∑ x ∈ range (min n 6), f x % 4294967296) % 4294967296 else (4294967296 * ∑ i ∈ range (min n 6), f i / 4294967296 + ∑ x ∈ range (min n 6), f x % 4294967296) / 4294967296) = ∑ u ∈ range (min n 6), if k % 2 = 0 then f u % 4294967296 else f u / 4294967296 -/ split <;> omega

theorem collect_spec (f T N x step odd) [Decidable odd] : Low m (collect m (min N 63) N x step odd f T) ∧
    ∀ e, (odd → e % 2 = 0) → (lane (collect m (min N 63) N x step odd f T) e : ZMod m) = ∑ u ∈ range N, f (x + u * step) * lane (T (x + u * step)) e := by
  rcases le_or_gt N 36 with k | k
  --> k : N ≤ 36
  · have a (n x) : Low m (group m n x step f T) ∧ ∀ e, (lane (group m n x step f T) e : ZMod m) = ∑ u ∈ range (min n 6), f (x + u * step) * lane (T (x + u * step)) e := by
      simp only [group, joined_spec hm, true_and]; intro e; unfold lane; /-> e : ℕ  ⊢ ↑(if e % 2 = 0 then ∑ z ∈ range (min n 6), f (x + z * step) * if 0 % 2 = 0 then T (x + z * step) % 4294967296 else T (x + z * step) / 4294967296 else ∑ z ∈ range (min n 6), f (x + z * step) * if 1 % 2 = 0 then T (x + z * step) % 4294967296 else T (x + z * step) / 4294967296) = ↑(∑ u ∈ range (min n 6), f (x + u * step) * if e % 2 = 0 then T (x + u * step) % 4294967296 else T (x + u * step) / 4294967296) -/ split <;> rfl
    have b := six_spec hm fun z => (a (N - 6 * z) (x + 6 * z * step)).1
    --> b : ∀ (n : ℕ), Low m (six m n fun z => group m (N - 6 * z) (x + 6 * z * step) step f T) ∧ ∀ (k : ℕ), ↑(lane (six m n fun z => group m (N - 6 * z) (x + 6 * z * step) step f T) k) = ↑(∑ u ∈ range (min n 6), lane (group m (N - 6 * u) (x + 6 * u * step) step f T) k)
    rw [min_eq_left (by omega)]
    --> ⊢ Low m (collect m N N x step odd f T) ∧ ∀ (e : ℕ), (odd → e % 2 = 0) → ↑(lane (collect m N N x step odd f T) e) = …
    simp only [collect, if_pos k, apply_ite (Low m), apply_ite lane, ite_apply, Nat.cast_ite, a, b, add_assoc, ← add_mul, ite_self, true_and, Nat.cast_sum]
    --> ⊢ ∀ (e : ℕ), (odd → e % 2 = 0) → (if N ≤ 6 then ∑ x_1 ∈ range (min N 6), ↑(f (x + x_1 * step) * lane (T (x + x_1 * step)) e) else ∑ x_1 ∈ range (min ((N + 5) / 6) 6), ∑ x_2 ∈ range (min (N - 6 * x_1) 6), ↑(f (x + (6 * x_1 + x_2) * step) * lane (T (x + (6 * x_1 + x_2) * step)) e)) = ∑ x_1 ∈ range N, ↑(f (x + x_1 * step) * lane (T (x + x_1 * step)) e)
    clear * - k
    intro e _
    --> e : ℕ;  a✝ : odd → e % 2 = 0
    have (f : ℕ → ZMod m) (n) : ∑ z ∈ range n, ∑ u ∈ range (min (N - 6 * z) 6), f (6 * z + u) = ∑ u ∈ range (min N (6 * n)), f u := by
      induction n with
      --> ⊢ ∑ z ∈ range 0, ∑ u ∈ range (min (N - 6 * z) 6), f (6 * z + u) = ∑ u ∈ range (min N (6 * 0)), f u
      | zero => simp
      | succ n ih =>
        --> ih : ∑ z ∈ range n, ∑ u ∈ range (min (N - 6 * z) 6), f (6 * z + u) = ∑ u ∈ range (min N (6 * n)), f u
        --> ⊢ ∑ z ∈ range (n + 1), ∑ u ∈ range (min (N - 6 * z) 6), f (6 * z + u) = ∑ u ∈ range (min N (6 * (n + 1))), f u
        rw [sum_range_succ, ih, show min N (6 * (n + 1)) = min N (6 * n) + min (N - 6 * n) 6 by omega, sum_range_add]
        --> ⊢ ∑ u ∈ range (min N (6 * n)), f u + ∑ u ∈ range (min (N - 6 * n) 6), f (6 * n + u) = ∑ x ∈ range (min N (6 * n)), f x + ∑ x ∈ range (min (N - 6 * n) 6), f (min N (6 * n) + x)
        congr! 4 with u l; rw [mem_range] at l; /-> u : ℕ;  l : u < min (N - 6 * n) 6  ⊢ 6 * n = min N (6 * n) -/ omega
    split_ifs
    --> h✝ : N ≤ 6
    --> ⊢ ∑ x_1 ∈ range (min N 6), ↑(f (x + x_1 * step) * lane (T (x + x_1 * step)) e) = ∑ x_1 ∈ range N, ↑(f (x + x_1 * step) * lane (T (x + x_1 * step)) e)
    · congr 2; /-> ⊢ min N 6 = N -/ omega
    --> h✝ : ¬N ≤ 6
    --> ⊢ ∑ x_1 ∈ range (min ((N + 5) / 6) 6), ∑ x_2 ∈ range (min (N - 6 * x_1) 6), ↑(f (x + (6 * x_1 + x_2) * step) * lane (T (x + (6 * x_1 + x_2) * step)) e) = ∑ x_1 ∈ range N, ↑(f (x + x_1 * step) * lane (T (x + x_1 * step)) e)
    · rw [this fun u => (f (x + u * step) * lane (T (x + u * step)) e : ℕ)]; congr 2; /-> ⊢ min N (6 * min ((N + 5) / 6) 6) = N -/ omega
  --> k : 36 < N
  · simp (disch := omega) only [collect, if_neg]
    --> ⊢ Low m (joined ((∑ z ∈ range N, f (x + z * step) * lane (T (x + z * step)) 0 % m) % m) (if odd then 0 else (∑ z ∈ range N, f (x + z * step) * lane (T (x + z * step)) 1 % m) % m)) ∧ ∀ (e : ℕ), (odd → e % 2 = 0) → ↑(lane (joined ((∑ z ∈ range N, f (x + z * step) * lane (T (x + z * step)) 0 % m) % m) (if odd then 0 else (∑ z ∈ range N, f (x + z * step) * lane (T (x + z * step)) 1 % m) % m)) e) = …
    split_ifs with o
    --> o : odd  ⊢ Low m (joined … 0) ∧ ∀ (e : ℕ), (odd → e % 2 = 0) → ↑(lane (joined … 0) e) = …
    · refine ⟨(joined_spec hm _ 0).1, fun e c => ((joined_spec hm _ 0).2 e).trans (by simp [lane, c o])⟩
    --> o : ¬odd
    --> ⊢ Low m (joined … (… % m)) ∧ ∀ (e : ℕ), (odd → e % 2 = 0) → ↑(lane (joined … (… % m)) e) = …
    · simp only [joined_spec hm, true_and]; intro e _; unfold lane; split <;> simp

theorem cross_add {x y u v} (a : Low m x) (b : Low m y) (c : Low m u) (d : Low m v) :
    cross (x + y) (u + v) = cross u x + cross y v + (cross x v + cross u y) := by
  have {x y} (a : Low m x) (b : Low m y) : (x + y) % 4294967296 = x % 4294967296 + y % 4294967296 ∧ (x + y) / 4294967296 = x / 4294967296 + y / 4294967296 := by
    unfold Low at a b; /-> a : x % 4294967296 < m ∧ x / 4294967296 < m;  b : y % 4294967296 < m ∧ y / 4294967296 < m -/ omega
  simp only [cross, this a b, this c d]; ring

theorem single_spec {x} (h : x < m) : Low m x ∧ ∀ e, lane x e = if e % 2 = 0 then x else 0 := by
  simp [Low, lane, (by omega : x % 4294967296 = x ∧ x / 4294967296 = 0), h, hm]
end

namespace Prog
variable (P : Prog)

def Row (j L a : ℕ) : Prop := P.origin ≤ L ∧ L < j ∧ a < P.rows L

inductive Gives (M : ℕ → ℕ → ℕ → ZMod m) (j L R : ℕ) : ℕ → ℕ → ℕ → ZMod m → Prop
  | input {a b} : Gives M j L R 0 a b (P.input R a b)
  | copy {a b} : P.Row j L a → b < P.cols L → Gives M j L R 1 a b (M L a b)
  | mul {a b} : P.Row j L a → P.Row j R b → P.cols R = P.cols L → Gives M j L R 2 a b (∑ k ∈ range (P.cols L), M L a k * M R b k)
  | trace : (∀ a < P.rows L, P.Row j L a ∧ P.Row j R a) → P.cols R = P.cols L →
    Gives M j L R 3 0 0 (∑ a ∈ range (P.rows L), ∑ k ∈ range (P.cols L), M L a k * M R a k)
  | flip {a b} : P.Row j L b → a < P.cols L → Gives M j L R 4 a b (M L b a)
  | weigh {a b} : P.Row j L 0 → P.cols L ≤ P.reach → P.origin ≤ R → (∀ k < P.cols L, R + k < j ∧ P.rows (R + k) = P.rows j ∧ P.cols (R + k) = P.cols j) →
    Gives M j L R 6 a b (∑ k ∈ range (P.cols L), M L 0 k * M (R + k) a b)

def Runs (M : ℕ → ℕ → ℕ → ZMod m) : Prop := ∀ j a b (v : ℕ → ZMod m), P.Row (P.origin + P.length) j a → b < P.cols j →
  (∀ u < max (P.count j) 1, P.Gives M j (P.left (j + u * P.step)) (P.right (j + u * P.step)) (P.sort (j + u * P.step)) a b (v u)) →
  M j a b = ∑ u ∈ range (max (P.count j) 1), (if P.count j = 0 then 1 else P.factor (j - P.origin + u * P.step) : ℕ) * v u

variable (base page : ℕ → ℕ) {mem : ℕ → ℕ} {p : ℕ} (K : Reads P m mem p)

def head (x : ℕ) : ℕ := heading x (P.rows (P.origin + x)) (P.count (P.origin + x)) (P.cols (P.origin + x))
def desc (j : ℕ) : ℕ := descriptor (P.sort j) (quads (P.cols (P.left j))) (base (min (P.left j - P.origin) P.length))
  (if P.sort j = 0 then P.right j else base (min (P.right j - P.origin) P.length))
def other (d j rows cols a y : ℕ) : ℕ :=
  let o := d % 8; let n := d / 8 % 128; let w := 2 * n + 1; let A := 32 * (d / 1024 % 67108864); let B := d / 68719476736; let u := A + 2 * y * w + a / 2
  let z := if o = 1 then load mem p (A + a * w + y) else if o = 0 then K.input B a y cols else 0
  let W := K.weigh A (32 * B + a * wide cols + y) (32 * pages rows cols) n
  if o < 2 then if z % 4294967296 < m ∧ z / 4294967296 < m then z else renorm m z else
  if o = 4 then joined (lane (load mem p u) a % m) (lane (load mem p (u + w)) a % m) else if o = 6 then joined (W 0 % m) (W 1 % m) else
  (∑ a ∈ range (P.rows (P.left j)), (∑ z ∈ range (2 * n), cross (load mem p (A + a * w + z)) (load mem p (32 * B + a * w + z))) % m) % m
def term (rows cols a y j : ℕ) : ℕ :=
  let d := P.desc base j; let n := d / 8 % 128; let w := 2 * n + 1; let A := 32 * (d / 1024 % 67108864) + a * w + 2 * n; let B := 32 * (d / 68719476736) + 2 * y * w
  if d % 8 = 2 then joined (K.dot A (B + 2 * n) n % m) (K.dot A (B + w + 2 * n) n % m) else P.other K d j rows cols a y
def entry (rows cols cnt x a y : ℕ) : ℕ := if cnt = 0 then P.term base K rows cols a y (P.origin + x) else
  collect m cnt (P.count (P.origin + x)) x P.step (cols ≤ 2 * y + 1) P.factor fun t => P.term base K rows cols a y (P.origin + t)
def cell (rows cols cnt x a y : ℕ) : ℕ := let z := P.entry base K rows cols cnt x a y
  if 2 * y < cols then if cols ≤ 2 * y + 1 then z % 4294967296 else z else
  if y + 1 = wide cols then (m - (∑ z ∈ range (y / 2), cross (load mem p (p - (2 * z + 2))) (load mem p (p - (2 * z + 1)))) % m) % m else 0
def next (e : ℕ) : ℕ :=
  let w := wide (e % 128); let off := e / 1048576 % 65536 * 32 + p % 32; let r := e / 8192 % 128
  if r ≤ off / w then 0 else P.cell base K r (e % 128) (e / 128 % 64) (e / 68719476736) (off / w) (off % w)

variable (m mem) in
structure Machine : Prop where
  hm : 0 < m ∧ m < 700000000
  base_eq : ∀ x, base x = if x = 0 then 8 else base (x - 1) + pages (P.rows (P.origin + (x - 1))) (P.cols (P.origin + (x - 1)))
  laid : base P.length < 67108864 ∧ ∀ x < P.length, base (x + 1) = base x ∨ base (x + 1) < base x + 65536 ∧ P.cols (P.origin + x) < 57 ∧ P.rows (P.origin + x) < 64 ∧
    page (base x) = P.head x ∧ ∀ y < base (x + 1) - base x, page (base x + y) = page (base x) + 1048576 * y
  mem_eq : ∀ p, ∃ K : Reads P m mem p, mem p = P.next base K (page (p / 32))

def pos (j a : ℕ) : ℕ := 32 * base (j - P.origin) + a * wide (P.cols j)
variable (m mem) in
def out (j a b : ℕ) : ZMod m := fetch mem (2 * P.pos base j a + b)

theorem out_eq (j a b) : P.out m base mem j a b = lane (mem (P.pos base j a + b / 2)) b := by simp [out, fetch, lane, Nat.mul_add_div]

namespace Machine
variable {P base page} (H : P.Machine m base page mem) {j L R a b y : ℕ}
include H

theorem succ (h : P.origin ≤ j) : base (j + 1 - P.origin) = base (j - P.origin) + pages (P.rows j) (P.cols j) := by
  rw [H.base_eq, Nat.sub_add_comm h]; /-> ⊢ (if j - P.origin + 1 = 0 then 8 else base (j - P.origin + 1 - 1) + pages (P.rows (P.origin + (j - P.origin + 1 - 1))) (P.cols (P.origin + (j - P.origin + 1 - 1)))) = … -/ simp [h]
theorem mono : Monotone base := monotone_nat_of_le_succ fun n => by simp [H.base_eq (n + 1)]

theorem before (h : P.Row j L a) : 128 ≤ P.pos base L a ∧ P.pos base L a + wide (P.cols L) ≤ 32 * base (j - P.origin) := by
  have := H.mono (L - P.origin).zero_le; have : base 0 = 8 := H.base_eq 0; have := H.succ h.1
  --> this : base (L + 1 - P.origin) = base (L - P.origin) + pages (P.rows L) (P.cols L)
  have := H.mono (Nat.sub_le_sub_right (n := L + 1) h.2.1 P.origin); have := Nat.mul_le_mul_right (wide (P.cols L)) h.2.2
  --> this✝ : base (L + 1 - P.origin) ≤ base (j - P.origin)
  --> this : a.succ * wide (P.cols L) ≤ P.rows L * wide (P.cols L)
  simp only [pos, pages, Nat.succ_mul a, add_mul] at *; /-> this✝ : base (L + 1 - P.origin) = base (L - P.origin) + (P.rows L * wide (P.cols L) + P.rows L % 2 * wide (P.cols L) + 31) / 32;  this : a * wide (P.cols L) + wide (P.cols L) ≤ P.rows L * wide (P.cols L)  ⊢ 128 ≤ 32 * base (L - P.origin) + a * wide (P.cols L) ∧ 32 * base (L - P.origin) + a * wide (P.cols L) + wide (P.cols L) ≤ 32 * base (j - P.origin) -/ omega

theorem decode (h : P.Row (P.origin + P.length) j a) (k : y < wide (P.cols j)) : P.cols j < 57 ∧
    ∃ K : Reads P m mem (P.pos base j a + y), mem (P.pos base j a + y) = P.cell base K (P.rows j) (P.cols j) (min (P.count j) 63) (j - P.origin) a y := by
  obtain ⟨K, e⟩ := H.mem_eq (P.pos base j a + y)
  --> K : Reads P m mem (P.pos base j a + y)
  --> e : mem (P.pos base j a + y) = P.next base K (page ((P.pos base j a + y) / 32))
  have B := (H.before ⟨h.1, j.lt_add_one, h.2.2⟩).2
  --> B : P.pos base j a + wide (P.cols j) ≤ 32 * base (j + 1 - P.origin)
  obtain ⟨h, l, r⟩ := h
  --> h : P.origin ≤ j;  l : j < P.origin + P.length;  r : a < P.rows j
  have L := H.laid.2 (j - P.origin) (by omega)
  --> L : base (j - P.origin + 1) = base (j - P.origin) ∨ base (j - P.origin + 1) < base (j - P.origin) + 65536 ∧ P.cols (P.origin + (j - P.origin)) < 57 ∧ P.rows (P.origin + (j - P.origin)) < 64 ∧ page (base (j - P.origin)) = P.head (j - P.origin) ∧ ∀ y < base (j - P.origin + 1) - base (j - P.origin), page (base (j - P.origin) + y) = page (base (j - P.origin)) + 1048576 * y
  rw [head, heading, Nat.add_sub_cancel' h, ← Nat.sub_add_comm h] at L
  --> L : base (j + 1 - P.origin) = base (j - P.origin) ∨ base (j + 1 - P.origin) < base (j - P.origin) + 65536 ∧ P.cols j < 57 ∧ P.rows j < 64 ∧ page (base (j - P.origin)) = P.cols j + 128 * min (P.count j) 63 + 8192 * min (P.rows j) 127 + 68719476736 * (j - P.origin) ∧ ∀ y < base (j + 1 - P.origin) - base (j - P.origin), …
  have D := Nat.div_mod_unique k.pos |>.2 ⟨(by ring : y + _ * a = a * wide (P.cols j) + y), k⟩
  --> D : (a * wide (P.cols j) + y) / wide (P.cols j) = a ∧ (a * wide (P.cols j) + y) % wide (P.cols j) = y
  have E : P.pos base j a + y = 32 * base (j - P.origin) + (a * wide (P.cols j) + y) := add_assoc ..
  generalize a * wide (P.cols j) + y = o at D E
  --> o : ℕ;  D : o / wide (P.cols j) = a ∧ o % wide (P.cols j) = y
  --> E : P.pos base j a + y = 32 * base (j - P.origin) + o
  obtain ⟨s, c, t, u, v⟩ := L.resolve_left (by omega)
  --> s : base (j + 1 - P.origin) < base (j - P.origin) + 65536;  c : P.cols j < 57;  t : P.rows j < 64
  --> u : page (base (j - P.origin)) = P.cols j + 128 * min (P.count j) 63 + 8192 * min (P.rows j) 127 + 68719476736 * (j - P.origin)
  --> v : ∀ y < base (j + 1 - P.origin) - base (j - P.origin), page (base (j - P.origin) + y) = page (base (j - P.origin)) + 1048576 * y
  replace v := v (o / 32) (by omega)
  --> v : page (base (j - P.origin) + o / 32) = page (base (j - P.origin)) + 1048576 * (o / 32)
  rw [u, min_eq_left (by omega : P.rows j ≤ 127), show base (j - P.origin) + o / 32 = (P.pos base j a + y) / 32 by omega] at v
  --> v : page ((P.pos base j a + y) / 32) = P.cols j + 128 * min (P.count j) 63 + 8192 * P.rows j + 68719476736 * (j - P.origin) + 1048576 * (o / 32)
  generalize page ((P.pos base j a + y) / 32) = z at v e
  --> z : ℕ
  --> v : z = P.cols j + 128 * min (P.count j) 63 + 8192 * P.rows j + 68719476736 * (j - P.origin) + 1048576 * (o / 32)
  --> e : mem (P.pos base j a + y) = P.next base K z
  refine ⟨c, K, e.trans ?_⟩
  --> ⊢ P.next base K z = P.cell base K (P.rows j) (P.cols j) (min (P.count j) 63) (j - P.origin) a y
  have : o < 2097152 := by omega
  have := min_le_right (P.count j) 63
  --> this : min (P.count j) 63 ≤ 63
  have : z % 128 = P.cols j ∧ z / 128 % 64 = min (P.count j) 63 ∧ z / 8192 % 128 = P.rows j ∧ z / 68719476736 = j - P.origin ∧
      z / 1048576 % 65536 * 32 + (P.pos base j a + y) % 32 = o := by
    clear L u e s B
    generalize min (P.count j) 63 = n, j - P.origin = x at *
    --> n x : ℕ;  E : P.pos base j a + y = 32 * base x + o
    --> v : z = P.cols j + 128 * n + 8192 * P.rows j + 68719476736 * x + 1048576 * (o / 32);  this : n ≤ 63
    --> ⊢ z % 128 = P.cols j ∧ z / 128 % 64 = n ∧ z / 8192 % 128 = P.rows j ∧ z / 68719476736 = x ∧ …
    and_intros <;> omega
  simp only [next, this, D]; /-> ⊢ (if P.rows j ≤ a then 0 else …) = P.cell base K (P.rows j) (P.cols j) (min (P.count j) 63) (j - P.origin) a y -/ exact if_neg r.not_ge

theorem term_low (r c a y j) : Low m (P.term base K r c a y j) := by
  simp +contextual only [term, other, apply_ite (Low m), renorm, joined_spec H.hm, single_spec H.hm (Nat.mod_lt _ H.hm.1), ite_self, if_true_left, if_true_right]
  intro _ _; /-> a✝¹ : ¬P.desc base j % 8 = 2;  a✝ : P.desc base j % 8 < 2  ⊢ (long) -/ split_ifs <;> exact id

theorem entry_spec (r c x a y) : Low m (P.entry base K r c (min (P.count (P.origin + x)) 63) x a y) ∧ ∀ e, (c ≤ 2 * y + 1 → e % 2 = 0) →
    (lane (P.entry base K r c (min (P.count (P.origin + x)) 63) x a y) e : ZMod m) = ∑ u ∈ range (max (P.count (P.origin + x)) 1),
      (if P.count (P.origin + x) = 0 then 1 else P.factor (x + u * P.step)) * lane (P.term base K r c a y (P.origin + (x + u * P.step))) e := by
  by_cases h : P.count (P.origin + x) = 0
  --> h : P.count (P.origin + x) = 0
  · simp [entry, h, H.term_low]
  --> h : ¬P.count (P.origin + x) = 0
  · simpa [entry, h, Nat.one_le_iff_ne_zero] using collect_spec H.hm P.factor (fun t => P.term base K r c a y (P.origin + t)) (P.count (P.origin + x)) x P.step (c ≤ 2 * y + 1)

theorem low (q) : Low m (mem q) := by
  obtain ⟨K, e⟩ := H.mem_eq q
  --> K : Reads P m mem q;  e : mem q = P.next base K (page (q / 32))
  have Z (u) := m.zero_mod ▸ joined_spec H.hm u 0
  --> Z : ∀ (u : ℕ), Low m (joined (u % m) 0) ∧ ∀ (e : ℕ), ↑(lane (joined (u % m) 0) e) = ↑(if e % 2 = 0 then u else 0)
  have S (r c n x a y) : Low m (P.entry base K r c n x a y) := by
    simp only [entry, collect, group, six, renorm, apply_ite (Low m), apply_ite (joined _), joined_spec H.hm, Z, H.term_low, ite_self]
  simp only [e, next, cell, apply_ite (Low m), S, single_spec H.hm (S ..).1, single_spec H.hm H.hm.1, single_spec H.hm (Nat.mod_lt _ H.hm.1), ite_self]

theorem lanes (h : P.Row (P.origin + P.length) j a) (k : y < 2 * quads (P.cols j)) : ∃ K : Reads P m mem (P.pos base j a + y),
    Low m (mem (P.pos base j a + y)) ∧ ∀ b, b / 2 = y → lane (mem (P.pos base j a + y)) b =
      if b < P.cols j then lane (P.entry base K (P.rows j) (P.cols j) (min (P.count j) 63) (j - P.origin) a y) b else 0 := by
  obtain ⟨-, K, e⟩ := H.decode h k.step
  --> K : Reads P m mem (P.pos base j a + y)
  --> e : mem (P.pos base j a + y) = P.cell base K (P.rows j) (P.cols j) (min (P.count j) 63) (j - P.origin) a y
  have l := (H.entry_spec K (P.rows j) (P.cols j) (j - P.origin) a y).1
  --> l : Low m (P.entry base K (P.rows j) (P.cols j) (min (P.count (P.origin + (j - P.origin))) 63) (j - P.origin) a y)
  use K
  --> ⊢ Low m (mem (P.pos base j a + y)) ∧ ∀ (b : ℕ), b / 2 = y → lane (mem (P.pos base j a + y)) b = if b < P.cols j then lane (P.entry base K (P.rows j) (P.cols j) (min (P.count j) 63) (j - P.origin) a y) b else 0
  rw [Nat.add_sub_cancel' h.1] at l
  --> l : Low m (P.entry base K (P.rows j) (P.cols j) (min (P.count j) 63) (j - P.origin) a y)
  simp only [e, cell, wide, add_left_inj, if_neg k.ne, apply_ite (Low m), apply_ite lane, ite_apply, l, single_spec H.hm l.1, single_spec H.hm H.hm.1, ite_self]
  --> ⊢ True ∧ ∀ (b : ℕ), b / 2 = y → (if 2 * y < P.cols j then if P.cols j ≤ 2 * y + 1 then if b % 2 = 0 then P.entry base K (P.rows j) (P.cols j) (min (P.count j) 63) (j - P.origin) a y % 4294967296 else 0 else … else 0) = if b < P.cols j then lane (P.entry base K (P.rows j) (P.cols j) (min (P.count j) 63) (j - P.origin) a y) b else 0
  generalize P.entry .. = z
  --> z : ℕ
  --> ⊢ True ∧ ∀ (b : ℕ), b / 2 = y → (if 2 * y < P.cols j then if P.cols j ≤ 2 * y + 1 then if b % 2 = 0 then z % 4294967296 else 0 else lane z b else 0) = if b < P.cols j then lane z b else 0
  clear * -; grind [lane]

theorem padded (h : P.Row (P.origin + P.length) j a) (k : P.cols j ≤ b ∧ b < 4 * quads (P.cols j)) : P.out m base mem j a b = 0 := by
  obtain ⟨K, -, e⟩ := H.lanes h (y := b / 2) (by omega)
  --> K : Reads P m mem (P.pos base j a + b / 2)
  --> e : ∀ (b_1 : ℕ), b_1 / 2 = b / 2 → lane (mem (P.pos base j a + b / 2)) b_1 = if b_1 < P.cols j then lane (P.entry base K (P.rows j) (P.cols j) (min (P.count j) 63) (j - P.origin) a (b / 2)) b_1 else 0
  simp [out_eq, e, k]

theorem last (h : P.Row (P.origin + P.length) j a) : let u := P.pos base j a + 2 * quads (P.cols j)
    P.cols j < 57 ∧ (mem u : ZMod m) = -∑ z ∈ range (quads (P.cols j)), cross (mem (u - (2 * z + 2))) (mem (u - (2 * z + 1))) := by
  obtain ⟨c, K, e⟩ := H.decode h (Nat.lt_add_one _)
  --> c : P.cols j < 57;  K : Reads P m mem (P.pos base j a + 2 * quads (P.cols j))
  --> e : mem (P.pos base j a + 2 * quads (P.cols j)) = P.cell base K (P.rows j) (P.cols j) (min (P.count j) 63) (j - P.origin) a (2 * quads (P.cols j))
  refine ⟨c, ?_⟩
  --> ⊢ ↑(mem (P.pos base j a + 2 * quads (P.cols j))) = -↑(∑ z ∈ range (quads (P.cols j)), cross (mem (… - (2 * z + 2))) (mem (P.pos base j a + 2 * quads (P.cols j) - (2 * z + 1))))
  rw [e, cell, if_neg (by unfold quads; /-> ⊢ ¬2 * (2 * ((P.cols j + 3) / 4)) < P.cols j -/ omega)]
  --> ⊢ ↑(if 2 * quads (P.cols j) + 1 = wide (P.cols j) then (m - (∑ z ∈ range (2 * quads (P.cols j) / 2), cross (load mem … …) (load mem (P.pos base j a + 2 * quads (P.cols j)) …)) % m) % m else 0) = -↑(∑ z ∈ range (quads (P.cols j)), cross (mem (P.pos base j a + 2 * quads (P.cols j) - (2 * z + 2))) (mem (P.pos base j a + 2 * quads (P.cols j) - (2 * z + 1))))
  simp [wide, (Nat.mod_lt _ H.hm.1).le, load, (H.before h).1.trans_lt']

variable (hj : j < P.origin + P.length) (hp : 32 * base (j - P.origin) ≤ p)
include hp

theorem loads (h : P.Row j L a) (k : y < 2 * quads (P.cols L)) : load mem p (P.pos base L a + y) = mem (P.pos base L a + y) :=
  if_pos (by have := H.before h; rw [wide] at this; /-> this : 128 ≤ P.pos base L a ∧ P.pos base L a + (2 * quads (P.cols L) + 1) ≤ 32 * base (j - P.origin)  ⊢ P.pos base L a + y < p -/ omega)

theorem loads_pred (h : P.Row j L a) (k : b < 4 * quads (P.cols L)) : P.out m base mem L a b = lane (strict mem (p - 1) (P.pos base L a + b / 2)) b := by
  rw [out_eq, strict, if_pos (by have := H.before h; rw [wide] at this; /-> this : 128 ≤ P.pos base L a ∧ P.pos base L a + (2 * quads (P.cols L) + 1) ≤ 32 * base (j - P.origin)  ⊢ P.pos base L a + b / 2 < p - 1 -/ omega)]

include hj

theorem inner (h : P.Row j L a) : ∑ z ∈ range (2 * quads (P.cols L)), (cross (mem (P.pos base L a + z)) (mem (P.pos base R b + z)) : ZMod m) =
    ∑ k ∈ range (P.cols L), P.out m base mem L a k * P.out m base mem R b k := by
  rw [sum_subset (range_subset_range.2 (by unfold quads; omega : P.cols L ≤ 2 * (2 * quads (P.cols L)))), sum_twos _ (2 * _)]
  --> ⊢ … = ∑ k ∈ range (2 * quads (P.cols L)), (out m P base mem L a (2 * k) * out m P base mem R b (2 * k) + out m P base mem L a (2 * k + 1) * out m P base mem R b (2 * k + 1))
  · simp [out_eq, lane, cross, Nat.mul_add_div]
  --> ⊢ ∀ x ∈ range (2 * (2 * quads (P.cols L))), x ∉ range (P.cols L) → out m P base mem L a x * out m P base mem R b x = 0
  · intro z p q
    --> hp : 32 * base (j - P.origin) ≤ p✝;  z : ℕ;  p : z ∈ range (2 * (2 * quads (P.cols L)))
    --> q : z ∉ range (P.cols L)  ⊢ out m P base mem L a z * out m P base mem R b z = 0
    rw [mem_range] at p q
    --> p : z < 2 * (2 * quads (P.cols L));  q : ¬z < P.cols L
    rw [H.padded ⟨h.1, h.2.1.trans hj, h.2.2⟩ (by omega), zero_mul]

theorem dot (h : P.Row j L a) (k : P.Row j R b) (e : P.cols R = P.cols L) : let n := quads (P.cols L)
    K.dot (P.pos base L a + 2 * n) (P.pos base R b + 2 * n) n = ∑ k ∈ range (P.cols L), P.out m base mem L a k * P.out m base mem R b k := by
  have u := H.before h; have v := H.before k
  --> u : 128 ≤ P.pos base L a ∧ P.pos base L a + wide (P.cols L) ≤ 32 * base (j - P.origin)
  --> v : 128 ≤ P.pos base R b ∧ P.pos base R b + wide (P.cols R) ≤ 32 * base (j - P.origin)
  rw [← H.inner hj hp h, ← sum_range_reflect, sum_twos]
  --> ⊢ let n := quads (P.cols L); … = ∑ k ∈ range (quads (P.cols L)), (↑(cross (mem (P.pos base L a + (2 * quads (P.cols L) - 1 - 2 * k))) (mem (P.pos base R b + (2 * quads (P.cols L) - 1 - 2 * k)))) + ↑(cross (mem (P.pos base L a + (2 * quads (P.cols L) - 1 - (2 * k + 1)))) (mem (P.pos base R b + (2 * quads (P.cols L) - 1 - (2 * k + 1))))))
  replace h : P.Row _ L a := ⟨h.1, h.2.1.trans hj, h.2.2⟩
  --> h : P.Row (P.origin + P.length) L a
  replace k : P.Row _ R b := ⟨k.1, k.2.1.trans hj, k.2.2⟩
  --> k : P.Row (P.origin + P.length) R b
  obtain ⟨c, l⟩ := H.last h
  --> c : P.cols L < 57
  --> l : ↑(mem (P.pos base L a + 2 * quads (P.cols L))) = -↑(∑ z ∈ range (quads (P.cols L)), cross (mem (P.pos base L a + 2 * quads (P.cols L) - (2 * z + 2))) (mem (P.pos base L a + 2 * quads (P.cols L) - (2 * z + 1))))
  have r := (H.last k).2
  --> r : ↑(mem (P.pos base R b + 2 * quads (P.cols R))) = -↑(∑ z ∈ range (quads (P.cols R)), cross (mem (P.pos base R b + 2 * quads (P.cols R) - (2 * z + 2))) (mem (P.pos base R b + 2 * quads (P.cols R) - (2 * z + 1))))
  simp only [wide, e] at u v r ⊢
  --> u : 128 ≤ P.pos base L a ∧ P.pos base L a + (2 * quads (P.cols L) + 1) ≤ 32 * base (j - P.origin)
  --> v : 128 ≤ P.pos base R b ∧ P.pos base R b + (2 * quads (P.cols L) + 1) ≤ 32 * base (j - P.origin)
  --> r : ↑(mem (P.pos base R b + 2 * quads (P.cols L))) = -↑(∑ x ∈ range (quads (P.cols L)), cross (mem (P.pos base R b + 2 * quads (P.cols L) - (2 * x + 2))) (mem (P.pos base R b + 2 * quads (P.cols L) - (2 * x + 1))))
  --> ⊢ ↑(K.dot (P.pos base L a + 2 * quads (P.cols L)) (P.pos base R b + 2 * quads (P.cols L)) (quads (P.cols L))) = …
  rw [K.dot_eq _ _ _ ⟨by unfold quads; omega, by omega⟩, l, r]
  simp only [Nat.cast_sum, ← sum_neg_distrib, ← sum_add_distrib]
  refine sum_congr rfl fun z i => ?_
  --> z : ℕ;  i : z ∈ range (quads (P.cols L))  ⊢ (long)
  rw [mem_range] at i
  --> i : z < quads (P.cols L)  ⊢ (long)
  have {L a} (h : P.Row _ L a) {y} (k) := (H.lanes (y := y) h k).choose_spec.1
  --> this : ∀ {L a : ℕ}, P.Row (P.origin + P.length) L a → ∀ {y : ℕ}, y < 2 * quads (P.cols L) → Low m (mem (P.pos base L a + y))
  --> ⊢ (long)
  simp (disch := omega) only [Nat.add_sub_assoc, Nat.sub_sub, add_comm 1]
  rw [cross_add H.hm (this h _) (this k _) (this h _) (this k _)]
  · push_cast; ring_nf
  --> ⊢ 2 * quads (P.cols L) - (2 * z + 1) < 2 * quads (P.cols L)
  all_goals (try rw [e]); omega

theorem term_spec {t v} (ha : a < P.rows j) (hb : b < P.cols j) (G : P.Gives (P.out m base mem) j (P.left t) (P.right t) (P.sort t) a b v) :
    lane (P.term base K (P.rows j) (P.cols j) a (b / 2) t) b = v := by
  have D (o n A B : ℕ) : descriptor o n A B % 8 = o % 8 ∧ descriptor o n A B / 8 % 128 = n % 128 ∧
      descriptor o n A B / 1024 % 67108864 = A % 67108864 ∧ descriptor o n A B / 68719476736 = B := by
    clear * -; unfold descriptor; /-> ⊢ (o % 8 + 8 * (n % 128) + 1024 * (A % 67108864) + 68719476736 * B) % 8 = o % 8 ∧ (o % 8 + 8 * (n % 128) + 1024 * (A % 67108864) + 68719476736 * B) / 8 % 128 = n % 128 ∧ (o % 8 + 8 * (n % 128) + 1024 * (A % 67108864) + 68719476736 * B) / 1024 % 67108864 = A % 67108864 ∧ (o % 8 + 8 * (n % 128) + 1024 * (A % 67108864) + 68719476736 * B) / 68719476736 = B -/ and_intros <;> omega
  have E {L a} (h : P.Row j L a) : min (L - P.origin) P.length = L - P.origin ∧ base (L - P.origin) % 67108864 = base (L - P.origin) ∧
      quads (P.cols L) % 128 = quads (P.cols L) := by
    have l := h.2.1.trans hj
    --> l : L < P.origin + P.length
    have := (H.last ⟨h.1, l, h.2.2⟩).1; have := H.laid.1; have := H.mono (by omega : L - P.origin ≤ P.length)
    --> this✝¹ : P.cols L < 57;  this✝ : base P.length < 67108864;  this : base (L - P.origin) ≤ base P.length
    unfold quads; /-> ⊢ … ∧ … ∧ (P.cols L + 3) / 4 % 128 = (P.cols L + 3) / 4 -/ omega
  have F {L a b} (h : P.Row j L a) (k : b < P.cols L) : lane (load mem p (P.pos base L a + b / 2)) b = P.out m base mem L a b := by
    rw [out_eq, H.loads hp h (by unfold quads; /-> ⊢ b / 2 < 2 * ((P.cols L + 3) / 4) -/ omega)]
  have B (f : ℕ → ZMod m) : (if b % 2 = 0 then f (2 * (b / 2)) else f (2 * (b / 2) + 1)) = f b := by split <;> congr 1 <;> omega
  simp only [term, other, desc, D]
  generalize P.left t = L, P.right t = R, P.sort t = o at G
  --> L R o : ℕ;  G : P.Gives (out m P base mem) j L R o a b v  ⊢ (long)
  cases G with simp only [Nat.reduceMod, Nat.reduceEqDiff, Nat.reduceLT, ↓reduceIte, joined_spec H.hm, apply_ite lane, ite_apply, Nat.cast_ite, renorm]
  --> ⊢ (if K.input R a (b / 2) (P.cols j) % 4294967296 < m ∧ K.input R a (b / 2) (P.cols j) / 4294967296 < m then ↑(lane (K.input R a (b / 2) (P.cols j)) b) else if b % 2 = 0 then ↑(K.input R a (b / 2) (P.cols j) % 4294967296) else ↑(K.input R a (b / 2) (P.cols j) / 4294967296)) = ↑(P.input R a b)
  | input => rw [← K.input_eq _ _ _ _ hb]; /-> ⊢ … = ↑(lane (K.input R a (b / 2) (P.cols j)) b) -/ simp [lane]
  --> h : P.Row j L a;  k : b < P.cols L  ⊢ (long)
  | copy h k => rw [← F h k]; simp [E h, pos, wide, lane]
  --> k : a < P.cols L;  h : P.Row j L b
  --> ⊢ (if b % 2 = 0 then ↑(lane (load mem p (32 * (base (min (L - P.origin) P.length) % 67108864) + 2 * (b / 2) * (2 * (quads (P.cols L) % 128) + 1) + a / 2)) a) else ↑(lane (load mem p (32 * (base (min (L - P.origin) P.length) % 67108864) + 2 * (b / 2) * (2 * (quads (P.cols L) % 128) + 1) + a / 2 + (2 * (quads (P.cols L) % 128) + 1))) a)) = out m P base mem L b a
  | flip h k => rw [← F h k, ← B fun b => lane (load mem p (P.pos base L b + a / 2)) a]; simp only [E h, pos, wide]; congr 4; /-> ⊢ 32 * base (L - P.origin) + 2 * (b / 2) * (2 * quads (P.cols L) + 1) + a / 2 + (2 * quads (P.cols L) + 1) = 32 * base (L - P.origin) + (2 * (b / 2) + 1) * (2 * quads (P.cols L) + 1) + a / 2 -/ ring
  --> e : P.cols R = P.cols L;  h : P.Row j L a;  k : P.Row j R b  ⊢ (long)
  | mul h k e => rw [← H.dot K hj hp h k e, ← B fun b => K.dot _ (P.pos base R b + _) _]; simp only [E h, E k, pos, wide, e]; congr 3; /-> ⊢ 32 * base (R - P.origin) + 2 * (b / 2) * (2 * quads (P.cols L) + 1) + (2 * quads (P.cols L) + 1) + 2 * quads (P.cols L) = 32 * base (R - P.origin) + (2 * (b / 2) + 1) * (2 * quads (P.cols L) + 1) + 2 * quads (P.cols L) -/ ring
  | trace h e =>
    --> h : ∀ a < P.rows L, P.Row j L a ∧ P.Row j R a;  e : P.cols R = P.cols L;  ha : 0 < P.rows j
    --> hb : 0 < P.cols j
    --> B : ∀ (f : ℕ → ZMod m), (if 0 % 2 = 0 then f (2 * (0 / 2)) else f (2 * (0 / 2) + 1)) = f 0
    --> ⊢ ↑(lane ((∑ x ∈ range (P.rows L), (∑ x_1 ∈ range (2 * (quads (P.cols L) % 128)), cross (load mem p (32 * (base (min (L - P.origin) P.length) % 67108864) + x * (2 * (quads (P.cols L) % 128) + 1) + x_1)) (load mem p (32 * base (min (R - P.origin) P.length) + x * (2 * (quads (P.cols L) % 128) + 1) + x_1))) % m) % m) 0) = ∑ a ∈ range (P.rows L), ∑ k ∈ range (P.cols L), out m P base mem L a k * out m P base mem R a k
    simp [single_spec H.hm (Nat.mod_lt _ H.hm.1)]
    --> ⊢ ∑ x ∈ range (P.rows L), ∑ x_1 ∈ …, ↑(cross … …) = …
    refine sum_congr rfl fun a l => ?_
    --> l : a ∈ range (P.rows L)
    --> ⊢ ∑ x ∈ …, ↑(cross (load mem p (… + a * (2 * (quads (P.cols L) % 128) + 1) + x)) (load mem p (… + a * (2 * (quads (P.cols L) % 128) + 1) + x))) = …
    obtain ⟨h, k⟩ := h a (mem_range.1 l)
    --> h : P.Row j L a;  k : P.Row j R a
    simp only [← H.inner hj hp h, E h, E k]
    --> ⊢ ∑ x ∈ range (2 * quads (P.cols L)), ↑(cross (load mem p (32 * base (L - P.origin) + a * (2 * quads (P.cols L) + 1) + x)) (load mem p (32 * base (R - P.origin) + a * (2 * quads (P.cols L) + 1) + x))) = ∑ z ∈ range (2 * quads (P.cols L)), ↑(cross (mem (P.pos base L a + z)) (mem (P.pos base R a + z)))
    refine sum_congr rfl fun z l => ?_
    --> z : ℕ;  l : z ∈ range (2 * quads (P.cols L))
    --> ⊢ ↑(cross (load mem p (… + z)) (load mem p (… + z))) = …
    rw [← H.loads hp h (mem_range.1 l), ← H.loads hp k (e ▸ mem_range.1 l), pos, pos, e]; /-> ⊢ … = ↑(cross (load mem p (32 * base (L - P.origin) + a * wide (P.cols L) + z)) (load mem p (32 * base (R - P.origin) + a * wide (P.cols L) + z))) -/ rfl
  | weigh h r l e =>
    --> h : P.Row j L 0;  r : P.cols L ≤ P.reach;  l : P.origin ≤ R
    --> e : ∀ k < P.cols L, R + k < j ∧ P.rows (R + k) = P.rows j ∧ P.cols (R + k) = P.cols j  ⊢ (long)
    have (i) (k : i < P.cols L) : base (R + i - P.origin) = base (R - P.origin) + i * pages (P.rows j) (P.cols j) := by
      induction i with
      --> k : 0 < P.cols L  ⊢ base (R + 0 - P.origin) = base (R - P.origin) + 0 * pages (P.rows j) (P.cols j)
      | zero => simp
      --> ih : i < P.cols L → base (R + i - P.origin) = base (R - P.origin) + i * pages (P.rows j) (P.cols j)
      --> k : i + 1 < P.cols L
      --> ⊢ base (R + (i + 1) - P.origin) = base (R - P.origin) + (i + 1) * pages (P.rows j) (P.cols j)
      | succ i ih => simp [← add_assoc, H.succ (le_add_right l), ih (by omega), e i (by omega), add_mul]
    have W (A B S n) : (if b % 2 = 0 then K.weigh A B S n 0 else K.weigh A B S n 1 : ZMod m) = K.weigh A B S n b := by split_ifs with c <;> simp [K.weigh_eq, lane, c]
    have X (k) (l : k < 4 * quads (P.cols L)) : fetch (strict mem (p - 1)) (2 * (32 * base (L - P.origin)) + k) = P.out m base mem L 0 k := by
      rw [H.loads_pred hp h l]; /-> ⊢ … = ↑(lane (strict mem (p - 1) (P.pos base L 0 + k / 2)) k) -/ simp [fetch, pos, lane, Nat.mul_add_div]
    have q : P.cols L ≤ 4 * quads (P.cols L) := by unfold quads; /-> ⊢ P.cols L ≤ 4 * ((P.cols L + 3) / 4) -/ omega
    rw [W, K.weigh_eq, Nat.cast_sum]; simp only [E h, Nat.cast_mul]
    --> ⊢ ∑ x ∈ range (min P.reach (4 * quads (P.cols L))), ↑(fetch (strict mem (p - 1)) (2 * (32 * base (L - P.origin)) + x)) * ↑(lane (strict mem (p - 1) (32 * base (min (R - P.origin) P.length) + a * wide (P.cols j) + b / 2 + x * (32 * pages (P.rows j) (P.cols j)))) b) = ∑ k ∈ range (P.cols L), out m P base mem L 0 k * out m P base mem (R + k) a b
    refine (sum_subset_zero_on_sdiff (by simp [r, q]) (fun k n => ?_) fun k n => ?_).symm <;> simp at n <;> rw [X k (by omega)]
    --> k : ℕ;  n : (k < P.reach ∧ k < 4 * quads (P.cols L)) ∧ P.cols L ≤ k
    --> ⊢ out m P base mem L 0 k * ↑(lane (strict mem (p - 1) (… + k * (32 * pages (P.rows j) (P.cols j)))) b) = 0
    · rw [H.padded ⟨h.1, h.2.1.trans hj, h.2.2⟩ (by omega), zero_mul]
    --> k : ℕ;  n : k < P.cols L
    --> ⊢ … = out m P base mem L 0 k * ↑(lane (strict mem (p - 1) (32 * base (min (R - P.origin) P.length) + a * wide (P.cols j) + b / 2 + k * (32 * pages (P.rows j) (P.cols j)))) b)
    replace e := e k n
    --> e : R + k < j ∧ P.rows (R + k) = P.rows j ∧ P.cols (R + k) = P.cols j
    rw [H.loads_pred hp (L := R + k) (by unfold Row; omega) (by unfold quads; omega), pos, this k n, e.2.2, min_eq_left (by omega)]
    --> ⊢ out m P base mem L 0 k * ↑(lane (strict mem (p - 1) (32 * (base (R - P.origin) + k * pages (P.rows j) (P.cols j)) + a * wide (P.cols j) + b / 2)) b) = out m P base mem L 0 k * ↑(lane (strict mem (p - 1) (32 * base (R - P.origin) + a * wide (P.cols j) + b / 2 + …)) b)
    congr 4; /-> ⊢ … + b / 2 = … + … -/ ring

omit hj hp in
theorem runs : P.Runs (P.out m base mem) := fun j a b v h k G => by
  --> ⊢ out m P base mem j a b = ∑ u ∈ range (max (P.count j) 1), ↑(if P.count j = 0 then 1 else P.factor (j - P.origin + u * P.step)) * v u
  obtain ⟨K, -, e⟩ := H.lanes h (y := b / 2) (by unfold quads; /-> ⊢ b / 2 < 2 * ((P.cols j + 3) / 4) -/ omega)
  --> K : Reads P m mem (P.pos base j a + b / 2)
  --> e : ∀ (b_1 : ℕ), b_1 / 2 = b / 2 → lane (mem (P.pos base j a + b / 2)) b_1 = if b_1 < P.cols j then lane (P.entry base K (P.rows j) (P.cols j) (min (P.count j) 63) (j - P.origin) a (b / 2)) b_1 else 0
  have := (H.entry_spec K (P.rows j) (P.cols j) (j - P.origin) a (b / 2)).2 b (by omega)
  --> this : ↑(lane (P.entry base K (P.rows j) (P.cols j) (min (P.count (P.origin + (j - P.origin))) 63) (j - P.origin) a (b / 2)) b) = ↑(∑ u ∈ range (max (P.count (P.origin + (j - P.origin))) 1), (if P.count (P.origin + (j - P.origin)) = 0 then 1 else P.factor (j - P.origin + u * P.step)) * lane (P.term base K (P.rows j) (P.cols j) a (b / 2) (P.origin + (j - P.origin + u * P.step))) b)
  simp only [← add_assoc, Nat.add_sub_cancel' h.1] at this
  --> this : ↑(lane (P.entry base K (P.rows j) (P.cols j) (min (P.count j) 63) (j - P.origin) a (b / 2)) b) = ↑(∑ x ∈ range (max (P.count j) 1), (if P.count j = 0 then 1 else P.factor (j - P.origin + x * P.step)) * lane (P.term base K (P.rows j) (P.cols j) a (b / 2) (j + x * P.step)) b)
  rw [out_eq, e b rfl, if_pos k, this, Nat.cast_sum]
  --> ⊢ ∑ x ∈ range (max (P.count j) 1), ↑((if P.count j = 0 then 1 else P.factor (j - P.origin + x * P.step)) * lane (P.term base K (P.rows j) (P.cols j) a (b / 2) (j + x * P.step)) b) = …
  exact sum_congr rfl fun u l => by rw [Nat.cast_mul, H.term_spec K h.2.1 (by unfold pos; omega) h.2.2 k (G u (mem_range.1 l))]

end Machine
end Prog
end
end AP

end

section -- AP.Norms


/-! Operator norms of matrices padded to size 128. -/
namespace AP
open Finset Matrix Matrix.Norms.L2Operator
set_option maxHeartbeats 200000
noncomputable section

abbrev Mat := Matrix (Fin 128) (Fin 128) ℝ
def box (r s : ℕ) (f : ℕ → ℕ → ℝ) : Mat := .of fun a b => if a < r ∧ b < s then f a b else 0
def Eye (r : ℕ) : Mat := box r r Numerics.eye

variable (A B : Mat) {r s t : ℕ} {f g : ℕ → ℕ → ℝ}

theorem Eye_eq : Eye r = diagonal fun a => if a.1 < r then 1 else 0 := by ext; simp [Eye, box, Numerics.eye, diagonal_apply]; /-> i✝ j✝ : Fin 128  ⊢ (if ↑i✝ < r ∧ ↑j✝ < r then if ↑i✝ = ↑j✝ then 1 else 0 else 0) = if i✝ = j✝ then if ↑i✝ < r then 1 else 0 else 0 -/ grind
theorem norm_Eye : ‖Eye r‖ ≤ 1 := by
  rw [Eye_eq, l2_opNorm_diagonal, pi_norm_le_iff_of_nonneg zero_le_one]; intro; /-> i✝ : Fin 128  ⊢ ‖if ↑i✝ < r then 1 else 0‖ ≤ 1 -/ split <;> simp
@[simp] theorem Eye_tr : (Eye r)ᵀ = Eye r := by simp [Eye_eq]
@[simp] theorem Eye_mul : Eye r * box r s f = box r s f := by ext; /-> i✝ j✝ : Fin 128  ⊢ (Eye r * box r s f) i✝ j✝ = box r s f i✝ j✝ -/ simp +contextual [Eye_eq, box, ite_and]
@[simp] theorem mul_Eye : box r s f * Eye s = box r s f := by ext; simp [Eye_eq, box]; /-> i✝ j✝ : Fin 128  ⊢ s ≤ ↑j✝ → ↑i✝ < r → ↑j✝ < s → 0 = f ↑i✝ ↑j✝ -/ omega
@[simp] theorem norm_tr : ‖Aᵀ‖ = ‖A‖ := l2_opNorm_conjTranspose A

theorem norm_le_iff {c : ℝ} (h : 0 ≤ c) : ‖A‖ ≤ c ↔ ∀ x, ∑ a, (A *ᵥ x) a ^ 2 ≤ c ^ 2 * ∑ a, x a ^ 2 := by
  rw [cstar_norm_def, ContinuousLinearMap.opNorm_le_iff h, (WithLp.toLp_surjective 2).forall]
  --> ⊢ (∀ (x : (i : Fin 128) → (fun x => ℝ) i), ‖(toEuclideanCLM A) (WithLp.toLp 2 x)‖ ≤ c * ‖WithLp.toLp 2 x‖) ↔ …
  refine forall_congr' fun x => ?_
  --> x : (i : Fin 128) → (fun x => ℝ) i
  --> ⊢ ‖(toEuclideanCLM A) (WithLp.toLp 2 x)‖ ≤ c * ‖WithLp.toLp 2 x‖ ↔ ∑ a, (A *ᵥ x) a ^ 2 ≤ c ^ 2 * ∑ a, x a ^ 2
  rw [← sq_le_sq₀ (by positivity) (by positivity)]
  --> ⊢ … ^ 2 ≤ (c * ‖WithLp.toLp 2 x‖) ^ 2 ↔ …
  simp [mul_pow, EuclideanSpace.norm_sq_eq]

theorem entry_le (a b) : |A a b| ≤ ‖A‖ := by
  refine abs_le_of_sq_le_sq ((single_le_sum (fun a _ => sq_nonneg (A a b)) (mem_univ a)).trans ?_) (norm_nonneg _)
  --> ⊢ ∑ x, A x b ^ 2 ≤ ‖A‖ ^ 2
  simpa [Pi.single_apply] using (norm_le_iff A (norm_nonneg _)).1 le_rfl (Pi.single b 1)

theorem trace_le : |A.trace| ≤ 128 * ‖A‖ := by
  simpa [trace] using (abs_sum_le_sum_abs _ univ).trans (sum_le_sum fun a _ => entry_le A a a)

theorem sum_fin (h : r ≤ 128) (f : ℕ → ℝ) : ∑ a ∈ range r, f a = ∑ a : Fin 128, if a < r then f a else 0 := by
  rw [← sum_range fun a => if a < r then f a else 0, ← sum_filter]
  --> ⊢ ∑ a ∈ range r, f a = ∑ a ∈ range 128 with a < r, f a
  congr 1; ext; simp; /-> ⊢ a✝ < r → a✝ < 128 -/ omega

theorem box_congr (h : ∀ a < r, ∀ b < s, f a b = g a b) : box r s f = box r s g := by
  ext; /-> i✝ j✝ : Fin 128  ⊢ box r s f i✝ j✝ = box r s g i✝ j✝ -/ exact ite_congr rfl (fun k => h _ k.1 _ k.2) fun _ => rfl
theorem box_add : box r s f + box r s g = box r s fun a b => f a b + g a b := by ext; /-> i✝ j✝ : Fin 128  ⊢ (box r s f + box r s g) i✝ j✝ = box r s (fun a b => f a b + g a b) i✝ j✝ -/ simp [box, ite_add_ite]
theorem box_sub : box r s f - box r s g = box r s fun a b => f a b - g a b := by ext; /-> i✝ j✝ : Fin 128  ⊢ (box r s f - box r s g) i✝ j✝ = box r s (fun a b => f a b - g a b) i✝ j✝ -/ simp [box, ite_sub_ite]
theorem box_smul (c : ℝ) : c • box r s f = box r s fun a b => c * f a b := by ext; /-> i✝ j✝ : Fin 128  ⊢ (c • box r s f) i✝ j✝ = box r s (fun a b => c * f a b) i✝ j✝ -/ simp [box]
theorem box_sum {ι : Type} (S : Finset ι) (f : ι → ℕ → ℕ → ℝ) : ∑ i ∈ S, box r s (f i) = box r s fun a b => ∑ i ∈ S, f i a b := by
  ext; /-> i✝ j✝ : Fin 128  ⊢ (∑ i ∈ S, box r s (f i)) i✝ j✝ = box r s (fun a b => ∑ i ∈ S, f i a b) i✝ j✝ -/ simp [box, Matrix.sum_apply]
theorem box_tr : (box r s f)ᵀ = box s r fun a b => f b a := by ext; /-> i✝ j✝ : Fin 128  ⊢ (box r s f)ᵀ i✝ j✝ = box s r (fun a b => f b a) i✝ j✝ -/ simp [box, and_comm]
theorem box_mul (h : s ≤ 128) : box r s f * box s t g = box r t fun a b => ∑ m ∈ range s, f a m * g m b := by
  ext a b
  --> a b : Fin 128  ⊢ (box r s f * box s t g) a b = box r t (fun a b => ∑ m ∈ range s, f a m * g m b) a b
  by_cases p : a < r <;> by_cases q : b < t <;> simp +contextual [box, mul_apply, sum_fin h, p, q]
theorem box_trace (h : r ≤ 128) : (box r r f).trace = ∑ a ∈ range r, f a a := by simp [box, trace, sum_fin h]

theorem psd_box (h : r ≤ 128) (p : Numerics.psd r f) (x : Fin 128 → ℝ) : 0 ≤ x ⬝ᵥ (box r r f *ᵥ x) := by
  simpa [sum_fin h, box, dotProduct, mulVec, ite_and, mul_sum, mul_assoc] using p fun i => x (.ofNat _ i)

theorem norm_box (h : r ≤ 128) (k : s ≤ 128) {c : ℝ}
    (p : Numerics.psd s fun a b => c ^ 2 * Numerics.eye a b - ∑ m ∈ range r, f m a * f m b) : ‖box r s f‖ ≤ |c| := by
  refine (norm_le_iff _ (abs_nonneg c)).2 fun x => ?_
  --> x : Fin 128 → ℝ  ⊢ ∑ a, (box r s f *ᵥ x) a ^ 2 ≤ |c| ^ 2 * ∑ a, x a ^ 2
  have := psd_box k p x
  --> this : 0 ≤ x ⬝ᵥ (box s s fun a b => c ^ 2 * Numerics.eye a b - ∑ m ∈ range r, f m a * f m b) *ᵥ x
  rw [← box_sub, ← box_smul, ← box_mul h, ← box_tr (f := f), sub_mulVec, dotProduct_sub, ← mulVec_mulVec, dotProduct_mulVec x _ᵀ,
    vecMul_transpose, smul_mulVec, dotProduct_smul, sub_nonneg, ← Eye, Eye_eq] at this
  --> this : box r s f *ᵥ x ⬝ᵥ box r s f *ᵥ x ≤ c ^ 2 • (x ⬝ᵥ (diagonal fun a => if ↑a < s then 1 else 0) *ᵥ x)
  simp only [dotProduct, ← sq, mulVec_diagonal, smul_eq_mul] at this
  --> this : ∑ x_1, (box r s f *ᵥ x) x_1 ^ 2 ≤ c ^ 2 * ∑ x_1, x x_1 * ((if ↑x_1 < s then 1 else 0) * x x_1)
  grw [this, sq_abs]
  --> ⊢ c ^ 2 * ∑ x_1, x x_1 * ((if ↑x_1 < s then 1 else 0) * x x_1) ≤ c ^ 2 * ∑ a, x a ^ 2
  gcongr; /-> this : ∑ x, (box r s f *ᵥ x✝) x ^ 2 ≤ c ^ 2 * ∑ x, x✝ x * ((if ↑x < s then 1 else 0) * x✝ x);  x : Fin 128;  a✝ : x ∈ univ  ⊢ x✝ x * ((if ↑x < s then 1 else 0) * x✝ x) ≤ x✝ x ^ 2 -/ split <;> nlinarith


end
end AP

end

section -- AP.Cheb


/-! Chebyshev majorants, and errors at the nodes that are small against smooth functions. -/
namespace AP
open Numerics Finset Matrix Matrix.Norms.L2Operator
set_option maxHeartbeats 200000
noncomputable section

section
open Polynomial.Chebyshev
def ch (d : ℕ) (x : ℝ) : ℝ := (T ℝ d).eval x

@[simp] theorem ch_zero (x) : ch 0 x = 1 := by simp [ch]
@[simp] theorem ch_one (x) : ch 1 x = x := by simp [ch]
@[fun_prop] theorem continuous_ch (d) : Continuous (ch d) := Polynomial.continuous _
theorem ch_neg (d x) : ch d (-x) = (-1) ^ d * ch d x := by simp [ch]
theorem ch_le (d) {x} (h : |x| ≤ 1) : |ch d x| ≤ 1 := abs_eval_T_real_le_one _ h
theorem ch_dist (d e : ℕ) (x) : ch (d - e + (e - d)) x = (T ℝ (d - e)).eval x := by
  rw [← T_natAbs, ch]; congr 2; /-> ⊢ ↑(d - e + (e - d)) = ↑(↑d - ↑e).natAbs -/ omega
theorem ch_mul (d e x) : ch d x * ch e x = (ch (d + e) x + ch (d - e + (e - d)) x) / 2 := by
  rw [ch_dist]; simp only [ch, Nat.cast_add, ← Polynomial.eval_add, ← T_mul_T]; simp; /-> ⊢ Polynomial.eval x (T ℝ ↑d) * Polynomial.eval x (T ℝ ↑e) = 2 * Polynomial.eval x (T ℝ ↑d) * Polynomial.eval x (T ℝ ↑e) / 2 -/ ring
@[simp] theorem ch_tx (q k d) : ch d (tx q k 1) = tx q k d := by simp [ch, tx]
theorem tv_eq (q l d) : tv q l d = Real.cosh (d * height q l) := (Real.cosh_eq _).symm
@[simp] theorem ch_tv (q l d) : ch d (tv q l 1) = tv q l d := by simp [ch, tv_eq]

theorem integral_ch (d x) : ∫ s in -1..x, ch d s = rise d * ch (d + 1) x + fall d * ch (prev d) x + (-1) ^ d * (rise d + fall d) := by
  rw [intervalIntegral.integral_eq_sub_of_hasDerivAt (f := fun x => rise d * ch (d + 1) x + fall d * ch (prev d) x)
    (fun x _ => ?_) ((continuous_ch d).intervalIntegrable _ _)]
  --> ⊢ … - (rise d * ch (d + 1) (-1) + fall d * ch (prev d) (-1)) = rise d * ch (d + 1) x + fall d * ch (prev d) x + (-1) ^ d * (rise d + fall d)
  · cases d <;> simp only [ch_neg] <;> simp [ch, prev] <;> ring
  --> x✝ : x ∈ Set.uIcc (-1) x✝¹
  --> ⊢ HasDerivAt (fun x => rise d * ch (d + 1) x + fall d * ch (prev d) x) (ch d x) x
  simp only [prev, ch_dist]
  --> ⊢ HasDerivAt (fun x => rise d * ch (d + 1) x + fall d * Polynomial.eval x (T ℝ (↑d - ↑1))) (ch d x) x
  refine (((Polynomial.hasDerivAt _ x).const_mul _).add ((Polynomial.hasDerivAt _ x).const_mul _)).congr_deriv ?_
  --> ⊢ rise d * Polynomial.eval x (Polynomial.derivative (T ℝ ↑(d + 1))) + fall d * Polynomial.eval x (Polynomial.derivative (T ℝ (↑d - ↑1))) = ch d x
  by_cases h : d = 1
  --> h : d = 1
  · norm_num [h, rise, fall, T_derivative_eq_U]; /-> ⊢ 1 / 4 * (2 * (2 * x)) = x -/ ring
  --> h : ¬d = 1
  have := congrArg (·.eval x) (two_mul_T_eq_U_sub_U ℝ (d - 1 - 1))
  --> this : Polynomial.eval x (2 * T ℝ (↑d - 1 - 1 + 2)) = Polynomial.eval x (U ℝ (↑d - 1 - 1 + 2) - U ℝ (↑d - 1 - 1))
  have n : 1 - (d : ℝ) ≠ 0 := sub_ne_zero.2 (mod_cast Ne.symm h)
  simp [(by ring : (d : ℤ) - 1 - 1 + 2 = d)] at this
  --> this : 2 * Polynomial.eval x (T ℝ ↑d) = Polynomial.eval x (U ℝ ↑d) - Polynomial.eval x (U ℝ (↑d - 1 - 1))
  simp [h, rise, fall, T_derivative_eq_U, ch]
  --> ⊢ (↑d + 1)⁻¹ * 2⁻¹ * ((↑d + 1) * Polynomial.eval x (U ℝ ↑d)) + (1 - ↑d)⁻¹ * 2⁻¹ * ((↑d - 1) * Polynomial.eval x (U ℝ (↑d - 1 - 1))) = Polynomial.eval x (T ℝ ↑d)
  field_simp
  --> ⊢ Polynomial.eval x (U ℝ ↑d) * (1 - ↑d) + (↑d - 1) * … = 2 * (1 - ↑d) * Polynomial.eval x (T ℝ ↑d)
  linear_combination (d - 1) * this

theorem integral_ch_one (d) : ∫ s in -1..1, ch d s = rise d + fall d + (-1) ^ d * (rise d + fall d) := by
  rw [integral_ch]; /-> ⊢ rise d * ch (d + 1) 1 + fall d * ch (prev d) 1 + (-1) ^ d * (rise d + fall d) = … -/ simp [ch]
end

variable {q : ℕ}

theorem tx_le (q k d) : |tx q k d| ≤ 1 := Real.abs_cos_le_one _
theorem one_le_tv (q l d) : 1 ≤ tv q l d := tv_eq .. ▸ Real.one_le_cosh _
theorem tv_pos (q l d) : 0 < tv q l d := one_pos.trans_le (one_le_tv ..)
@[simp] theorem tv_zero (q l) : tv q l 0 = 1 := by simp [tv_eq]
theorem tv_mul (q l d e) : tv q l d * tv q l e = (tv q l (d + e) + tv q l (d - e + (e - d))) / 2 := by
  simpa using ch_mul d e (tv q l 1)
theorem tv_grow {l d e} {a c : ℝ} (h : a ≤ c * tv q l d) (k : d ≤ e) (p : 0 < a := by norm_num) : 0 < c ∧ a ≤ c * tv q l e := by
  have := (pos_iff_pos_of_mul_pos (p.trans_le h)).2 (tv_pos ..)
  --> this : 0 < c
  refine ⟨this, h.trans ?_⟩
  --> ⊢ c * tv q l d ≤ c * tv q l e
  gcongr; simp only [tv_eq, Real.cosh_le_cosh, abs_mul, Nat.abs_cast]; /-> ⊢ ↑d * |height q l| ≤ ↑e * |height q l| -/ gcongr
theorem tx_opp {k} (h : k < nodes q) : tx q (nodes q - 1 - k) 1 = -tx q k 1 := by
  rw [tx, tx, ← Real.cos_pi_sub, Nat.sub_sub_self (by omega)]; congr 1; push_cast; /-> ⊢ 1 * (Real.pi / 2 + half q (nodes q - 1 - k) - half q k) = Real.pi - 1 * (Real.pi / 2 + half q k - half q (nodes q - 1 - k)) -/ ring

def Pr (q : ℕ) (f : ℝ → Mat) (a : ℕ → ℝ) : Prop := ∃ (ι : Type) (_ : Fintype ι) (d : ι → ℕ) (A : ι → Mat),
  (∀ s, f s = ∑ i, ch (d i) s • A i) ∧ ∀ l < nl, ∑ i, tv q l (d i) * ‖A i‖ ≤ a l

def Bil (β : Mat →ₗ[ℝ] Mat →ₗ[ℝ] Mat) (C : ℝ) : Prop := 0 ≤ C ∧ ∀ A B, ‖β A B‖ ≤ C * (‖A‖ * ‖B‖)

namespace Pr
variable {f g : ℝ → Mat} {a b : ℕ → ℝ} {β : Mat →ₗ[ℝ] Mat →ₗ[ℝ] Mat} {C : ℝ}

theorem mono (d A) : Pr q (ch d · • A) (tv q · d * ‖A‖) := ⟨Unit, inferInstance, fun _ => d, fun _ => A, by simp⟩
theorem le : Pr q f a → (∀ s, g s = f s) → (∀ l < nl, a l ≤ b l) → Pr q g b
  | ⟨ι, i, d, A, e, h⟩, e', h' => ⟨ι, i, d, A, fun s => (e' s).trans (e s), fun l k => (h l k).trans (h' l k)⟩
theorem add : Pr q f a → Pr q g b → Pr q (fun s => f s + g s) fun l => a l + b l
  | ⟨ι, _, d, A, e, h⟩, ⟨ι', _, d', A', e', h'⟩ =>
    ⟨ι ⊕ ι', inferInstance, Sum.elim d d', Sum.elim A A', by simp [e, e'], fun l k => by simpa using add_le_add (h l k) (h' l k)⟩
theorem sum {ι : Type} (S : Finset ι) {f : ι → ℝ → Mat} {a : ι → ℕ → ℝ} (h : ∀ i ∈ S, Pr q (f i) (a i)) :
    Pr q (fun s => ∑ i ∈ S, f i s) fun l => ∑ i ∈ S, a i l := by
  induction S using Finset.cons_induction with
  --> h : ∀ i ∈ ∅, Pr q (f i) (a i)  ⊢ Pr q (fun s => ∑ i ∈ ∅, f i s) fun l => ∑ i ∈ ∅, a i l
  | empty => simpa using mono 0 0
  --> i : ι;  n : i ∉ S
  --> ih : (∀ i ∈ S, Pr q (f i) (a i)) → Pr q (fun s => ∑ i ∈ S, f i s) fun l => ∑ i ∈ S, a i l
  --> h : ∀ i_1 ∈ cons i S n, Pr q (f i_1) (a i_1)
  --> ⊢ Pr q (fun s => ∑ i ∈ cons i S n, f i s) fun l => ∑ i ∈ cons i S n, a i l
  | cons i S n ih => simpa using (h i (by simp)).add (ih fun i k => h i (by simp [k]))
theorem nonneg {l} (k : l < nl) : Pr q f a → 0 ≤ a l
  | ⟨_, _, _, _, _, h⟩ => (sum_nonneg fun _ _ => mul_nonneg (tv_pos ..).le (norm_nonneg _)).trans (h l k)
theorem map (L : Mat →ₗ[ℝ] Mat) (p : 0 ≤ C) (n : ∀ A, ‖L A‖ = C * ‖A‖) : Pr q f a → Pr q (fun s => L (f s)) fun l => C * a l
  | ⟨ι, i, d, A, e, h⟩ => ⟨ι, i, d, fun i => L (A i), by simp [e], fun l k => by dsimp only; grw [← h l k]; /-> ⊢ ∑ i, tv q l (d i) * ‖L (A i)‖ ≤ C * ∑ i, tv q l (d i) * ‖A i‖ -/ simp [n, mul_sum, mul_left_comm]⟩
theorem smul (h : Pr q f a) (c : ℝ) : Pr q (fun s => c • f s) fun l => |c| * a l := 
  h.map (LinearMap.lsmul ℝ Mat c) (abs_nonneg c) fun A => by simp [norm_smul]
theorem neg : Pr q f a → Pr q (fun s => f (-s)) a
  | ⟨ι, i, d, A, e, h⟩ => ⟨ι, i, d, fun i => (-1 : ℝ) ^ d i • A i, by simp [e, ch_neg, smul_smul, mul_comm], by simpa [norm_smul] using h⟩

theorem mul (B : Bil β C) (h : Pr q f a) (k : Pr q g b) : Pr q (fun s => β (f s) (g s)) fun l => C * (a l * b l) := by
  have ⟨ι, _, d, A, e, p⟩ := h
  --> ι : Type;  w✝ : Fintype ι;  d : ι → ℕ;  A : ι → Mat;  e : ∀ (s : ℝ), f s = ∑ i, ch (d i) s • A i
  --> p : ∀ l < nl, ∑ i, tv q l (d i) * ‖A i‖ ≤ a l
  have ⟨ι', _, d', A', e', p'⟩ := k
  --> ι' : Type;  w✝ : Fintype ι';  d' : ι' → ℕ;  A' : ι' → Mat
  --> e' : ∀ (s : ℝ), g s = ∑ i, ch (d' i) s • A' i;  p' : ∀ l < nl, ∑ i, tv q l (d' i) * ‖A' i‖ ≤ b l
  refine (sum univ fun i _ => sum univ fun j _ => (((mono (d i + d' j) (β (A i) (A' j))).add
    (mono (d i - d' j + (d' j - d i)) (β (A i) (A' j)))).smul 2⁻¹).le (g := fun s => β (ch (d i) s • A i) (ch (d' j) s • A' j))
    (b := fun l => tv q l (d i) * tv q l (d' j) * (C * (‖A i‖ * ‖A' j‖))) (fun s => ?_) fun l _ => ?_).le (fun s => ?_) fun l c => ?_
  --> i : ι;  x✝¹ : i ∈ univ;  j : ι';  x✝ : j ∈ univ;  s : ℝ
  --> ⊢ (β (ch (d i) s • A i)) (ch (d' j) s • A' j) = 2⁻¹ • (ch (d i + d' j) s • (β (A i)) (A' j) + ch (d i - d' j + (d' j - d i)) s • (β (A i)) (A' j))
  · simp only [map_smul, LinearMap.smul_apply]
    --> ⊢ ch (d' j) s • ch (d i) s • (β (A i)) (A' j) = …
    linear_combination (norm := module) ch_mul (d i) (d' j) s • β (A i) (A' j)
  --> i : ι;  x✝² : i ∈ univ;  j : ι';  x✝¹ : j ∈ univ;  l : ℕ;  x✝ : l < nl
  --> ⊢ |2⁻¹| * (tv q l (d i + d' j) * ‖(β (A i)) (A' j)‖ + tv q l (d i - d' j + (d' j - d i)) * ‖(β (A i)) (A' j)‖) ≤ tv q l (d i) * tv q l (d' j) * (C * (‖A i‖ * ‖A' j‖))
  · refine le_trans (le_of_eq ?_) (mul_le_mul_of_nonneg_left (B.2 ..) (mul_pos (tv_pos ..) (tv_pos ..)).le)
    --> ⊢ … = tv q l (d i) * tv q l (d' j) * ‖(β (A i)) (A' j)‖
    simp [tv_mul]; /-> ⊢ 2⁻¹ * … = (tv q l (d i + d' j) + tv q l (d i - d' j + (d' j - d i))) / 2 * ‖(β (A i)) (A' j)‖ -/ ring
  --> s : ℝ  ⊢ (β (f s)) (g s) = ∑ i, ∑ i_1, (β (ch (d i) s • A i)) (ch (d' i_1) s • A' i_1)
  · rw [e, e', map_sum β, LinearMap.sum_apply]; /-> ⊢ ∑ d_1, (β (ch (d d_1) s • A d_1)) (∑ i, ch (d' i) s • A' i) = … -/ simp only [map_sum]
  --> l : ℕ;  c : l < nl
  --> ⊢ ∑ i, ∑ i_1, tv q l (d i) * tv q l (d' i_1) * (C * (‖A i‖ * ‖A' i_1‖)) ≤ C * (a l * b l)
  · refine le_trans (le_of_eq ?_) (mul_le_mul_of_nonneg_left (mul_le_mul (p l c) (p' l c)
      (sum_nonneg fun _ _ => mul_nonneg (tv_pos ..).le (norm_nonneg _)) (h.nonneg c)) B.1)
    --> ⊢ … = C * ((∑ i, tv q l (d i) * ‖A i‖) * ∑ i, tv q l (d' i) * ‖A' i‖)
    rw [sum_mul_sum]; simp only [mul_sum]; congr! 2; /-> x✝¹ : ι;  a✝¹ : x✝¹ ∈ univ;  x✝ : ι';  a✝ : x✝ ∈ univ  ⊢ tv q l (d x✝¹) * tv q l (d' x✝) * (C * (‖A x✝¹‖ * ‖A' x✝‖)) = C * (tv q l (d x✝¹) * ‖A x✝¹‖ * (tv q l (d' x✝) * ‖A' x✝‖)) -/ ring

theorem continuous : Pr q f a → Continuous f
  | ⟨_, _, _, _, e, _⟩ => by rw [funext e]; /-> ⊢ Continuous fun x => ∑ i, ch (w✝¹ i) x • w✝ i -/ fun_prop
end Pr

theorem integral_sum_ch {ι : Type} [Fintype ι] (d : ι → ℕ) (A : ι → Mat) (x) :
    ∫ s in -1..x, ∑ i, ch (d i) s • A i = ∑ i, (∫ s in -1..x, ch (d i) s) • A i := by
  rw [intervalIntegral.integral_finsetSum fun _ _ => Continuous.intervalIntegrable (by fun_prop) _ _]; /-> ⊢ ∑ i, ∫ (x : ℝ) in -1..x, ch (d i) x • A i = ∑ i, (∫ (s : ℝ) in -1..x, ch (d i) s) • A i -/ simp

def quad (q k : ℕ) (e : ℕ → Mat) : Mat := ∑ m ∈ range (nodes q), wt q k m • e m
def moment (q d : ℕ) (e : ℕ → Mat) : Mat := quad q (nodes q) fun k => tx q k d • e k

def Du (q : ℕ) (e : ℕ → Mat) (σ : ℝ) (ε : ℕ → ℝ) : Prop :=
  (∀ k < nodes q, ‖e k‖ ≤ σ) ∧ (∀ l < nl, 0 ≤ ε l) ∧ ∀ d, ‖moment q d e‖ ≤ ∑ l ∈ range nl, ε l * tv q l d

theorem norm_sum_smul {n} {c : ℕ → ℝ} {e : ℕ → Mat} {σ} (h : ∀ k < n, ‖e k‖ ≤ σ) :
    ‖∑ m ∈ range n, c m • e m‖ ≤ (∑ m ∈ range n, |c m|) * σ := by
  rw [sum_mul]; /-> ⊢ ‖∑ m ∈ range n, c m • e m‖ ≤ ∑ i ∈ range n, |c i| * σ -/ exact norm_sum_le_of_le _ fun k p => by grw [norm_smul, h k (mem_range.1 p)]; /-> k : ℕ;  p : k ∈ range n  ⊢ ‖c k‖ * σ ≤ |c k| * σ -/ rfl

variable {e e' : ℕ → Mat} {σ σ' C : ℝ} {ε ε' a : ℕ → ℝ} {f : ℝ → Mat} {β : Mat →ₗ[ℝ] Mat →ₗ[ℝ] Mat}

namespace Du
theorem le (h : Du q e σ ε) (a : ∀ k < nodes q, e' k = e k) (b : σ ≤ σ') (c : ∀ l < nl, ε l ≤ ε' l) : Du q e' σ' ε' := by
  refine ⟨fun k p => a k p ▸ (h.1 k p).trans b, fun l p => (h.2.1 l p).trans (c l p), fun d => ?_⟩
  --> d : ℕ  ⊢ ‖moment q d e'‖ ≤ ∑ l ∈ range nl, ε' l * tv q l d
  rw [show moment q d e' = moment q d e by unfold moment quad; /-> ⊢ ∑ m ∈ range (nodes q), wt q (nodes q) m • (fun k => tx q k d • e' k) m = ∑ m ∈ range (nodes q), wt q (nodes q) m • (fun k => tx q k d • e k) m -/ exact sum_congr rfl (by simp +contextual [a])]
  --> ⊢ ‖moment q d e‖ ≤ ∑ l ∈ range nl, ε' l * tv q l d
  exact (h.2.2 d).trans (sum_le_sum fun l p => mul_le_mul_of_nonneg_right (c l (mem_range.1 p)) (tv_pos ..).le)
theorem zero : Du q (fun _ => 0) 0 fun _ => 0 := by simp [Du, moment, quad]
theorem add (h : Du q e σ ε) (k : Du q e' σ' ε') : Du q (fun k => e k + e' k) (σ + σ') fun l => ε l + ε' l :=
  ⟨fun m p => norm_add_le_of_le (h.1 m p) (k.1 m p), fun l p => add_nonneg (h.2.1 l p) (k.2.1 l p),
    fun d => by simpa [moment, quad, sum_add_distrib, add_mul] using norm_add_le_of_le (h.2.2 d) (k.2.2 d)⟩
theorem sum {ι : Type} (S : Finset ι) {e : ι → ℕ → Mat} {σ : ι → ℝ} {ε : ι → ℕ → ℝ} (h : ∀ i, Du q (e i) (σ i) (ε i)) :
    Du q (fun k => ∑ i ∈ S, e i k) (∑ i ∈ S, σ i) fun l => ∑ i ∈ S, ε i l := by
  induction S using Finset.cons_induction with
  --> ⊢ Du q (fun k => ∑ i ∈ ∅, e i k) (∑ i ∈ ∅, σ i) fun l => ∑ i ∈ ∅, ε i l
  | empty => exact zero
  --> i : ι;  n : i ∉ S;  ih : Du q (fun k => ∑ i ∈ S, e i k) (∑ i ∈ S, σ i) fun l => ∑ i ∈ S, ε i l
  --> ⊢ Du q (fun k => ∑ i ∈ cons i S n, e i k) (∑ i ∈ cons i S n, σ i) fun l => ∑ i ∈ cons i S n, ε i l
  | cons i S n ih => simpa using (h i).add ih
theorem map (h : Du q e σ ε) (L : Mat →ₗ[ℝ] Mat) (p : 0 ≤ C) (n : ∀ A, ‖L A‖ ≤ C * ‖A‖) : Du q (fun k => L (e k)) (C * σ) fun l => C * ε l :=
  ⟨fun k c => by grw [n, h.1 k c], fun l c => mul_nonneg p (h.2.1 l c),
    fun d => by simpa [moment, quad, mul_sum, mul_assoc] using (n _).trans (mul_le_mul_of_nonneg_left (h.2.2 d) p)⟩
theorem mono (h : Du q e σ ε) (i) : Du q (fun k => tx q k i • e k) σ fun l => tv q l i * ε l := by
  refine ⟨fun k c => by grw [norm_smul, Real.norm_eq_abs, tx_le, one_mul, h.1 k c], fun l c => mul_nonneg (tv_pos ..).le (h.2.1 l c), fun d => ?_⟩
  --> d : ℕ
  --> ⊢ ‖moment q d fun k => tx q k i • e k‖ ≤ ∑ l ∈ range nl, (fun l => tv q l i * ε l) l * tv q l d
  have : moment q d (fun k => tx q k i • e k) = (2⁻¹ : ℝ) • (moment q (d + i) e + moment q (d - i + (i - d)) e) := by
    simp only [moment, quad, ← sum_add_distrib, smul_sum]
    --> ⊢ ∑ x ∈ range (nodes q), wt q (nodes q) x • tx q x d • tx q x i • e x = ∑ x ∈ range (nodes q), 2⁻¹ • (wt q (nodes q) x • tx q x (d + i) • e x + wt q (nodes q) x • tx q x (d - i + (i - d)) • e x)
    refine sum_congr rfl fun k _ => ?_
    --> k : ℕ;  x✝ : k ∈ range (nodes q)
    --> ⊢ wt q (nodes q) k • tx q k d • tx q k i • e k = 2⁻¹ • (wt q (nodes q) k • tx q k (d + i) • e k + wt q (nodes q) k • tx q k (d - i + (i - d)) • e k)
    have := ch_mul d i (tx q k 1)
    --> this : ch d (tx q k 1) * ch i (tx q k 1) = (ch (d + i) (tx q k 1) + ch (d - i + (i - d)) (tx q k 1)) / 2
    simp only [ch_tx] at this
    --> this : tx q k d * tx q k i = (tx q k (d + i) + tx q k (d - i + (i - d))) / 2
    linear_combination (norm := module) this • wt q (nodes q) k • e k
  grw [this, norm_smul, norm_add_le, h.2.2, h.2.2, ← sum_add_distrib, mul_sum]
  --> ⊢ ∑ i_1 ∈ range nl, ‖2⁻¹‖ * (ε i_1 * tv q i_1 (d + i) + ε i_1 * tv q i_1 (d - i + (i - d))) ≤ …
  exact sum_le_sum fun l _ => by norm_num; /-> l : ℕ;  x✝ : l ∈ range nl  ⊢ 1 / 2 * (ε l * tv q l (d + i) + ε l * tv q l (d - i + (i - d))) ≤ tv q l i * ε l * tv q l d -/ linear_combination -ε l * tv_mul q l d i
theorem neg (h : Du q e σ ε) : Du q (fun k => e (nodes q - 1 - k)) σ ε := by
  refine ⟨fun k c => h.1 _ (by omega), h.2.1, fun d => le_trans ?_ (h.2.2 d)⟩
  --> d : ℕ  ⊢ ‖moment q d fun k => e (nodes q - 1 - k)‖ ≤ ‖moment q d e‖
  suffices moment q d (fun k => e (nodes q - 1 - k)) = (-1 : ℝ) ^ d • moment q d e by simp [this, norm_smul]
  rw [moment, quad, ← sum_range_reflect, moment, quad, smul_sum]
  --> ⊢ ∑ j ∈ range (nodes q), wt q (nodes q) (nodes q - 1 - j) • tx q (nodes q - 1 - j) d • e (nodes q - 1 - (nodes q - 1 - j)) = ∑ x ∈ range (nodes q), (-1) ^ d • wt q (nodes q) x • tx q x d • e x
  refine sum_congr rfl fun k c => ?_
  --> k : ℕ;  c : k ∈ range (nodes q)
  --> ⊢ wt q (nodes q) (nodes q - 1 - k) • tx q (nodes q - 1 - k) d • e (nodes q - 1 - (nodes q - 1 - k)) = (-1) ^ d • wt q (nodes q) k • tx q k d • e k
  rw [mem_range] at c
  --> c : k < nodes q
  rw [← ch_tx, tx_opp c, ch_neg, ch_tx]
  --> ⊢ wt q (nodes q) (nodes q - 1 - k) • ((-1) ^ d * tx q k d) • e (nodes q - 1 - (nodes q - 1 - k)) = …
  simp only [wt, slot, if_true, Nat.sub_sub_self (Nat.le_sub_one_of_lt c), min_comm]; /-> ⊢ (num (blob 7 q 1) (nodes q * nq + min k (nodes q - 1 - k)) * ulp) • ((-1) ^ d * tx q k d) • e k = (-1) ^ d • (num (blob 7 q 1) (nodes q * nq + min k (nodes q - 1 - k)) * ulp) • tx q k d • e k -/ module
end Du

variable [Ok]

theorem nl_pos : 0 < nl ∧ 1 < nl := by have := Ok.levels; /-> this : 2 < nl -/ omega

theorem Du.mul (B : Bil β C) (h : Pr q f a) (k : Du q e σ ε) :
    Du q (fun k => β (f (tx q k 1)) (e k)) (C * (a 0 * max σ 0)) fun l => C * (a l * ε l) := by
  have ⟨ι, _, d, A, e, p⟩ := h
  --> k : Du q e✝ σ ε;  ι : Type;  w✝ : Fintype ι;  d : ι → ℕ;  A : ι → Mat
  --> e : ∀ (s : ℝ), f s = ∑ i, ch (d i) s • A i;  p : ∀ l < nl, ∑ i, tv q l (d i) * ‖A i‖ ≤ a l
  --> ⊢ Du q (fun k => (β (f (tx q k 1))) (e✝ k)) (C * (a 0 * max σ 0)) fun l => C * (a l * ε l)
  have := B.1
  --> this : 0 ≤ C
  refine (Du.sum univ fun i => (k.map (β (A i)) (C := C * ‖A i‖) (by positivity) fun _ => mul_assoc C .. ▸ B.2 ..).mono (d i)).le
    (by simp [e]) ?_ fun l c => ?_
  --> ⊢ ∑ i, C * ‖A i‖ * σ ≤ C * (a 0 * max σ 0)
  · grw [← p 0 nl_pos.1, sum_mul, mul_sum]
    --> ⊢ ∑ i, C * ‖A i‖ * σ ≤ ∑ i, C * (tv q 0 (d i) * ‖A i‖ * max σ 0)
    exact sum_le_sum fun i _ => by grw [← one_le_tv, ← le_max_left]; /-> i : ι;  x✝ : i ∈ univ  ⊢ C * ‖A i‖ * σ ≤ C * (1 * ‖A i‖ * σ) -/ linarith
  --> l : ℕ;  c : l < nl  ⊢ ∑ i, tv q l (d i) * (C * ‖A i‖ * ε l) ≤ C * (a l * ε l)
  · have := k.2.1 l c
    --> this : 0 ≤ ε l
    grw [← p l c, sum_mul, mul_sum]
    --> ⊢ ∑ i, tv q l (d i) * (C * ‖A i‖ * ε l) ≤ ∑ i, C * (tv q l (d i) * ‖A i‖ * ε l)
    exact sum_le_sum fun i _ => by linarith

variable (hq : q < nrule)
include hq

theorem norm_quad (h : ∀ k < nodes q, ‖e k‖ ≤ σ) {k} (c : k ≤ nodes q) : ‖quad q k e‖ ≤ 2.01 * σ := by
  have := (norm_nonneg _).trans (h 0 (Ok.quad q hq).1)
  --> this : 0 ≤ σ
  grw [quad, norm_sum_smul h, (Ok.quad q hq).2.2 k (by omega)]

theorem abs_quad {e : ℕ → ℝ} (h : ∀ k < nodes q, |e k| ≤ σ) {k} (c : k ≤ nodes q) : |∑ m ∈ range (nodes q), wt q k m * e m| ≤ 2.01 * σ := by
  simpa [quad, smul_smul, ← sum_smul, norm_smul] using norm_quad hq (e := (e · • 1)) (σ := σ) (by simpa [norm_smul]) c

theorem norm_moment (h : ∀ k < nodes q, ‖e k‖ ≤ σ) (d) : ‖moment q d e‖ ≤ 2.01 * σ :=
  norm_quad hq (fun k c => by grw [norm_smul, Real.norm_eq_abs, tx_le, one_mul, h k c]) le_rfl

theorem Du.nonneg (h : Du q e σ ε) : 0 ≤ σ := (norm_nonneg _).trans (h.1 0 (Ok.quad q hq).1)

theorem Du.of_sup (h : ∀ k < nodes q, ‖e k‖ ≤ σ) : Du q e σ fun l => if l = 0 then 2.01 * σ else 0 := by
  have := (norm_nonneg _).trans (h 0 (Ok.quad q hq).1)
  --> this : 0 ≤ σ
  refine ⟨h, fun l _ => by positivity, fun d => (norm_moment hq h d).trans ?_⟩
  --> d : ℕ  ⊢ 2.01 * σ ≤ ∑ l ∈ range nl, (fun l => if l = 0 then 2.01 * σ else 0) l * tv q l d
  simp [nl_pos]; /-> ⊢ 2.01 * σ ≤ 2.01 * σ * tv q 0 d -/ nlinarith [one_le_tv q 0 d]

theorem mix_bound {l} (c : l < nl) (d) :
    |rise d| * tv q l (d + 1) + |fall d| * tv q l (prev d) + |rise d + fall d| ≤ ∑ m ∈ range nl, mix q l m * tv q m d := by
  obtain ⟨p, k, h⟩ := Ok.mix q hq l c
  --> p : ∀ m < nl, 0 ≤ mix q l m;  k : tv q l 1 + 1 ≤ 255 * mix q l l
  --> h : ∀ d < 256, |rise d| * tv q l (d + 1) + |fall d| * tv q l (prev d) + |rise d + fall d| ≤ ∑ m ∈ range nl, mix q l m * tv q m d
  rcases lt_or_ge d 256 with n | n
  --> n : d < 256
  · exact h d n
  --> n : 256 ≤ d
  refine le_trans ?_ (single_le_sum (fun m i => mul_nonneg (p m (mem_range.1 i)) (tv_pos ..).le) (mem_range.2 c))
  --> ⊢ |rise d| * tv q l (d + 1) + |fall d| * tv q l (prev d) + |rise d + fall d| ≤ mix q l l * tv q l d
  have n' : (256 : ℝ) ≤ d := mod_cast n
  have i {x : ℝ} (h : 510 ≤ |x|) : |1 / x| ≤ 1 / 510 := by rw [abs_one_div]; /-> ⊢ 1 / |x| ≤ 1 / 510 -/ gcongr
  have a : |rise d| ≤ _ := i (le_abs.2 (.inl (by linarith)))
  --> a : |rise d| ≤ 1 / 510
  have b : |fall d| ≤ 1 / 510 := by rw [fall, if_neg (by omega)]; /-> ⊢ |1 / (2 * (1 - ↑d))| ≤ 1 / 510 -/ exact i (le_abs.2 (.inr (by linarith)))
  have := tv_pos q l (d + 1); have := tv_pos q l (prev d); have := one_le_tv q l d
  --> this✝¹ : 0 < tv q l (d + 1);  this✝ : 0 < tv q l (prev d);  this : 1 ≤ tv q l d
  grw [abs_add_le, a, b, prev]
  --> ⊢ 1 / 510 * tv q l (d + 1) + 1 / 510 * tv q l (d - 1 + (1 - d)) + (1 / 510 + 1 / 510) ≤ mix q l l * tv q l d
  nlinarith [tv_mul q l d 1]

theorem Pr.int (h : Pr q f a) : Pr q (fun x => ∫ s in -1..x, f s) fun l => ∑ m ∈ range nl, mix q l m * a m := by
  have ⟨ι, _, d, A, e, p⟩ := h
  --> ι : Type;  w✝ : Fintype ι;  d : ι → ℕ;  A : ι → Mat;  e : ∀ (s : ℝ), f s = ∑ i, ch (d i) s • A i
  --> p : ∀ l < nl, ∑ i, tv q l (d i) * ‖A i‖ ≤ a l
  refine (sum univ fun i _ => (((mono (d i + 1) (A i)).smul (rise (d i))).add ((mono (prev (d i)) (A i)).smul (fall (d i)))).add
    ((mono 0 (A i)).smul ((-1) ^ d i * (rise (d i) + fall (d i))))).le (fun x => ?_) fun l c => ?_
  --> x : ℝ
  --> ⊢ ∫ (s : ℝ) in -1..x, f s = ∑ i, (rise (d i) • ch (d i + 1) x • A i + fall (d i) • ch (prev (d i)) x • A i + ((-1) ^ d i * (rise (d i) + fall (d i))) • ch 0 x • A i)
  · simp only [e, integral_sum_ch, integral_ch, add_smul, smul_smul, ch_zero, mul_one]
  --> l : ℕ;  c : l < nl
  --> ⊢ ∑ i, (|rise (d i)| * (tv q l (d i + 1) * ‖A i‖) + |fall (d i)| * (tv q l (prev (d i)) * ‖A i‖) + |(-1) ^ d i * (rise (d i) + fall (d i))| * (tv q l 0 * ‖A i‖)) ≤ ∑ m ∈ range nl, mix q l m * a m
  refine le_trans ?_ (sum_le_sum fun m k => mul_le_mul_of_nonneg_left (p m (mem_range.1 k)) ((Ok.mix q hq l c).1 m (mem_range.1 k)))
  --> ⊢ … ≤ ∑ i ∈ range nl, mix q l i * ∑ i_1, tv q i (d i_1) * ‖A i_1‖
  simp only [mul_sum, ← mul_assoc]
  --> ⊢ ∑ x, (|rise (d x)| * tv q l (d x + 1) * ‖A x‖ + |fall (d x)| * tv q l (prev (d x)) * ‖A x‖ + |(-1) ^ d x * (rise (d x) + fall (d x))| * tv q l 0 * ‖A x‖) ≤ ∑ x ∈ range nl, ∑ x_1, mix q l x * tv q x (d x_1) * ‖A x_1‖
  rw [sum_comm]
  --> ⊢ … ≤ ∑ y, ∑ x ∈ range nl, mix q l x * tv q x (d y) * ‖A y‖
  exact sum_le_sum fun i _ => by grw [← sum_mul, ← mix_bound hq c]; /-> i : ι;  x✝ : i ∈ univ  ⊢ |rise (d i)| * tv q l (d i + 1) * ‖A i‖ + |fall (d i)| * tv q l (prev (d i)) * ‖A i‖ + |(-1) ^ d i * (rise (d i) + fall (d i))| * tv q l 0 * ‖A i‖ ≤ (|rise (d i)| * tv q l (d i + 1) + |fall (d i)| * tv q l (prev (d i)) + |rise (d i) + fall (d i)|) * ‖A i‖ -/ simp [add_mul]

theorem Du.int (h : Du q e σ ε) :
    Du q (quad q · e) (2.01 * σ) fun l => ∑ m ∈ range nl, mix q m l * ε m + if l = 1 then spill q * σ else 0 := by
  have s := h.nonneg hq
  --> s : 0 ≤ σ
  obtain ⟨a, b⟩ := Ok.spill q hq
  --> a : 5 ≤ spill q * tv q 1 (nodes q)
  --> b : ∀ d < nodes q, ∑ m ∈ range (nodes q), |∑ k ∈ range (nodes q), wt q (nodes q) k * tx q k d * wt q k m - wt q (nodes q) m * (rise d + fall d - prim q m d)| ≤ spill q * tv q 1 d
  have p := (tv_grow a le_rfl).1
  --> p : 0 < spill q
  have n (l) (c : l < nl) : 0 ≤ ∑ m ∈ range nl, mix q m l * ε m :=
    sum_nonneg fun m k => mul_nonneg ((Ok.mix q hq m (mem_range.1 k)).1 l c) (h.2.1 m (mem_range.1 k))
  refine ⟨fun k c => norm_quad hq h.1 c.le, fun l c => add_nonneg (n l c) (by positivity), fun d => ?_⟩
  --> d : ℕ  ⊢ ‖moment q d fun x => quad q x e‖ ≤ ∑ l ∈ range nl, (fun l => …) l * tv q l d
  simp only [add_mul, sum_add_distrib, ite_mul, zero_mul, sum_ite_eq', mem_range, nl_pos, if_true]
  --> ⊢ ‖moment q d fun x => quad q x e‖ ≤ ∑ x ∈ range nl, (∑ m ∈ range nl, mix q m x * ε m) * tv q x d + spill q * σ * tv q 1 d
  rcases le_or_gt (nodes q) d with c | c
  --> c : nodes q ≤ d
  · grw [norm_moment hq fun k c => norm_quad hq h.1 c.le]
    --> ⊢ 2.01 * (2.01 * σ) ≤ ∑ x ∈ range nl, (∑ m ∈ range nl, mix q m x * ε m) * tv q x d + spill q * σ * tv q 1 d
    exact le_add_of_nonneg_of_le (sum_nonneg fun l c => mul_nonneg (n l (mem_range.1 c)) (tv_pos ..).le) (by nlinarith [(tv_grow a c).2])
  --> c : d < nodes q
  refine (norm_le_insert' _ ((rise d + fall d) • moment q 0 e - (rise d • moment q (d + 1) e + fall d • moment q (prev d) e))).trans
    (add_le_add ?_ ?_)
  --> ⊢ ‖(rise d + fall d) • moment q 0 e - (rise d • moment q (d + 1) e + fall d • moment q (prev d) e)‖ ≤ …
  · grw [norm_sub_le, norm_add_le, norm_smul, norm_smul, norm_smul, h.2.2, h.2.2, h.2.2]
    --> ⊢ ‖rise d + fall d‖ * ∑ l ∈ range nl, ε l * tv q l 0 + (‖rise d‖ * ∑ l ∈ range nl, ε l * tv q l (d + 1) + ‖fall d‖ * ∑ l ∈ range nl, ε l * tv q l (prev d)) ≤ …
    simp only [mul_sum, sum_mul, ← sum_add_distrib, mul_right_comm (mix q _ _) (ε _)]
    --> ⊢ ∑ x ∈ range nl, (‖rise d + fall d‖ * (ε x * tv q x 0) + (‖rise d‖ * (ε x * tv q x (d + 1)) + ‖fall d‖ * (ε x * tv q x (prev d)))) ≤ ∑ x ∈ range nl, ∑ x_1 ∈ range nl, mix q x_1 x * tv q x d * ε x_1
    rw [sum_comm]
    --> ⊢ … ≤ ∑ y ∈ range nl, ∑ x ∈ range nl, mix q y x * tv q x d * ε y
    refine sum_le_sum fun l k => ?_
    --> l : ℕ;  k : l ∈ range nl
    --> ⊢ ‖rise d + fall d‖ * (ε l * tv q l 0) + (‖rise d‖ * (ε l * tv q l (d + 1)) + ‖fall d‖ * (ε l * tv q l (prev d))) ≤ ∑ x ∈ range nl, mix q l x * tv q x d * ε l
    have := h.2.1 l (mem_range.1 k)
    --> this : 0 ≤ ε l
    grw [← sum_mul, ← mix_bound hq (mem_range.1 k)]; simp; /-> ⊢ |rise d + fall d| * ε l + (|rise d| * (ε l * tv q l (d + 1)) + |fall d| * (ε l * tv q l (prev d))) ≤ (|rise d| * tv q l (d + 1) + |fall d| * tv q l (prev d) + |rise d + fall d|) * ε l -/ linarith
  --> ⊢ ‖(moment q d fun x => quad q x e) - ((rise d + fall d) • moment q 0 e - (rise d • moment q (d + 1) e + fall d • moment q (prev d) e))‖ ≤ spill q * σ * tv q 1 d
  · grw [mul_right_comm, ← b d c, ← norm_sum_smul h.1]
    --> ⊢ … ≤ ‖∑ m ∈ range (nodes q), (∑ k ∈ range (nodes q), wt q (nodes q) k * tx q k d * wt q k m - wt q (nodes q) m * (rise d + fall d - prim q m d)) • e m‖
    refine le_of_eq (congrArg _ ?_)
    --> ⊢ (moment q d fun x => quad q x e) - ((rise d + fall d) • moment q 0 e - (rise d • moment q (d + 1) e + fall d • moment q (prev d) e)) = ∑ m ∈ range (nodes q), (∑ k ∈ range (nodes q), wt q (nodes q) k * tx q k d * wt q k m - wt q (nodes q) m * (rise d + fall d - prim q m d)) • e m
    simp only [moment, quad, smul_sum, smul_smul, ← mul_assoc]
    --> ⊢ ∑ x ∈ range (nodes q), ∑ x_1 ∈ range (nodes q), (wt q (nodes q) x * tx q x d * wt q x x_1) • e x_1 - (∑ x ∈ range (nodes q), ((rise d + fall d) * wt q (nodes q) x * tx q x 0) • e x - (∑ x ∈ range (nodes q), (rise d * wt q (nodes q) x * tx q x (d + 1)) • e x + ∑ x ∈ range (nodes q), (fall d * wt q (nodes q) x * tx q x (prev d)) • e x)) = …
    rw [sum_comm]
    --> ⊢ ∑ y ∈ range (nodes q), ∑ x ∈ range (nodes q), (wt q (nodes q) x * tx q x d * wt q x y) • e y - … = …
    simp only [← sum_smul, ← sum_add_distrib, ← sum_sub_distrib]
    --> ⊢ ∑ x ∈ range (nodes q), ((∑ i ∈ range (nodes q), wt q (nodes q) i * tx q i d * wt q i x) • e x - (… - (… + …))) = …
    refine sum_congr rfl fun m k => ?_
    --> m : ℕ;  k : m ∈ range (nodes q)
    --> ⊢ (∑ i ∈ range (nodes q), wt q (nodes q) i * tx q i d * wt q i m) • e m - (((rise d + fall d) * wt q (nodes q) m * tx q m 0) • e m - ((rise d * wt q (nodes q) m * tx q m (d + 1)) • e m + (fall d * wt q (nodes q) m * tx q m (prev d)) • e m)) = …
    rw [prim, if_neg (mem_range.1 k).ne, ← ch_tx q m 0, ch_zero]; /-> ⊢ … - ((… * 1) • e m - …) = (… - wt q (nodes q) m * (rise d + fall d - (rise d * tx q m (d + 1) + fall d * tx q m (prev d)))) • e m -/ module

theorem defect_eq {k} (c : k ≤ nodes q) (d) : |defect q k d| ≤ 5 ∧
    defect q k d = ∑ m ∈ range (nodes q), wt q k m * tx q m d - ∫ s in -1..if k = nodes q then 1 else tx q k 1, ch d s := by
  refine (and_iff_right_of_imp fun e => ?_).2 (by rw [defect, prim]; split; rw [integral_ch_one]; /-> h✝ : ¬k = nodes q  ⊢ … - (rise d * tx q k (d + 1) + fall d * tx q k (prev d) + (-1) ^ d * (rise d + fall d)) = ∑ m ∈ range (nodes q), wt q k m * tx q m d - ∫ (s : ℝ) in -1..tx q k 1, ch d s -/ simp [integral_ch])
  --> e : defect q k d = ∑ m ∈ range (nodes q), wt q k m * tx q m d - ∫ (s : ℝ) in -1..if k = nodes q then 1 else tx q k 1, ch d s
  --> ⊢ |defect q k d| ≤ 5
  have : |if k = nodes q then 1 else tx q k 1| ≤ 1 := by split <;> simp [tx_le]
  generalize ite (k = nodes q) 1 (tx q k 1) = x at *
  --> x : ℝ;  e : defect q k d = ∑ m ∈ range (nodes q), wt q k m * tx q m d - ∫ (s : ℝ) in -1..x, ch d s
  --> this : |x| ≤ 1
  grw [e, abs_sub, abs_quad hq (fun _ _ => tx_le ..) c, ← Real.norm_eq_abs,
    intervalIntegral.norm_integral_le_of_norm_le_const (C := 1) fun s h => ch_le d (by rw [Set.mem_uIoc] at h; /-> s : ℝ;  h : -1 < s ∧ s ≤ x ∨ x < s ∧ s ≤ -1  ⊢ |s| ≤ 1 -/ grind)]
  --> ⊢ 2.01 * 1 + 1 * |x - -1| ≤ 5
  grind

theorem quad_sub {ι : Type} [Fintype ι] {d : ι → ℕ} {A : ι → Mat} (e : ∀ s, f s = ∑ i, ch (d i) s • A i) {k} (c : k ≤ nodes q) :
    quad q k (fun m => f (tx q m 1)) - ∫ s in -1..if k = nodes q then 1 else tx q k 1, f s = ∑ i, defect q k (d i) • A i := by
  simp only [(defect_eq hq c _).2, e, integral_sum_ch, sub_smul, sum_sub_distrib, quad, smul_sum, sum_smul, ch_tx, smul_smul]
  --> ⊢ ∑ x ∈ range (nodes q), ∑ x_1, (wt q k x * tx q x (d x_1)) • A x_1 - ∑ i, (∫ (s : ℝ) in -1..if k = nodes q then 1 else tx q k 1, ch (d i) s) • A i = ∑ x, ∑ i ∈ range (nodes q), (wt q k i * tx q i (d x)) • A x - ∑ x, (∫ (s : ℝ) in -1..if k = nodes q then 1 else tx q k 1, ch (d x) s) • A x
  rw [sum_comm]

theorem Pr.total (h : Pr q f a) : ‖quad q (nodes q) (fun m => f (tx q m 1)) - ∫ s in -1..1, f s‖ ≤ slip q * a 1 := by
  have ⟨ι, _, d, A, e, p⟩ := h
  --> ι : Type;  w✝ : Fintype ι;  d : ι → ℕ;  A : ι → Mat;  e : ∀ (s : ℝ), f s = ∑ i, ch (d i) s • A i
  --> p : ∀ l < nl, ∑ i, tv q l (d i) * ‖A i‖ ≤ a l
  obtain ⟨a, b⟩ := Ok.slip q hq
  --> h : Pr q f a✝;  p : ∀ l < nl, ∑ i, tv q l (d i) * ‖A i‖ ≤ a✝ l
  --> a : 11 ≤ slip q * tv q 1 (2 * nodes q + 3)
  --> b : ∀ d < 2 * nodes q + 3, |defect q (nodes q) d| ≤ slip q * tv q 1 d ∧ ∀ e < 2 * nodes q + 3, |∑ k ∈ range (nodes q), wt q (nodes q) k * tx q k e * defect q k d| ≤ slip q * tv q 1 d * tv q 1 e
  --> ⊢ ‖(quad q (nodes q) fun m => f (tx q m 1)) - ∫ (s : ℝ) in -1..1, f s‖ ≤ slip q * a✝ 1
  have s := (tv_grow a le_rfl).1
  --> s : 0 < slip q
  have := quad_sub hq e le_rfl
  --> this : (quad q (nodes q) fun m => f (tx q m 1)) - ∫ (s : ℝ) in -1..if nodes q = nodes q then 1 else tx q (nodes q) 1, f s = ∑ i, defect q (nodes q) (d i) • A i
  rw [if_pos rfl] at this
  --> this : (quad q (nodes q) fun m => f (tx q m 1)) - ∫ (s : ℝ) in -1..1, f s = ∑ i, defect q (nodes q) (d i) • A i
  grw [this, ← p 1 nl_pos.2, mul_sum]
  --> ⊢ ‖∑ i, defect q (nodes q) (d i) • A i‖ ≤ ∑ i, slip q * (tv q 1 (d i) * ‖A i‖)
  refine norm_sum_le_of_le _ fun i _ => ?_
  --> i : ι;  x✝ : i ∈ univ  ⊢ ‖defect q (nodes q) (d i) • A i‖ ≤ slip q * (tv q 1 (d i) * ‖A i‖)
  rw [norm_smul, ← mul_assoc]; gcongr
  --> ⊢ ‖defect q (nodes q) (d i)‖ ≤ slip q * tv q 1 (d i)
  exact (lt_or_ge (d i) _).elim (fun c => (b _ c).1) fun c => (defect_eq hq le_rfl _).1.trans (by linarith [(tv_grow a c).2])

theorem Pr.defect (h : Pr q f a) : Du q (fun k => quad q k (fun m => f (tx q m 1)) - ∫ s in -1..tx q k 1, f s)
    (drift q * a 2) fun l => if l = 1 then slip q * a 1 else 0 := by
  have ⟨ι, _, d, A, e, p⟩ := h
  --> ι : Type;  w✝ : Fintype ι;  d : ι → ℕ;  A : ι → Mat;  e : ∀ (s : ℝ), f s = ∑ i, ch (d i) s • A i
  --> p : ∀ l < nl, ∑ i, tv q l (d i) * ‖A i‖ ≤ a l
  obtain ⟨a, b⟩ := Ok.slip q hq
  --> h : Pr q f a✝;  p : ∀ l < nl, ∑ i, tv q l (d i) * ‖A i‖ ≤ a✝ l
  --> a : 11 ≤ slip q * tv q 1 (2 * nodes q + 3)
  --> b : ∀ d < 2 * nodes q + 3, |Numerics.defect q (nodes q) d| ≤ slip q * tv q 1 d ∧ ∀ e < 2 * nodes q + 3, |∑ k ∈ range (nodes q), wt q (nodes q) k * tx q k e * Numerics.defect q k d| ≤ slip q * tv q 1 d * tv q 1 e
  --> ⊢ Du q … (drift q * a✝ 2) fun l => if l = 1 then slip q * a✝ 1 else 0
  obtain ⟨a', b'⟩ := Ok.drift q hq
  --> a' : 5 ≤ drift q * tv q 2 (2 * nodes q + 3)
  --> b' : ∀ k < nodes q, ∀ d < 2 * nodes q + 3, |Numerics.defect q k d| ≤ drift q * tv q 2 d
  have s := (tv_grow a le_rfl).1
  --> s : 0 < slip q
  have s' := (tv_grow a' le_rfl).1
  --> s' : 0 < drift q
  have H (d : ℕ) (A : Mat) : Du q (Numerics.defect q · d • A) (drift q * (tv q 2 d * ‖A‖)) fun l => if l = 1 then slip q * (tv q 1 d * ‖A‖) else 0 := by
    have := one_le_tv q 1 d
    --> this : 1 ≤ tv q 1 d
    refine ⟨fun k c => ?_, fun _ _ => by positivity, fun e => ?_⟩
    --> k : ℕ;  c : k < nodes q  ⊢ ‖(fun x => Numerics.defect q x d • A) k‖ ≤ drift q * (tv q 2 d * ‖A‖)
    · rw [norm_smul, ← mul_assoc]; gcongr
      --> ⊢ ‖Numerics.defect q k d‖ ≤ drift q * tv q 2 d
      exact (lt_or_ge d _).elim (b' k c _) fun n => (defect_eq hq c.le _).1.trans (tv_grow a' n).2
    --> e : ℕ  ⊢ ‖moment q e fun x => Numerics.defect q x d • A‖ ≤ ∑ l ∈ range nl, (fun l => …) l * tv q l e
    simp only [moment, quad, smul_smul, ← sum_smul, norm_smul, ite_mul, zero_mul, sum_ite_eq', mem_range, nl_pos, if_true, ← mul_assoc, mul_right_comm _ ‖A‖]
    --> ⊢ ‖∑ i ∈ range (nodes q), wt q (nodes q) i * tx q i e * Numerics.defect q i d‖ * ‖A‖ ≤ slip q * tv q 1 d * tv q 1 e * ‖A‖
    gcongr
    --> ⊢ ‖∑ i ∈ range (nodes q), wt q (nodes q) i * tx q i e * Numerics.defect q i d‖ ≤ slip q * tv q 1 d * tv q 1 e
    by_cases c : d < 2 * nodes q + 3 ∧ e < 2 * nodes q + 3
    --> c : d < 2 * nodes q + 3 ∧ e < 2 * nodes q + 3
    · exact (b _ c.1).2 _ c.2
    --> c : ¬(d < 2 * nodes q + 3 ∧ e < 2 * nodes q + 3)
    simp only [mul_assoc (wt ..)]
    --> ⊢ ‖∑ x ∈ range (nodes q), wt q (nodes q) x * (tx q x e * Numerics.defect q x d)‖ ≤ slip q * tv q 1 d * tv q 1 e
    refine (abs_quad hq (σ := 5) (fun k c => by grw [abs_mul, tx_le, one_mul, (defect_eq hq c.le _).1]) le_rfl).trans ?_
    --> ⊢ 2.01 * 5 ≤ slip q * tv q 1 d * tv q 1 e
    have := one_le_tv q 1 e
    --> this : 1 ≤ tv q 1 e
    obtain c | c : 2 * nodes q + 3 ≤ d ∨ 2 * nodes q + 3 ≤ e := by omega
    all_goals nlinarith [(tv_grow a c).2]
  refine (Du.sum univ fun i => H (d i) (A i)).le (fun k c => by simpa [c.ne] using quad_sub hq e c.le) (by grw [← mul_sum, p 2 Ok.levels]) fun l _ => ?_
  --> l : ℕ;  x✝ : l < nl
  --> ⊢ (∑ i, if l = 1 then slip q * (tv q 1 (d i) * ‖A i‖) else 0) ≤ if l = 1 then slip q * a✝ 1 else 0
  split
  --> h✝ : l = 1  ⊢ ∑ x, slip q * (tv q 1 (d x) * ‖A x‖) ≤ slip q * a✝ 1
  · grw [← mul_sum, p 1 nl_pos.2]
  --> h✝ : ¬l = 1  ⊢ ∑ x, 0 ≤ 0
  · simp

theorem Du.total (k : Du q e σ ε) (h : Pr q f a) :
    ‖quad q (nodes q) (fun m => f (tx q m 1) + e m) - ∫ s in -1..1, f s‖ ≤ ∑ l ∈ range nl, ε l + slip q * a 1 := by
  have (m : ℕ) : tx q m 0 = 1 := by simp [tx]
  simpa [moment, quad, sum_add_distrib, this, ← add_sub_assoc, add_comm] using norm_add_le_of_le (k.2.2 0) (h.total hq)
end
end AP

end

section -- AP.Circuit


/-! The circuit with exact integrals and with quadrature, and changes of basis. -/
namespace AP
open Numerics Finset Matrix Matrix.Norms.L2Operator
set_option maxHeartbeats 200000
noncomputable section

/-- The coefficients of the tensors and the transitions, by cell and degree. -/
abbrev Tens := ℕ → ℕ → ℕ → Mat

def flipM (s : ℕ) (A : Mat) : Mat := if s = 0 then A else Aᵀ
def bil (m : ℕ) (A B : Mat) : Mat := if m = 1 then A else if m = 2 then A * B else (A * B).trace • Eye 1
def move (A : Tens) (t c : ℕ) : Mat := if t = 0 then A 4 c 0 else if t = 1 then (A 4 (nc - c) 0)ᵀ else Eye 1

structure Scheme (S : Type) where
  neg : ℕ → ℕ → S → S
  last : ℕ → S
  ch : ℕ → S → ℕ → ℝ
  coef : ℕ → ℕ → S → ℝ
  int : ℕ → S → (S → Mat) → Mat
  map : ∀ (L : Mat →ₗ[ℝ] Mat) c s F, Function.Injective L → int c s (fun s => L (F s)) = L (int c s F)

def polyNear (p c k : ℕ) : ℝ := if whole p = 0 then ∑ d ∈ range 14, pc p d * powNear c k d else whole p
def nodal : Scheme ℕ := ⟨fun m c => opp m (pts c), pts, fun c => txNear (cl c), polyNear, fun c => quad (cl c), by simp [quad]⟩
def smooth : Scheme ℝ := ⟨fun m _ s => if m = 0 then s else -s, fun _ => 1, fun _ s d => ch d s,
  fun p c s => poly p (hw c * s + mid c) / den, fun _ s F => ∫ x in -1..s, F x, fun L _ s F i => by
    --> ⊢ ∫ (x : ℝ) in -1..s, (fun s => L (F s)) x = L (∫ (x : ℝ) in -1..s, F x)
    have (μ : MeasureTheory.Measure ℝ) : ∫ x, L (F x) ∂μ = L (∫ x, F x ∂μ) := (LinearEquiv.ofInjectiveEndo L i).toContinuousLinearEquiv.integral_comp_comm F
    simp only [intervalIntegral, this, map_sub]⟩

namespace Scheme
variable {S : Type} (Z : Scheme S) (A : Tens) {i c : ℕ}

def ten (t c : ℕ) (s : S) : Mat := ∑ d ∈ range (dg t c), Z.ch c s d • A t c d
def start (i : ℕ) (F : ℕ → S → Mat) : ℕ → Mat
  | 0 => 0
  | c + 1 => move A (tl i) (c + 1) * (start i F c + hw c • Z.int c (Z.last c) (F c)) * (move A (tr i) (c + 1))ᵀ
def ref (X : ℕ → ℕ → S → Mat) (r c : ℕ) (s : S) : Mat := flipM (r % 2) (X (r / 4) (opp (r / 2 % 2) nc c) (Z.neg (r / 2 % 2) c s))
def term (X : ℕ → ℕ → S → Mat) (j c : ℕ) (s : S) : Mat := bil (tm j) (Z.ref X (tA j) c s) (Z.ref X (tB j) c s)
def step (X : ℕ → ℕ → S → Mat) (i c : ℕ) (s : S) : Mat := if op i = 0 then Z.ten A (leaf i) c s else
  if op i = 1 then ∑ j ∈ range (nt i), Z.coef (tp (t0 i + j)) c s • Z.term X (t0 i + j) c s else
  Z.start A i (X (i - 1)) c + hw c • Z.int c s (X (i - 1) c)
def X (i : ℕ) : ℕ → S → Mat := Z.step A (fun j => if j < i then X j else 0) i

theorem X_leaf (o : op i = 0) : Z.X A i = Z.ten A (leaf i) := by rw [X]; ext : 2; /-> x✝ : S  ⊢ Z.step A (fun j => if j < i then Z.X A j else 0) i x✝¹ x✝ = Z.ten A (leaf i) x✝¹ x✝ -/ simp [step, o]

variable [Ok]

theorem X_sum (h : i < nn) (o : op i = 1) : Z.X A i c = fun s => ∑ j ∈ range (nt i), Z.coef (tp (t0 i + j)) c s • Z.term (Z.X A) (t0 i + j) c s := by
  rw [X]; ext : 1; rw [step, if_neg (by omega), if_pos o]
  --> x✝ : S
  --> ⊢ ∑ j ∈ range (nt i), Z.coef (tp (t0 i + j)) c x✝ • Z.term (fun j => if j < i then Z.X A j else 0) (t0 i + j) c x✝ = ∑ j ∈ range (nt i), Z.coef (tp (t0 i + j)) c x✝ • Z.term (Z.X A) (t0 i + j) c x✝
  refine sum_congr rfl fun j k => ?_
  --> j : ℕ;  k : j ∈ range (nt i)
  --> ⊢ Z.coef (tp (t0 i + j)) c x✝ • Z.term (fun j => if j < i then Z.X A j else 0) (t0 i + j) c x✝ = Z.coef (tp (t0 i + j)) c x✝ • Z.term (Z.X A) (t0 i + j) c x✝
  obtain ⟨a, b, -⟩ := (Ok.term i h).resolve_left (by omega) j (mem_range.1 k)
  --> a : tA (t0 i + j) / 4 < i;  b : tB (t0 i + j) / 4 < i
  simp only [term, ref, a, b, if_true]

theorem X_int (h : i < nn) (o : op i = 2) : Z.X A i c = fun s => Z.start A i (Z.X A (i - 1)) c + hw c • Z.int c s (Z.X A (i - 1) c) := by
  rw [X]; ext : 1; /-> x✝ : S  ⊢ Z.step A (fun j => if j < i then Z.X A j else 0) i c x✝ = Z.start A i (Z.X A (i - 1)) c + hw c • Z.int c x✝ (Z.X A (i - 1) c) -/ simp [step, o, ((Ok.node i h).2.2.2.2.resolve_left (by omega)).1]

theorem start_succ (h : i < nn) (o : op i = 2) :
    Z.start A i (Z.X A (i - 1)) (c + 1) = move A (tl i) (c + 1) * Z.X A i c (Z.last c) * (move A (tr i) (c + 1))ᵀ := by
  rw [start, Z.X_int A h o]
end Scheme

def fam (g : ℕ → Matˣ) (t c : ℕ) : Mat := if t < 4 then if t % 2 = 0 then (g (home t c))⁻¹.1 else (g (home t c)).1ᵀ else 1
def conj (g : ℕ → Matˣ) (l r c : ℕ) : Mat →ₗ[ℝ] Mat := LinearMap.mulLeftRight ℝ (fam g l c, (fam g r c)ᵀ)
def rebase (g : ℕ → Matˣ) (A : Tens) : Tens := fun t c d => fam g (sl t) c * A t c d * (fam g (sr t) (c - t / 4))ᵀ

variable {g : ℕ → Matˣ} {i c l r : ℕ} {S : Type} {Z : Scheme S} {A : Tens}

theorem opp_lt {n} (h : c < n) (m) : opp m n c < n := by unfold opp; /-> ⊢ (if m = 0 then c else n - 1 - c) < n -/ split <;> omega
theorem home_mirror (h : c < nc) (m) {t} (k : t < 4) : home (mirror m t) c = home t (opp m nc c) ∧ mirror m t < 4 ∧ mirror m t % 2 = t % 2 := by
  unfold home mirror opp; /-> ⊢ ((if (if m = 0 ∨ 3 < t then t else (t + 2) % 4) % 3 = 0 then c else nc - 1 - c) = if t % 3 = 0 then if m = 0 then c else nc - 1 - c else nc - 1 - if m = 0 then c else nc - 1 - c) ∧ (if m = 0 ∨ 3 < t then t else (t + 2) % 4) < 4 ∧ (if m = 0 ∨ 3 < t then t else (t + 2) % 4) % 2 = t % 2 -/ grind
theorem fam_mirror (h : c < nc) (m t) : fam g (mirror m t) c = fam g t (opp m nc c) ∧ dim (mirror m t) c = dim t (opp m nc c) := by
  by_cases k : t < 4
  --> k : t < 4
  · simp [fam, dim, k, home_mirror h m k]
  --> k : ¬t < 4
  · simp [fam, dim, k, mirror, (by omega : 3 < t)]

theorem fam_dual (h : l + r = 3 ∨ 4 ≤ l ∧ 4 ≤ r) (B : Mat) : (fam g l c)ᵀ * (fam g r c * B) = B := by
  rcases h with h | h
  --> h : l + r = 3
  · obtain rfl : r = 3 - l := by omega
    --> ⊢ (fam g l c)ᵀ * (fam g (3 - l) c * B) = B
    have : l < 4 := by omega
    interval_cases l <;> simp [fam, home, opp, ← mul_assoc, ← transpose_mul, -coe_units_inv]
  --> h : 4 ≤ l ∧ 4 ≤ r
  · simp [fam, h.1.not_gt, h.2.not_gt]

theorem conj_inj : Function.Injective (conj g l r c) := fun A B e => by
  --> ⊢ A = B
  have (l : ℕ) : IsUnit (fam g l c) := .of_mul_eq_one_right _ (by simpa using fam_dual (g := g) (c := c) (l := if l < 4 then 3 - l else 4) (r := l) (by grind) 1)
  exact (this l).mul_left_cancel (((isUnit_transpose _).2 (this r)).mul_right_cancel e)

theorem ten_rebase {t} (h : t < 4) (s) : Z.ten (rebase g A) t c s = conj g (sl t) (sr t) c (Z.ten A t c s) := by
  simp only [Scheme.ten, map_sum, map_smul, rebase, Nat.div_eq_of_lt h]; /-> ⊢ ∑ x ∈ range (dg t c), Z.ch c s x • (fam g (sl t) c * A t c x * (fam g (sr t) (c - 0))ᵀ) = ∑ x ∈ range (dg t c), Z.ch c s x • (conj g (sl t) (sr t) c) (A t c x) -/ rfl

theorem move_rebase (h : c + 1 < nc) (k : l < 2 ∨ l = 4) : move (rebase g A) l (c + 1) * fam g l c = fam g l (c + 1) * move A l (c + 1) := by
  have d (l r c h) := fam_dual (g := g) (c := c) (l := l) (r := r) (.inl h) 1
  --> d : ∀ (l r c : ℕ), l + r = 3 → (fam g l c)ᵀ * (fam g r c * 1) = 1
  simp only [mul_one] at d
  --> d : ∀ (l r c : ℕ), l + r = 3 → (fam g l c)ᵀ * fam g r c = 1
  obtain rfl | rfl | rfl : l = 0 ∨ l = 1 ∨ l = 4 := by omega
  --> ⊢ move (rebase g A) 0 (c + 1) * fam g 0 c = fam g 0 (c + 1) * move A 0 (c + 1)
  · simp [move, rebase, sl, sr, mul_assoc, d]
  --> ⊢ move (rebase g A) 1 (c + 1) * fam g 1 c = fam g 1 (c + 1) * move A 1 (c + 1)
  · have (c : ℕ) : fam g 1 c = fam g 3 (nc - 1 - c) := rfl
    simp [move, rebase, sl, sr, mul_assoc, this, Nat.sub_sub, add_comm, d]
  --> ⊢ move (rebase g A) 4 (c + 1) * fam g 4 c = fam g 4 (c + 1) * move A 4 (c + 1)
  · simp [move, fam]

theorem X_rebase [Ok] (h : i < nn) (hc : c < nc) : Z.X (rebase g A) i c = fun s => conj g (tl i) (tr i) c (Z.X A i c s) := by
  induction i using Nat.strong_induction_on generalizing c with | _ i ih
  --> ih : ∀ m < i, ∀ {c : ℕ}, m < nn → c < nc → Z.X (rebase g A) m c = fun s => (conj g (tl m) (tr m) c) (Z.X A m c s)
  obtain ⟨o, -, t, a, b⟩ := Ok.node i h
  --> o : op i < 3;  t : tl i < 4 ∧ tr i < 4 ∨ tl i = 4 ∧ tr i = 4
  --> a : op i ≠ 0 ∨ leaf i < 4 ∧ tl i = sl (leaf i) ∧ tr i = sr (leaf i)
  --> b : op i ≠ 2 ∨ 0 < i ∧ job (i - 1) = job i ∧ tl (i - 1) = tl i ∧ tr (i - 1) = tr i ∧ tl i % 4 < 2 ∧ tr i % 4 < 2
  obtain o | o | o : op i = 0 ∨ op i = 1 ∨ op i = 2 := by omega
  · obtain ⟨a, b⟩ := a.resolve_left (by omega)
    --> a : leaf i < 4;  b : tl i = sl (leaf i) ∧ tr i = sr (leaf i)
    ext : 1; /-> x✝ : S  ⊢ Z.X (rebase g A) i c x✝ = (conj g (tl i) (tr i) c) (Z.X A i c x✝) -/ simp only [Z.X_leaf _ o, ten_rebase a, b]
  · ext s : 1
    --> s : S  ⊢ Z.X (rebase g A) i c s = (conj g (tl i) (tr i) c) (Z.X A i c s)
    simp only [Z.X_sum _ h o, map_sum, map_smul]
    --> ⊢ ∑ j ∈ range (nt i), Z.coef (tp (t0 i + j)) c s • Z.term (Z.X (rebase g A)) (t0 i + j) c s = ∑ x ∈ range (nt i), Z.coef (tp (t0 i + x)) c s • (conj g (tl i) (tr i) c) (Z.term (Z.X A) (t0 i + x) c s)
    refine sum_congr rfl fun j k => congrArg _ ?_
    --> j : ℕ;  k : j ∈ range (nt i)
    --> ⊢ Z.term (Z.X (rebase g A)) (t0 i + j) c s = (conj g (tl i) (tr i) c) (Z.term (Z.X A) (t0 i + j) c s)
    have (r) (k : r / 4 < i) : Z.ref (Z.X (rebase g A)) r c s = conj g (ty r 0) (ty r 1) c (Z.ref (Z.X A) r c s) := by
      rcases Nat.mod_two_eq_zero_or_one r with e | e <;> simp [Scheme.ref, flipM, e, ih _ k (k.trans h) (opp_lt hc _), conj, ty, fam_mirror hc, mul_assoc]
    clear a b t ih
    obtain ⟨a, b, -, -, -, k⟩ := (Ok.term i h).resolve_left (by omega) j (mem_range.1 k)
    --> a : tA (t0 i + j) / 4 < i;  b : tB (t0 i + j) / 4 < i
    simp only [Scheme.term, this _ a, this _ b]
    --> ⊢ bil (tm (t0 i + j)) ((conj g (ty (tA (t0 i + j)) 0) (ty (tA (t0 i + j)) 1) c) (Z.ref (Z.X A) (tA (t0 i + j)) c s)) ((conj g (ty (tB (t0 i + j)) 0) (ty (tB (t0 i + j)) 1) c) (Z.ref (Z.X A) (tB (t0 i + j)) c s)) = (conj g (tl i) (tr i) c) (bil (tm (t0 i + j)) (Z.ref (Z.X A) (tA (t0 i + j)) c s) (Z.ref (Z.X A) (tB (t0 i + j)) c s))
    rcases k with k | k | ⟨m, t, k⟩
    --> k : tm (t0 i + j) = 1 ∧ ty (tA (t0 i + j)) 0 = tl i ∧ ty (tA (t0 i + j)) 1 = tr i
    · simp [bil, k]
    --> k : tm (t0 i + j) = 2 ∧ tl i < 4 ∧ ty (tA (t0 i + j)) 0 = tl i ∧ ty (tB (t0 i + j)) 1 = tr i ∧ ty (tA (t0 i + j)) 1 + ty (tB (t0 i + j)) 0 = 3
    · simp [bil, k, conj, mul_assoc, fam_dual]
    --> m : tm (t0 i + j) = 3;  t : tl i = 4
    --> k : ty (tA (t0 i + j)) 1 + ty (tB (t0 i + j)) 0 = 3 ∧ ty (tB (t0 i + j)) 1 + ty (tA (t0 i + j)) 0 = 3 ∨ ty (tA (t0 i + j)) 0 = 4 ∧ ty (tA (t0 i + j)) 1 = 4 ∧ ty (tB (t0 i + j)) 0 = 4 ∧ ty (tB (t0 i + j)) 1 = 4
    have t' : tr i = 4 := by have := (Ok.node i h).2.2.1; /-> this : tl i < 4 ∧ tr i < 4 ∨ tl i = 4 ∧ tr i = 4 -/ omega
    have f : fam g 4 c = 1 := rfl
    simp [bil, m, t, t', conj, mul_assoc, f]
    --> ⊢ trace (fam g (ty (tA (t0 i + j)) 0) c * (Z.ref (Z.X A) (tA (t0 i + j)) c s * ((fam g (ty (tA (t0 i + j)) 1) c)ᵀ * (fam g (ty (tB (t0 i + j)) 0) c * (Z.ref (Z.X A) (tB (t0 i + j)) c s * (fam g (ty (tB (t0 i + j)) 1) c)ᵀ))))) • Eye 1 = (Z.ref (Z.X A) (tA (t0 i + j)) c s * Z.ref (Z.X A) (tB (t0 i + j)) c s).trace • Eye 1
    rw [fam_dual (by omega), ← mul_assoc, ← mul_assoc, trace_mul_comm, mul_assoc, fam_dual (by omega)]
  · obtain ⟨p, -, e, e', l, r⟩ := b.resolve_left (by omega)
    --> p : 0 < i;  e : tl (i - 1) = tl i;  e' : tr (i - 1) = tr i;  l : tl i % 4 < 2;  r : tr i % 4 < 2
    have H (c) (k : c < nc) (s) : Z.int c s (Z.X (rebase g A) (i - 1) c) = conj g (tl i) (tr i) c (Z.int c s (Z.X A (i - 1) c)) := by
      rw [ih _ (by omega) (by omega) k, Z.map _ _ _ _ conj_inj, e, e']
    suffices Z.start (rebase g A) i (Z.X (rebase g A) (i - 1)) c = conj g (tl i) (tr i) c (Z.start A i (Z.X A (i - 1)) c) by
      --> this : Z.start (rebase g A) i (Z.X (rebase g A) (i - 1)) c = (conj g (tl i) (tr i) c) (Z.start A i (Z.X A (i - 1)) c)
      simp only [Z.X_int _ h o, this, H c hc, map_add, map_smul]
    induction c with
    --> hc : 0 < nc
    --> ⊢ Z.start (rebase g A) i (Z.X (rebase g A) (i - 1)) 0 = (conj g (tl i) (tr i) 0) (Z.start A i (Z.X A (i - 1)) 0)
    | zero => simp [Scheme.start]
    | succ c ih =>
      --> ih : c < nc → Z.start (rebase g A) i (Z.X (rebase g A) (i - 1)) c = (conj g (tl i) (tr i) c) (Z.start A i (Z.X A (i - 1)) c)
      --> hc : c + 1 < nc
      --> ⊢ Z.start (rebase g A) i (Z.X (rebase g A) (i - 1)) (c + 1) = (conj g (tl i) (tr i) (c + 1)) (Z.start A i (Z.X A (i - 1)) (c + 1))
      rw [Scheme.start, Scheme.start, ih (by omega), H c (by omega), ← map_smul, ← map_add]
      --> ⊢ move (rebase g A) (tl i) (c + 1) * (conj g (tl i) (tr i) c) (Z.start A i (Z.X A (i - 1)) c + hw c • Z.int c (Z.last c) (Z.X A (i - 1) c)) * (move (rebase g A) (tr i) (c + 1))ᵀ = (conj g (tl i) (tr i) (c + 1)) (move A (tl i) (c + 1) * (Z.start A i (Z.X A (i - 1)) c + hw c • Z.int c (Z.last c) (Z.X A (i - 1) c)) * (move A (tr i) (c + 1))ᵀ)
      simp only [conj, LinearMap.mulLeftRight_apply, ← mul_assoc]
      --> ⊢ move (rebase g A) (tl i) (c + 1) * fam g (tl i) c * … * (fam g (tr i) c)ᵀ * (move (rebase g A) (tr i) (c + 1))ᵀ = fam g (tl i) (c + 1) * move A (tl i) (c + 1) * … * (move A (tr i) (c + 1))ᵀ * (fam g (tr i) (c + 1))ᵀ
      rw [move_rebase hc (by omega), mul_assoc, ← transpose_mul, move_rebase hc (by omega), transpose_mul, ← mul_assoc]

end
end AP

end

section -- AP.Analysis


/-! The error of the quadrature. -/
namespace AP
open Numerics Finset Matrix Matrix.Norms.L2Operator
set_option maxHeartbeats 200000
noncomputable section

def Err (q : ℕ) (f : ℝ → Mat) (y : ℕ → Mat) (b : ℕ → ℕ → ℝ) : Prop := Pr q f (b 0) ∧ Du q (fun k => y k - f (tx q k 1)) (b 2 0) (b 1)
def times (a b : ℕ → ℕ → ℝ) (s l : ℕ) : ℝ :=
  if s = 0 then a 0 l * b 0 l else a 0 l * b s l + a s l * b 0 l + if l = 0 then 2.01 * (a 2 0 * b 2 0) else 0
def bnd (i : ℕ) : ℕ → ℕ → ℕ → ℝ := excess.bound (job i) (i - first (job i))

variable {q c i : ℕ} {f g : ℝ → Mat} {y z : ℕ → Mat} {a b : ℕ → ℕ → ℝ}

theorem bil_mul : Bil (LinearMap.mul ℝ Mat) 1 := ⟨zero_le_one, by simpa using norm_mul_le⟩
theorem ulp_pos : 0 < ulp := by unfold ulp; /-> ⊢ 0 < 1 / 2 ^ prec -/ positivity

theorem Err.neg (h : Err q f y a) (m) : Err q (fun s => f (if m = 0 then s else -s)) (fun k => y (opp m (nodes q) k)) a := by
  unfold opp; split
  --> h✝ : m = 0  ⊢ Err q (fun s => f s) (fun k => y k) a
  exacts [h, ⟨h.1.neg, h.2.neg.le (fun k c => by rw [tx_opp c]) le_rfl fun _ _ => le_rfl⟩]

theorem Err.flip (h : Err q f y a) (m) : Err q (fun s => flipM m (f s)) (fun k => flipM m (y k)) a := by
  unfold flipM; split; /-> h✝ : m = 0  ⊢ Err q (fun s => f s) (fun k => y k) a -/ exact h
  --> h✝ : ¬m = 0  ⊢ Err q (fun s => (f s)ᵀ) (fun k => (y k)ᵀ) a
  simpa [Err] using And.intro (h.1.map (transposeLinearEquiv _ _ ℝ ℝ).1 zero_le_one (by simp)) (h.2.map (transposeLinearEquiv _ _ ℝ ℝ).1 zero_le_one (by simp))

theorem Err.sum {n} {f : ℕ → ℝ → Mat} {y : ℕ → ℕ → Mat} {a : ℕ → ℕ → ℕ → ℝ} (h : ∀ j < n, Err q (f j) (y j) (a j)) :
    Err q (fun s => ∑ j ∈ range n, f j s) (fun k => ∑ j ∈ range n, y j k) fun s l => ∑ j ∈ range n, a j s l := by
  refine ⟨.sum _ fun j k => (h j (mem_range.1 k)).1, ?_⟩
  --> ⊢ Du q (fun k => (fun k => ∑ j ∈ range n, y j k) k - (fun s => ∑ j ∈ range n, f j s) (tx q k 1)) ((fun s l => ∑ j ∈ range n, a j s l) 2 0) ((fun s l => ∑ j ∈ range n, a j s l) 1)
  simpa [Finset.sum_range] using Du.sum univ fun j : Fin n => (h j j.2).2

theorem Pr.poly (p c) : Pr (cl c) (smooth.coef p c · • 1) (pmaj p c) := by
  have (d : ℕ) : Pr (cl c) (· ^ d • 1) (reach (cl c) · d) := by
    induction d with
    --> ⊢ Pr (cl c) (fun x => x ^ 0 • 1) fun x => reach (cl c) x 0
    | zero => simpa [reach] using mono 0 1
    --> ih : Pr (cl c) (fun x => x ^ d • 1) fun x => reach (cl c) x d
    --> ⊢ Pr (cl c) (fun x => x ^ (d + 1) • 1) fun x => reach (cl c) x (d + 1)
    | succ d ih => simpa [reach, pow_succ, smul_smul, mul_comm] using ih.mul bil_mul (mono 1 1)
  refine (sum (range 14) fun d _ => (this d).smul (taylor p c d)).le (fun s => ?_) fun _ _ => le_rfl
  --> s : ℝ  ⊢ smooth.coef p c s • 1 = ∑ i ∈ range 14, taylor p c i • s ^ i • 1
  simp only [smul_smul, ← sum_smul, smooth, taylor, Numerics.poly, div_mul_eq_mul_div, ← sum_div, sum_mul]
  --> ⊢ ((∑ k ∈ range 14, pc p k * (hw c * s + mid c) ^ k) / den) • 1 = ((∑ i ∈ range 14, ∑ i_1 ∈ range 14, pc p i_1 * shift c i_1 i * s ^ i) / den) • 1
  rw [sum_comm]
  --> ⊢ … = ((∑ y ∈ range 14, ∑ x ∈ range 14, pc p y * shift c y x * s ^ x) / den) • 1
  refine congrArg (fun x : ℝ => (x / den) • (1 : Mat)) (sum_congr rfl fun k h => ?_)
  --> k : ℕ;  h : k ∈ range 14
  --> ⊢ pc p k * (hw c * s + mid c) ^ k = ∑ x ∈ range 14, pc p k * shift c k x * s ^ x
  rw [add_pow, sum_subset (range_subset_range.2 (mem_range.1 h)) fun d _ n => by simp [Nat.choose_eq_zero_of_lt (n := k) (k := d) (by simpa using n)], mul_sum]
  --> ⊢ ∑ i ∈ range 14, pc p k * ((hw c * s) ^ i * mid c ^ (k - i) * ↑(k.choose i)) = …
  exact sum_congr rfl fun d _ => by rw [shift]; /-> d : ℕ;  x✝ : d ∈ range 14  ⊢ pc p k * ((hw c * s) ^ d * mid c ^ (k - d) * ↑(k.choose d)) = pc p k * (hw c ^ d * mid c ^ (k - d) * ↑(k.choose d)) * s ^ d -/ ring

variable [Ok]

theorem hw_pos (h : c < nc) : 0 < hw c := half_pos (sub_pos.2 (Ok.cells c h).1)
theorem cl_lt (h : c < nc) : cl c < nrule := (Ok.cells c h).2.2.2.2.1
theorem cl_opp (h : c < nc) (m) : cl (opp m nc c) = cl c := by unfold opp; split; rfl; /-> h✝ : ¬m = 0  ⊢ cl (nc - 1 - c) = cl c -/ exact (Ok.cells c h).2.2.2.1

theorem Pr.norm {a s} (k : |s| ≤ 1) : Pr q f a → ‖f s‖ ≤ a 0
  | ⟨_, _, _, _, e, p⟩ => e s ▸ (norm_sum_le_of_le _ fun i _ => by grw [norm_smul, Real.norm_eq_abs, ch_le _ k, ← one_le_tv]).trans (p 0 nl_pos.1)

theorem polyNear_le {p k} (h : p < npc) (hc : c < nc) (hk : k < pts c) : |polyNear p c k - smooth.coef p c (tx (cl c) k 1)| ≤ perr p := by
  simp only [polyNear, smooth, poly, perr]
  --> ⊢ |(if whole p = 0 then ∑ d ∈ range 14, pc p d * powNear c k d else ↑(whole p)) - (∑ k_1 ∈ range 14, pc p k_1 * (hw c * tx (cl c) k 1 + mid c) ^ k_1) / den| ≤ (∑ d ∈ range 14, |pc p d|) * ulp
  split
  --> h✝ : whole p = 0  ⊢ |… - …| ≤ (∑ d ∈ range 14, |pc p d|) * ulp
  · rw [sum_div, ← sum_sub_distrib, sum_mul]
    --> ⊢ |∑ x ∈ range 14, (pc p x * powNear c k x - pc p x * (hw c * tx (cl c) k 1 + mid c) ^ x / den)| ≤ ∑ i ∈ range 14, |pc p i| * ulp
    exact (abs_sum_le_sum_abs ..).trans (sum_le_sum fun d l => by grw [mul_div_assoc, ← mul_sub, abs_mul, Ok.powNear c hc k hk d (mem_range.1 l)])
  --> h✝ : ¬whole p = 0  ⊢ |↑(whole p) - …| ≤ (∑ d ∈ range 14, |pc p d|) * ulp
  · rw [sum_congr rfl fun d l => by rw [(Ok.whole p h).resolve_left ‹_› d (mem_range.1 l)]]
    --> ⊢ |↑(whole p) - (∑ d ∈ range 14, (if d = 0 then ↑(whole p) * den else 0) * (hw c * tx (cl c) k 1 + mid c) ^ d) / den| ≤ (∑ d ∈ range 14, |pc p d|) * ulp
    have := ulp_pos
    --> this : 0 < ulp
    simp [den]; /-> ⊢ 0 ≤ (∑ d ∈ range 14, |pc p d|) * ulp -/ positivity

theorem Err.near (hq : q < nrule) (h : Err q f y a) {η} (n : ∀ k < nodes q, ‖z k - y k‖ ≤ η)
    (e : ∀ s l, s = 0 ∨ s = 1 ∨ s = 2 ∧ l = 0 → b s l = a s l + if l = 0 ∧ s % 3 ≠ 0 then (if s = 1 then 2.01 else 1) * η else 0) : Err q f z b :=
  ⟨h.1.le (fun _ => rfl) (by simp [e]), (h.2.add (.of_sup hq n)).le (by simp) (by simp [e]) (by simp [e])⟩

theorem Err.mul (hq : q < nrule) {β C} (B : Bil β C) (h : Err q f y a) (k : Err q g z b) :
    Err q (fun s => β (f s) (g s)) (fun k => β (y k) (z k)) fun s l => C * times a b s l := by
  have p := h.2.nonneg hq; have p' := k.2.nonneg hq; have := B.1
  --> p : 0 ≤ a 2 0;  p' : 0 ≤ b 2 0;  this : 0 ≤ C
  refine ⟨h.1.mul B k.1, (((k.2.mul B h.1).add (h.2.mul (β := β.flip) ⟨B.1, fun A A' => mul_comm ‖A‖ _ ▸ B.2 A' A⟩ k.1)).add
    (.of_sup (σ := C * (a 2 0 * b 2 0)) hq fun m c => (B.2 (y m - f (tx q m 1)) (z m - g (tx q m 1))).trans (by grw [h.2.1 m c, k.2.1 m c]))).le
    (fun _ _ => by simp; abel) ?_ fun l _ => ?_⟩
  --> ⊢ C * (a 0 0 * max (b 2 0) 0) + C * (b 0 0 * max (a 2 0) 0) + C * (a 2 0 * b 2 0) ≤ (fun s l => C * times a b s l) 2 0
  · simp [times, p, p']; /-> ⊢ C * (a 0 0 * b 2 0) + C * (b 0 0 * a 2 0) + C * (a 2 0 * b 2 0) ≤ C * (a 0 0 * b 2 0 + a 2 0 * b 0 0 + 2.01 * (a 2 0 * b 2 0)) -/ nlinarith [mul_nonneg p p']
  --> l : ℕ;  x✝ : l < nl
  --> ⊢ (C * (a 0 l * b 1 l) + C * (b 0 l * a 1 l) + if l = 0 then 2.01 * (C * (a 2 0 * b 2 0)) else 0) ≤ (fun s l => C * times a b s l) 1 l
  · simp [times]; /-> ⊢ … ≤ C * (a 0 l * b 1 l + a 1 l * b 0 l + if l = 0 then 2.01 * (a 2 0 * b 2 0) else 0) -/ split <;> linarith

theorem Err.bil (hq : q < nrule) (h : Err q f y a) (k : Err q g z b) (m) : Err q (fun s => bil m (f s) (g s)) (fun k => bil m (y k) (z k))
    fun s l => if m = 1 then a s l else (if m = 2 then 1 else 128 : ℕ) * times a b s l := by
  unfold AP.bil; split; /-> h✝ : m = 1  ⊢ Err q (fun s => f s) (fun k => y k) fun s l => a s l -/ exact h
  --> h✝ : ¬m = 1
  --> ⊢ Err q (fun s => if m = 2 then f s * g s else (f s * g s).trace • Eye 1) (fun k => if m = 2 then y k * z k else (y k * z k).trace • Eye 1) fun s l => …
  split <;> push_cast
  --> h✝ : m = 2  ⊢ Err q (fun s => f s * g s) (fun k => y k * z k) fun s l => 1 * times a b s l
  · exact h.mul hq bil_mul k
  --> h✝ : ¬m = 2
  --> ⊢ Err q (fun s => (f s * g s).trace • Eye 1) (fun k => (y k * z k).trace • Eye 1) fun s l => 128 * times a b s l
  refine h.mul hq (β := (LinearMap.mul ℝ Mat).compr₂ ((traceLinearMap _ ℝ ℝ).smulRight (Eye 1))) ⟨by simp, fun A B => ?_⟩ k
  --> A B : Mat
  --> ⊢ ‖(((LinearMap.mul ℝ Mat).compr₂ ((traceLinearMap (Fin 128) ℝ ℝ).smulRight (Eye 1))) A) B‖ ≤ 128 * (‖A‖ * ‖B‖)
  change ‖(A * B).trace • Eye 1‖ ≤ _
  --> ⊢ ‖(A * B).trace • Eye 1‖ ≤ 128 * (‖A‖ * ‖B‖)
  grw [norm_smul, norm_Eye, Real.norm_eq_abs, trace_le, norm_mul_le, mul_one]

theorem Err.poly (hc : c < nc) (h : Err (cl c) f y a) (p) :
    Err (cl c) (fun s => smooth.coef p c s • f s) (fun k => smooth.coef p c (tx (cl c) k 1) • y k) fun s l => pmaj p c l * a s l := by
  simpa [Err, h.2.nonneg (cl_lt hc), smul_sub] using And.intro ((Pr.poly p c).mul bil_mul h.1) (h.2.mul bil_mul (.poly p c))

theorem Err.int (hq : q < nrule) (h : Err q f y a) {B : Mat} {ν w : ℝ} (n : ‖B‖ ≤ ν) (p : 0 ≤ w) :
    Err q (fun s => B + w • ∫ x in -1..s, f x) (fun k => B + w • quad q k y) fun s l =>
      if s = 0 then ν + w * ∑ m ∈ range nl, mix q l m * a 0 m else
      if s = 1 then w * (∑ m ∈ range nl, mix q m l * a 1 m + if l = 1 then spill q * a 2 0 + slip q * a 0 1 else 0) else
      w * (2.01 * a 2 0 + drift q * a 0 2) :=
  ⟨((Pr.mono 0 B).add ((h.1.int hq).smul w)).le (by simp) (by simp [abs_of_nonneg p, n]),
    (((h.2.int hq).add (h.1.defect hq)).map (LinearMap.lsmul ℝ Mat w) p (by simp [norm_smul, abs_of_nonneg p])).le
      (by simp [quad, smul_sub]) le_rfl (by simp [add_assoc, ite_add_ite])⟩

structure Close (A B : Tens) : Prop where
  norm : ∀ c < nc, ∀ t < 5, ∀ d < dg t c, ‖B t c d‖ ≤ |size t c d|
  eq : ∀ t < 4, A t = B t
  hop : ∀ c < nc, ‖A 4 c 0‖ ≤ 1 ∧ ‖B 4 c 0 - A 4 c 0‖ ≤ ulp

variable {A B : Tens}

theorem Close.move (H : Close A B) (h : c + 1 < nc) (t) :
    ‖move B t (c + 1)‖ ≤ 1 ∧ ‖move A t (c + 1)‖ ≤ 1 ∧ ‖move B t (c + 1) - move A t (c + 1)‖ ≤ ulp := by
  have (c) (h : c < nc) := And.intro ((H.norm c h 4 (by omega) 0 (Ok.hop c h).1).trans (Ok.hop c h).2.le) (H.hop c h)
  --> this : ∀ c < nc, ‖B 4 c 0‖ ≤ 1 ∧ ‖A 4 c 0‖ ≤ 1 ∧ ‖B 4 c 0 - A 4 c 0‖ ≤ ulp
  unfold AP.move; split_ifs
  --> h✝ : t = 0  ⊢ ‖B 4 (c + 1) 0‖ ≤ 1 ∧ ‖A 4 (c + 1) 0‖ ≤ 1 ∧ ‖B 4 (c + 1) 0 - A 4 (c + 1) 0‖ ≤ ulp
  · exact this _ h
  --> h✝¹ : ¬t = 0;  h✝ : t = 1
  --> ⊢ ‖(B 4 (nc - (c + 1)) 0)ᵀ‖ ≤ 1 ∧ ‖(A 4 (nc - (c + 1)) 0)ᵀ‖ ≤ 1 ∧ ‖(B 4 (nc - (c + 1)) 0)ᵀ - (A 4 (nc - (c + 1)) 0)ᵀ‖ ≤ ulp
  · simpa only [← transpose_sub, norm_tr] using this (nc - (c + 1)) (by omega)
  --> h✝¹ : ¬t = 0;  h✝ : ¬t = 1  ⊢ ‖Eye 1‖ ≤ 1 ∧ ‖Eye 1‖ ≤ 1 ∧ ‖Eye 1 - Eye 1‖ ≤ ulp
  · simp [norm_Eye, ulp_pos.le]

theorem Close.int (H : Close A B) (h : i < nn) (o : op i = 2) (ih : ∀ c < nc, Err (cl c) (smooth.X A (i - 1) c) (nodal.X B (i - 1) c) (bnd (i - 1) c))
    (hc : c < nc) : Err (cl c) (smooth.X A i c) (nodal.X B i c) (bnd i c) ∧
      ‖smooth.X A i c 1‖ ≤ bnd i c 3 0 ∧ ‖nodal.X B i c (pts c) - smooth.X A i c 1‖ ≤ bnd i c 3 1 := by
  induction c using Nat.strong_induction_on with | _ c IH
  --> IH : ∀ m < c, m < nc → Err (cl m) (smooth.X A i m) (nodal.X B i m) (bnd i m) ∧ ‖smooth.X A i m 1‖ ≤ bnd i m 3 0 ∧ ‖nodal.X B i m (pts m) - smooth.X A i m 1‖ ≤ bnd i m 3 1
  have ⟨n, e⟩ : ‖smooth.start A i (smooth.X A (i - 1)) c‖ ≤ (if c = 0 then 0 else bnd i (c - 1) 3 0) ∧
      ‖nodal.start B i (nodal.X B (i - 1)) c - smooth.start A i (smooth.X A (i - 1)) c‖ ≤
        (if c = 0 then 0 else bnd i (c - 1) 3 1) + 2 * ulp * if c = 0 then 0 else bnd i (c - 1) 3 0 := by
    rcases c with _ | c
    --> IH : ∀ m < 0, m < nc → Err (cl m) (smooth.X A i m) (nodal.X B i m) (bnd i m) ∧ ‖smooth.X A i m 1‖ ≤ bnd i m 3 0 ∧ ‖nodal.X B i m (pts m) - smooth.X A i m 1‖ ≤ bnd i m 3 1
    --> hc : 0 < nc
    --> ⊢ (‖smooth.start A i (smooth.X A (i - 1)) 0‖ ≤ if 0 = 0 then 0 else bnd i (0 - 1) 3 0) ∧ ‖nodal.start B i (nodal.X B (i - 1)) 0 - smooth.start A i (smooth.X A (i - 1)) 0‖ ≤ (if 0 = 0 then 0 else bnd i (0 - 1) 3 1) + 2 * ulp * if 0 = 0 then 0 else bnd i (0 - 1) 3 0
    · simp [Scheme.start]
    --> IH : ∀ m < c + 1, …;  hc : c + 1 < nc
    --> ⊢ (‖smooth.start A i (smooth.X A (i - 1)) (c + 1)‖ ≤ if c + 1 = 0 then 0 else bnd i (c + 1 - 1) 3 0) ∧ ‖nodal.start B i (nodal.X B (i - 1)) (c + 1) - smooth.start A i (smooth.X A (i - 1)) (c + 1)‖ ≤ (if c + 1 = 0 then 0 else bnd i (c + 1 - 1) 3 1) + 2 * ulp * if c + 1 = 0 then 0 else bnd i (c + 1 - 1) 3 0
    obtain ⟨-, a, b⟩ := IH c (by omega) (by omega)
    --> a : ‖smooth.X A i c 1‖ ≤ bnd i c 3 0;  b : ‖nodal.X B i c (pts c) - smooth.X A i c 1‖ ≤ bnd i c 3 1
    obtain ⟨l1, l2, l3⟩ := H.move hc (tl i)
    --> l1 : ‖AP.move B (tl i) (c + 1)‖ ≤ 1;  l2 : ‖AP.move A (tl i) (c + 1)‖ ≤ 1
    --> l3 : ‖AP.move B (tl i) (c + 1) - AP.move A (tl i) (c + 1)‖ ≤ ulp
    obtain ⟨r1, r2, r3⟩ := H.move hc (tr i)
    --> r1 : ‖AP.move B (tr i) (c + 1)‖ ≤ 1;  r2 : ‖AP.move A (tr i) (c + 1)‖ ≤ 1
    --> r3 : ‖AP.move B (tr i) (c + 1) - AP.move A (tr i) (c + 1)‖ ≤ ulp
    have (U V X Y U' V' : Mat) : V * Y * V'ᵀ - U * X * U'ᵀ = V * (Y - X) * V'ᵀ + (V - U) * X * V'ᵀ + U * X * (V' - U')ᵀ := by
      rw [transpose_sub]; /-> ⊢ V * Y * V'ᵀ - U * X * U'ᵀ = V * (Y - X) * V'ᵀ + (V - U) * X * V'ᵀ + U * X * (V'ᵀ - U'ᵀ) -/ noncomm_ring
    simp only [Scheme.start_succ _ _ h o, this, Nat.add_one_ne_zero, if_false, Nat.add_sub_cancel]
    have := ulp_pos
    --> this : 0 < ulp  ⊢ (long)
    grw [norm_add₃_le, norm_mul₃_le, norm_mul₃_le, norm_mul₃_le, norm_mul₃_le, norm_tr, norm_tr, norm_tr, l1, l2, l3, r1, r2, r3, ← a, ← b]
    --> ⊢ 1 * ‖smooth.X A i c (smooth.last c)‖ * 1 ≤ ‖smooth.X A i c 1‖ ∧ 1 * ‖nodal.X B i c (nodal.last c) - smooth.X A i c (smooth.last c)‖ * 1 + ulp * ‖smooth.X A i c (smooth.last c)‖ * 1 + 1 * ‖smooth.X A i c (smooth.last c)‖ * ulp ≤ ‖nodal.X B i c (pts c) - smooth.X A i c 1‖ + 2 * ulp * ‖smooth.X A i c 1‖
    simp only [smooth, nodal]; constructor <;> linarith
  obtain ⟨p, j, -⟩ := (Ok.node i h).2.2.2.2.resolve_left (by omega)
  --> p : 0 < i;  j : job (i - 1) = job i
  have lt : i - 1 - first (job i) < i - first (job i) := by have := j ▸ (Ok.node (i - 1) (by omega)).2.1; /-> this : first (job i) ≤ i - 1 -/ omega
  have U (s l) := excess.bound.eq_1 (job i) (i - first (job i)) c s l
  simp only [Nat.add_sub_cancel' (Ok.node i h).2.1, o, Nat.mul_div_right _ four_pos, lt, (by omega : 4 * (i - 1) / 2 % 2 = 0), opp, if_true,
    ← bnd.eq_1, ← j ▸ bnd.eq_1 (i - 1)] at U
  have I := ih c hc
  --> I : Err (cl c) (smooth.X A (i - 1) c) (nodal.X B (i - 1) c) (bnd (i - 1) c)
  clear IH ih
  have : Err (cl c) (smooth.X A i c) (nodal.X B i c) (bnd i c) := by
    simp only [Scheme.X_int _ _ h o]
    --> ⊢ Err (cl c) (fun s => smooth.start A i (smooth.X A (i - 1)) c + hw c • smooth.int c s (smooth.X A (i - 1) c)) (fun s => nodal.start B i (nodal.X B (i - 1)) c + hw c • nodal.int c s (nodal.X B (i - 1) c)) (bnd i c)
    refine (I.int (cl_lt hc) n (hw_pos hc).le).near (cl_lt hc) (fun k _ => le_trans (le_of_eq (congrArg _ (add_sub_add_right_eq_sub ..))) e) ?_
    rintro s l (rfl | rfl | ⟨rfl, rfl⟩) <;> simp [U]
  refine ⟨this, (this.1.norm (by simp)).trans (by simp [U]), ?_⟩
  --> ⊢ ‖nodal.X B i c (pts c) - smooth.X A i c 1‖ ≤ bnd i c 3 1
  have w := (hw_pos hc).le
  --> w : 0 ≤ hw c
  simp only [Scheme.X_int _ _ h o]
  --> ⊢ ‖nodal.start B i (nodal.X B (i - 1)) c + hw c • nodal.int c (pts c) (nodal.X B (i - 1) c) - (smooth.start A i (smooth.X A (i - 1)) c + hw c • smooth.int c 1 (smooth.X A (i - 1) c))‖ ≤ bnd i c 3 1
  grw [add_sub_add_comm, ← smul_sub, norm_add_le, e, norm_smul_of_nonneg w]
  --> ⊢ ((if c = 0 then 0 else bnd i (c - 1) 3 1) + 2 * ulp * if c = 0 then 0 else bnd i (c - 1) 3 0) + hw c * ‖… - …‖ ≤ bnd i c 3 1
  simpa [U, smooth, nodal, pts] using mul_le_mul_of_nonneg_left (I.2.total (cl_lt hc) I.1) w

theorem Close.err (H : Close A B) (h : i < nn) (hc : c < nc) : Err (cl c) (smooth.X A i c) (nodal.X B i c) (bnd i c) := by
  induction i using Nat.strong_induction_on generalizing c with | _ i ih
  --> ih : ∀ m < i, ∀ {c : ℕ}, m < nn → c < nc → Err (cl c) (smooth.X A m c) (nodal.X B m c) (bnd m c)
  obtain ⟨o, f, -, a, b⟩ := Ok.node i h
  --> o : op i < 3;  f : first (job i) ≤ i
  --> a : op i ≠ 0 ∨ leaf i < 4 ∧ tl i = sl (leaf i) ∧ tr i = sr (leaf i)
  --> b : op i ≠ 2 ∨ 0 < i ∧ job (i - 1) = job i ∧ tl (i - 1) = tl i ∧ tr (i - 1) = tr i ∧ tl i % 4 < 2 ∧ tr i % 4 < 2
  obtain o | o | o : op i = 0 ∨ op i = 1 ∨ op i = 2 := by omega
  · have l : leaf i < 4 := by omega
    have n (d k) := H.norm c hc _ l.step d (mem_range.1 k)
    --> n : ∀ d ∈ range (dg (leaf i) c), ‖B (leaf i) c d‖ ≤ |size (leaf i) c d|
    simp only [Scheme.X_leaf _ _ o]
    --> ⊢ Err (cl c) (smooth.ten A (leaf i) c) (nodal.ten B (leaf i) c) (bnd i c)
    refine Err.near (cl_lt hc) (y := fun k => smooth.ten A (leaf i) c (tx (cl c) k 1)) (η := ulp * ∑ d ∈ range (dg (leaf i) c), |size (leaf i) c d|)
      (a := fun s l => if s = 0 then ∑ d ∈ range (dg (leaf i) c), tv (cl c) l d * |size (leaf i) c d| else 0)
      ⟨Pr.sum _ fun d k => (Pr.mono d _).le (fun _ => rfl) fun _ _ => mul_le_mul_of_nonneg_left (H.eq _ l ▸ n d k) (tv_pos ..).le,
        by simpa using Du.zero⟩ (fun k p => ?_) ?_
    --> k : ℕ;  p : k < nodes (cl c)
    --> ⊢ ‖nodal.ten B (leaf i) c k - smooth.ten A (leaf i) c (tx (cl c) k 1)‖ ≤ ulp * ∑ d ∈ range (dg (leaf i) c), |size (leaf i) c d|
    · simp only [Scheme.ten, H.eq _ l, ← sum_sub_distrib, ← sub_smul, mul_sum, smooth, nodal, ch_tx]
      --> ⊢ ‖∑ x ∈ range (dg (leaf i) c), (txNear (cl c) k x - tx (cl c) k x) • B (leaf i) c x‖ ≤ ∑ i_1 ∈ range (dg (leaf i) c), ulp * |size (leaf i) c i_1|
      exact norm_sum_le_of_le _ fun d m => by grw [norm_smul, n d m, ← Ok.txNear c hc k p _ l d (mem_range.1 m)]; /-> d : ℕ;  m : d ∈ range (dg (leaf i) c)  ⊢ ‖txNear (cl c) k d - tx (cl c) k d‖ * |size (leaf i) c d| ≤ |txNear (cl c) k d - tx (cl c) k d| * |size (leaf i) c d| -/ rfl
    --> ⊢ ∀ (s l : ℕ), s = 0 ∨ s = 1 ∨ s = 2 ∧ l = 0 → bnd i c s l = (if s = 0 then ∑ d ∈ range (dg (leaf i) c), tv (cl c) l d * |size (leaf i) c d| else 0) + if l = 0 ∧ s % 3 ≠ 0 then (if s = 1 then 2.01 else 1) * (ulp * ∑ d ∈ range (dg (leaf i) c), |size (leaf i) c d|) else 0
    · rintro s l (rfl | rfl | ⟨rfl, rfl⟩) <;> rw [bnd, excess.bound] <;> simp [f, o]
  · have T := (Ok.term i h).resolve_left (by omega)
    have R (r) (k : r / 4 < i) : Err (cl c) (smooth.ref (smooth.X A) r c) (nodal.ref (nodal.X B) r c) (bnd (r / 4) (opp (r / 2 % 2) nc c)) := by
      have := ih _ k (k.trans h) (opp_lt hc (r / 2 % 2))
      --> this : Err (cl (opp (r / 2 % 2) nc c)) (smooth.X A (r / 4) (opp (r / 2 % 2) nc c)) (nodal.X B (r / 4) (opp (r / 2 % 2) nc c)) (bnd (r / 4) (opp (r / 2 % 2) nc c))
      rw [cl_opp hc] at this
      --> this : Err (cl c) … … …
      exact (this.neg _).flip _
    have E (j k) := (R _ (T j k).1).bil (cl_lt hc) (R _ (T j k).2.1) (tm (t0 i + j))
    simp only [Scheme.X_sum _ _ h o]
    --> ⊢ Err (cl c) (fun s => ∑ j ∈ range (nt i), smooth.coef (tp (t0 i + j)) c s • smooth.term (smooth.X A) (t0 i + j) c s) (fun s => ∑ j ∈ range (nt i), nodal.coef (tp (t0 i + j)) c s • nodal.term (nodal.X B) (t0 i + j) c s) (bnd i c)
    have (k) (p : k < nodes (cl c)) := norm_sum_le_of_le (range (nt i)) fun j l =>
      have l := mem_range.1 l
      have P := polyNear_le (T j l).2.2.2.2.1 hc p
      (norm_smul_le _ _).trans (mul_le_mul ((Real.norm_eq_abs _).trans_le P) ((norm_le_insert' _ _).trans
        (add_le_add ((E j l).1.norm (tx_le ..)) ((E j l).2.1 k p))) (norm_nonneg _) ((abs_nonneg _).trans P))
    simp only [sub_smul, sum_sub_distrib] at this
    refine (Err.sum fun j k => (E j k).poly hc (tp (t0 i + j))).near (cl_lt hc) this ?_
    have O {m} (k : m < i) (e : job m = job i) : m - first (job i) < i - first (job i) ∧ excess.bound (job i) (m - first (job i)) = bnd m := by
      have := e ▸ (Ok.node m (k.trans h)).2.1
      --> this : first (job i) ≤ m
      exact ⟨by omega, by rw [bnd, e]⟩
    have O1 (j : Fin (nt i)) := O (T j j.2).1 (T j j.2).2.2.1
    --> O1 : ∀ (j : Fin (nt i)), tA (t0 i + ↑j) / 4 - first (job i) < i - first (job i) ∧ excess.bound (job i) (tA (t0 i + ↑j) / 4 - first (job i)) = bnd (tA (t0 i + ↑j) / 4)
    --> ⊢ (long)
    have O2 (j : Fin (nt i)) := O (T j j.2).2.1 (T j j.2).2.2.2.1
    --> O2 : ∀ (j : Fin (nt i)), tB (t0 i + ↑j) / 4 - first (job i) < i - first (job i) ∧ excess.bound (job i) (tB (t0 i + ↑j) / 4 - first (job i)) = bnd (tB (t0 i + ↑j) / 4)
    --> ⊢ (long)
    clear * - O1 O2 f o
    intro s l k
    --> s l : ℕ;  k : s = 0 ∨ s = 1 ∨ s = 2 ∧ l = 0  ⊢ (long)
    rw [bnd, excess.bound, Nat.add_sub_cancel' f]
    simp only [o, sum_range (n := nt i), O1, O2, if_true, one_ne_zero, if_false]
    rcases k with rfl | rfl | ⟨rfl, rfl⟩ <;> simp [times, -mul_ite, -ite_mul]
    by_cases e : l = 0 <;> simp [e, -mul_ite, -ite_mul]
  · exact (H.int h o (fun c k => ih _ (by omega) (by omega) k) hc).1

end
end AP

end

section -- AP.Spectral


/-! Temple's and Rayleigh's inequalities for singular values, with a pair of trial vectors. -/
namespace AP
open Finset Matrix

/-- `Z k` are the even power sums of the singular values of some matrix `M`, and
`m0 = |x|² + |y|²`, `m1 = 2 xᵀ M y`, `m2 = |Mᵀ x|² + |M y|²`. -/
def Mom (Z : ℕ → ℝ) (m0 m1 m2 : ℝ) : Prop :=
  ∃ (ι : Type) (_ : Fintype ι) (s a c : ι → ℝ), (∀ i, 0 ≤ s i) ∧
    (∀ k, 0 < k → Z k = ∑ i, s i ^ (2 * k)) ∧ ∑ i, (a i ^ 2 + c i ^ 2) ≤ m0 ∧
    m1 = ∑ i, 2 * (a i * (s i * c i)) ∧ m2 = ∑ i, ((s i * a i) ^ 2 + (s i * c i) ^ 2)

theorem Mom.scale {Z Z' : ℕ → ℝ} {m0 m1 m2 n0 n1 n2 : ℝ} (h : Mom Z m0 m1 m2) (t : ℝ) (ht : 0 ≤ t)
    (hZ : ∀ k, 0 < k → Z' k = Z k) (e0 : n0 = t * m0) (e1 : n1 = t * m1) (e2 : n2 = t * m2) :
    Mom Z' n0 n1 n2 := by
  obtain ⟨ι, _, s, a, c, hs, hk, h0, rfl, rfl⟩ := h
  --> ι : Type;  w✝ : Fintype ι;  s a c : ι → ℝ;  hs : ∀ (i : ι), 0 ≤ s i
  --> hk : ∀ (k : ℕ), 0 < k → Z k = ∑ i, s i ^ (2 * k);  h0 : ∑ i, (a i ^ 2 + c i ^ 2) ≤ m0
  --> e1 : n1 = t * ∑ i, 2 * (a i * (s i * c i));  e2 : n2 = t * ∑ i, ((s i * a i) ^ 2 + (s i * c i) ^ 2)
  obtain ⟨u, rfl⟩ : ∃ u, u ^ 2 = t := ⟨_, Real.sq_sqrt ht⟩
  subst e0 e1 e2
  --> ⊢ Mom Z' (u ^ 2 * m0) (u ^ 2 * ∑ i, 2 * (a i * (s i * c i))) (u ^ 2 * ∑ i, ((s i * a i) ^ 2 + (s i * c i) ^ 2))
  refine ⟨ι, ‹_›, s, fun i => u * a i, fun i => u * c i, hs, fun k h => (hZ k h).trans (hk k h),
    le_trans (le_of_eq ?_) (mul_le_mul_of_nonneg_left h0 ht), ?_, ?_⟩ <;>
  · rw [mul_sum]; exact sum_congr rfl fun i _ => by ring

section
variable {X Y : Type} [Fintype X] [Fintype Y] [DecidableEq X]

theorem mulVec_dot_mulVec {W : Type} [Fintype W] (M : Matrix W Y ℝ) (x y : Y → ℝ) :
    (M *ᵥ x) ⬝ᵥ (M *ᵥ y) = x ⬝ᵥ ((Mᵀ * M) *ᵥ y) := by
  rw [← mulVec_mulVec, dotProduct_mulVec x, vecMul_transpose]

theorem mom_diag (M : Matrix X Y ℝ) (t : X → ℝ) (h : M * Mᵀ = diagonal t) (x : X → ℝ) (y : Y → ℝ) :
    Mom (fun k => ((M * Mᵀ) ^ k).trace) (x ⬝ᵥ x + y ⬝ᵥ y) (2 * (x ⬝ᵥ (M *ᵥ y)))
      ((Mᵀ *ᵥ x) ⬝ᵥ (Mᵀ *ᵥ x) + (M *ᵥ y) ⬝ᵥ (M *ᵥ y)) := by
  have hd (i) : M i ⬝ᵥ M i = t i := by simpa [mul_apply, dotProduct] using congrFun₂ h i i
  have ht (i) : 0 ≤ t i := hd i ▸ sum_nonneg fun _ _ => mul_self_nonneg _
  have hn (w : X → ℝ) : (Mᵀ *ᵥ w) ⬝ᵥ (Mᵀ *ᵥ w) = ∑ i, t i * w i ^ 2 := by
    rw [mulVec_dot_mulVec, transpose_transpose, h]
    --> ⊢ w ⬝ᵥ diagonal t *ᵥ w = ∑ i, t i * w i ^ 2
    exact sum_congr rfl fun i _ => by rw [mulVec_diagonal]; /-> i : X;  x✝ : i ∈ univ  ⊢ w i * (t i * w i) = t i * w i ^ 2 -/ ring
  have hz (i) : √(t i) * ((M *ᵥ y) i / √(t i)) = (M *ᵥ y) i := by
    refine mul_div_cancel_of_imp' fun h0 => ?_
    --> h0 : √(t i) = 0  ⊢ (M *ᵥ y) i = 0
    rw [Real.sqrt_eq_zero (ht i), ← hd, dotProduct_self_eq_zero] at h0
    --> h0 : M i = 0
    simp [mulVec, h0]
  refine ⟨X, ‹_›, fun i => √(t i), x, fun i => (M *ᵥ y) i / √(t i), fun i => Real.sqrt_nonneg _,
    fun k _ => ?_, ?_, ?_, ?_⟩
  --> k : ℕ;  x✝ : 0 < k  ⊢ (fun k => ((M * Mᵀ) ^ k).trace) k = ∑ i, (fun i => √(t i)) i ^ (2 * k)
  · simp [h, diagonal_pow, pow_mul, ht]
  --> ⊢ ∑ i, (x i ^ 2 + (fun i => (M *ᵥ y) i / √(t i)) i ^ 2) ≤ x ⬝ᵥ x + y ⬝ᵥ y
  · let w := fun i => (M *ᵥ y) i / t i
    have : 0 ≤ (y - Mᵀ *ᵥ w) ⬝ᵥ (y - Mᵀ *ᵥ w) := sum_nonneg fun _ _ => mul_self_nonneg _
    rw [sub_dotProduct, dotProduct_sub, dotProduct_sub, hn, dotProduct_comm (_ *ᵥ w),
      dotProduct_mulVec, vecMul_transpose] at this
    --> this : 0 ≤ y ⬝ᵥ y - M *ᵥ y ⬝ᵥ w - (M *ᵥ y ⬝ᵥ w - ∑ i, t i * w i ^ 2)
    have e1 (i) : t i * w i ^ 2 = (M *ᵥ y) i * w i := by grind
    have e2 (i) : ((M *ᵥ y) i / √(t i)) ^ 2 = (M *ᵥ y) i * w i := by
      rw [div_pow, Real.sq_sqrt (ht i)]; /-> ⊢ (M *ᵥ y) i ^ 2 / t i = (M *ᵥ y) i * w i -/ ring
    simp only [e1, e2, sum_add_distrib, dotProduct, ← sq] at this ⊢
    --> this : 0 ≤ ∑ x, y x ^ 2 - ∑ i, (M *ᵥ y) i * w i - (∑ i, (M *ᵥ y) i * w i - ∑ x, (M *ᵥ y) x * w x)
    --> ⊢ ∑ x_1, x x_1 ^ 2 + ∑ x, (M *ᵥ y) x * w x ≤ ∑ x_1, x x_1 ^ 2 + ∑ x, y x ^ 2
    linarith
  --> ⊢ 2 * x ⬝ᵥ M *ᵥ y = ∑ i, 2 * (x i * ((fun i => √(t i)) i * (fun i => (M *ᵥ y) i / √(t i)) i))
  · simp only [hz, ← mul_sum]; /-> ⊢ 2 * x ⬝ᵥ M *ᵥ y = 2 * ∑ i, x i * (M *ᵥ y) i -/ rfl
  --> ⊢ Mᵀ *ᵥ x ⬝ᵥ Mᵀ *ᵥ x + M *ᵥ y ⬝ᵥ M *ᵥ y = ∑ i, (((fun i => √(t i)) i * x i) ^ 2 + ((fun i => √(t i)) i * (fun i => (M *ᵥ y) i / √(t i)) i) ^ 2)
  · simp only [hz, hn, sum_add_distrib]; /-> ⊢ ∑ i, t i * x i ^ 2 + M *ᵥ y ⬝ᵥ M *ᵥ y = ∑ x_1, (√(t x_1) * x x_1) ^ 2 + ∑ x, (M *ᵥ y) x ^ 2 -/ simp [mul_pow, ht, dotProduct, ← sq]

theorem trace_pow_comm [DecidableEq Y] (A : Matrix X Y ℝ) (B : Matrix Y X ℝ) (k : ℕ) (hk : 0 < k) :
    ((A * B) ^ k).trace = ((B * A) ^ k).trace := by
  have (n : ℕ) : (A * B) ^ n * A = A * (B * A) ^ n := by
    induction n with
    --> ⊢ (A * B) ^ 0 * A = A * (B * A) ^ 0
    | zero => simp
    --> ih : (A * B) ^ n * A = A * (B * A) ^ n  ⊢ (A * B) ^ (n + 1) * A = A * (B * A) ^ (n + 1)
    | succ n ih => simp only [pow_succ', Matrix.mul_assoc, ih]
  obtain ⟨k, rfl⟩ := Nat.exists_eq_add_one.2 hk
  --> hk : 0 < k + 1  ⊢ ((A * B) ^ (k + 1)).trace = ((B * A) ^ (k + 1)).trace
  rw [pow_succ, ← Matrix.mul_assoc, this, trace_mul_cycle, pow_succ']

theorem mom_matrix (M : Matrix X Y ℝ) (x : X → ℝ) (y : Y → ℝ) :
    Mom (fun k => ((M * Mᵀ) ^ k).trace) (x ⬝ᵥ x + y ⬝ᵥ y) (2 * (x ⬝ᵥ (M *ᵥ y)))
      ((Mᵀ *ᵥ x) ⬝ᵥ (Mᵀ *ᵥ x) + (M *ᵥ y) ⬝ᵥ (M *ᵥ y)) := by
  have hH : (M * Mᵀ).IsHermitian := isHermitian_mul_conjTranspose_self M
  obtain ⟨U, t, hU, h⟩ : ∃ (U : Matrix X X ℝ) (t : X → ℝ), Uᵀ * U = 1 ∧ U * (M * Mᵀ) * Uᵀ = diagonal t :=
    ⟨star hH.eigenvectorUnitary.1, _, hH.eigenvectorUnitary.2.2, hH.conjStarAlgAut_star_eigenvectorUnitary⟩
  refine (mom_diag (U * M) t (by simpa [Matrix.mul_assoc] using h) (U *ᵥ x) y).scale 1 zero_le_one
    (fun k hk => ?_) ?_ ?_ ?_
  --> k : ℕ;  hk : 0 < k  ⊢ ((M * Mᵀ) ^ k).trace = ((U * M * (U * M)ᵀ) ^ k).trace
  · rw [Matrix.mul_assoc, trace_pow_comm U _ k hk]; /-> ⊢ ((M * Mᵀ) ^ k).trace = ((M * (U * M)ᵀ * U) ^ k).trace -/ simp [Matrix.mul_assoc, hU]
  --> ⊢ x ⬝ᵥ x + y ⬝ᵥ y = 1 * (U *ᵥ x ⬝ᵥ U *ᵥ x + y ⬝ᵥ y)
  · simp [mulVec_dot_mulVec, hU]
  --> ⊢ 2 * x ⬝ᵥ M *ᵥ y = 1 * (2 * U *ᵥ x ⬝ᵥ (U * M) *ᵥ y)
  · simp [← mulVec_mulVec y U, mulVec_dot_mulVec, hU, -mulVec_mulVec]
  --> ⊢ Mᵀ *ᵥ x ⬝ᵥ Mᵀ *ᵥ x + M *ᵥ y ⬝ᵥ M *ᵥ y = 1 * ((U * M)ᵀ *ᵥ U *ᵥ x ⬝ᵥ (U * M)ᵀ *ᵥ U *ᵥ x + (U * M) *ᵥ y ⬝ᵥ (U * M) *ᵥ y)
  · rw [← mulVec_mulVec y U, mulVec_dot_mulVec U]; /-> ⊢ … = 1 * (… + M *ᵥ y ⬝ᵥ (Uᵀ * U) *ᵥ M *ᵥ y) -/ simp [Matrix.mul_assoc, hU]
end

theorem sum_sq_le {ι : Type} (S : Finset ι) (s : ι → ℝ) {U b : ℝ} (hb : 0 ≤ b) (hU : b ≤ U)
    (h0 : ∀ i, 0 ≤ s i) (h1 : ∀ i, s i ≤ U) (h : ∑ i ∈ S, s i ≤ U + b) :
    ∑ i ∈ S, s i ^ 2 ≤ U ^ 2 + b ^ 2 := by
  classical
  rcases S.eq_empty_or_nonempty with rfl | hS
  --> h : ∑ i ∈ ∅, s i ≤ U + b  ⊢ ∑ i ∈ ∅, s i ^ 2 ≤ U ^ 2 + b ^ 2
  · simp; /-> ⊢ 0 ≤ U ^ 2 + b ^ 2 -/ positivity
  --> hS : S.Nonempty
  obtain ⟨i, hi, hm⟩ := S.exists_max_image s hS
  --> i : ι;  hi : i ∈ S;  hm : ∀ x' ∈ S, s x' ≤ s i
  rw [← add_sum_erase _ _ hi] at h ⊢
  --> h : s i + ∑ x ∈ S.erase i, s x ≤ U + b  ⊢ s i ^ 2 + ∑ x ∈ S.erase i, s x ^ 2 ≤ U ^ 2 + b ^ 2
  have a1 : ∑ j ∈ S.erase i, s j ^ 2 ≤ s i * ∑ j ∈ S.erase i, s j := by
    rw [mul_sum]; /-> ⊢ ∑ j ∈ S.erase i, s j ^ 2 ≤ ∑ i_1 ∈ S.erase i, s i * s i_1 -/ exact sum_le_sum fun j hj => by nlinarith [hm j (mem_of_mem_erase hj), h0 j]
  have a2 := sum_sq_le_sq_sum_of_nonneg (s := S.erase i) fun j _ => h0 j
  --> a2 : ∑ i ∈ S.erase i, s i ^ 2 ≤ (∑ i ∈ S.erase i, s i) ^ 2
  have a3 : 0 ≤ ∑ j ∈ S.erase i, s j := sum_nonneg fun j _ => h0 j
  have := h0 i; have := h1 i
  --> this✝ : 0 ≤ s i;  this : s i ≤ U
  rcases le_total (s i) b with c | c
  --> c : s i ≤ b
  · nlinarith [sq_nonneg (U - s i), sq_nonneg (b - s i)]
  --> c : b ≤ s i
  · have : (∑ j ∈ S.erase i, s j) ^ 2 ≤ (U + b - s i) ^ 2 := by gcongr; /-> ⊢ ∑ j ∈ S.erase i, s j ≤ U + b - s i -/ linarith
    nlinarith

/-- The power sums from `k` on, along doublings, are at most those of `U` and `b`. -/
def Bd (Z : ℕ → ℝ) (k : ℕ) (U b : ℝ) : Prop := ∀ p, k ≤ p → Z (2 ^ p) ≤ U ^ (2 * 2 ^ p) + b ^ (2 * 2 ^ p)

theorem Mom.temple {Z : ℕ → ℝ} {m0 m1 m2 U b : ℝ} {p : ℕ} (h : Mom Z m0 m1 m2) (hb : 0 ≤ b) (hU : b ≤ U)
    (hq : m2 + U * b * m0 < (U + b) * m1) (hZ : Z (2 ^ p) ≤ U ^ (2 * 2 ^ p) + b ^ (2 * 2 ^ p)) :
    Bd Z p U b := by
  classical
  obtain ⟨ι, _, s, a, c, hs, hk, h0, h1, h2⟩ := h
  --> ι : Type;  w✝ : Fintype ι;  s a c : ι → ℝ;  hs : ∀ (i : ι), 0 ≤ s i
  --> hk : ∀ (k : ℕ), 0 < k → Z k = ∑ i, s i ^ (2 * k);  h0 : ∑ i, (a i ^ 2 + c i ^ 2) ≤ m0
  --> h1 : m1 = ∑ i, 2 * (a i * (s i * c i));  h2 : m2 = ∑ i, ((s i * a i) ^ 2 + (s i * c i) ^ 2)
  have Q (u : ℝ) (hu : 0 ≤ u) (H : ∀ i, 0 ≤ (s i - u) * (s i - b)) : (u + b) * m1 ≤ m2 + u * b * m0 := by
    grw [← h0, h1, h2, mul_sum, mul_sum, ← sum_add_distrib]
    --> ⊢ ∑ i, (u + b) * (2 * (a i * (s i * c i))) ≤ ∑ x, ((s x * a x) ^ 2 + (s x * c x) ^ 2 + u * b * (a x ^ 2 + c x ^ 2))
    refine sum_le_sum fun i _ => ?_
    --> i : ι;  x✝ : i ∈ univ
    --> ⊢ (u + b) * (2 * (a i * (s i * c i))) ≤ (s i * a i) ^ 2 + (s i * c i) ^ 2 + u * b * (a i ^ 2 + c i ^ 2)
    have := hs i
    --> this : 0 ≤ s i
    linarith [mul_nonneg (H i) (sq_nonneg (a i + c i)),
      (by positivity : 0 ≤ (s i + u) * (s i + b) * (a i - c i) ^ 2)]
  have top (i) : s i ≤ U := by
    by_contra! hi
    --> hi : U < s i  ⊢ False
    have q1 := Q b hb fun _ => mul_self_nonneg _
    --> q1 : (b + b) * m1 ≤ m2 + b * b * m0
    have q2 := Q (s i) (hs i) fun j => by
      --> j : ι  ⊢ 0 ≤ (s j - s i) * (s j - b)
      rcases eq_or_ne i j with rfl | hj
      --> ⊢ 0 ≤ (s i - s i) * (s i - b)
      · simp
      --> hj : i ≠ j
      have := add_le_sum (fun i _ => pow_nonneg (hs i) (2 * 2 ^ p)) (mem_univ i) (mem_univ j) hj
      --> this : s i ^ (2 * 2 ^ p) + s j ^ (2 * 2 ^ p) ≤ ∑ k, s k ^ (2 * 2 ^ p)
      rw [← hk _ (by positivity)] at this
      --> this : s i ^ (2 * 2 ^ p) + s j ^ (2 * 2 ^ p) ≤ Z (2 ^ p)
      have : s j ≤ b := le_of_pow_le_pow_left₀ (n := 2 * 2 ^ p) (by positivity) hb
        (by linarith [pow_le_pow_left₀ (hb.trans hU) hi.le (2 * 2 ^ p)])
      nlinarith
    --> q2 : (s i + b) * m1 ≤ m2 + s i * b * m0
    linarith [mul_nonneg (sub_nonneg.2 q1) (sub_nonneg.2 hi.le), mul_nonneg (sub_nonneg.2 q2) (sub_nonneg.2 hU),
      mul_pos (sub_pos.2 hq) (sub_pos.2 (hU.trans_lt hi))]
  intro n hn
  --> n : ℕ;  hn : p ≤ n  ⊢ Z (2 ^ n) ≤ U ^ (2 * 2 ^ n) + b ^ (2 * 2 ^ n)
  induction n, hn using Nat.le_induction with
  --> ⊢ Z (2 ^ p) ≤ U ^ (2 * 2 ^ p) + b ^ (2 * 2 ^ p)
  | base => exact hZ
  | succ n _ ih =>
    --> ih : Z (2 ^ n) ≤ U ^ (2 * 2 ^ n) + b ^ (2 * 2 ^ n)
    --> ⊢ Z (2 ^ (n + 1)) ≤ U ^ (2 * 2 ^ (n + 1)) + b ^ (2 * 2 ^ (n + 1))
    rw [hk _ (by positivity)] at ih ⊢
    --> ih : ∑ i, s i ^ (2 * 2 ^ n) ≤ U ^ (2 * 2 ^ n) + b ^ (2 * 2 ^ n)
    --> ⊢ ∑ i, s i ^ (2 * 2 ^ (n + 1)) ≤ U ^ (2 * 2 ^ (n + 1)) + b ^ (2 * 2 ^ (n + 1))
    simpa only [← pow_mul, mul_assoc, ← pow_succ] using sum_sq_le _ _ (by positivity) (by gcongr)
      (fun i => pow_nonneg (hs i) _) (fun i => pow_le_pow_left₀ (hs i) (top i) _) ih

theorem Mom.nonneg {Z : ℕ → ℝ} {m0 m1 m2 : ℝ} (h : Mom Z m0 m1 m2) : 0 ≤ m0 := by
  obtain ⟨ι, _, s, a, c, -, -, h0, -⟩ := h
  --> ι : Type;  w✝ : Fintype ι;  s a c : ι → ℝ;  h0 : ∑ i, (a i ^ 2 + c i ^ 2) ≤ m0
  exact le_trans (by positivity) h0

theorem Mom.rayleigh {Z : ℕ → ℝ} {m0 m1 m2 L : ℝ} (h : Mom Z m0 m1 m2) (hL : 0 ≤ L) (hq : L * m0 < m1)
    {k : ℕ} (k0 : 0 < k) : L ^ (2 * k) ≤ Z k := by
  obtain ⟨ι, _, s, a, c, hs, hk, h0, h1, -⟩ := h
  --> ι : Type;  w✝ : Fintype ι;  s a c : ι → ℝ;  hs : ∀ (i : ι), 0 ≤ s i
  --> hk : ∀ (k : ℕ), 0 < k → Z k = ∑ i, s i ^ (2 * k);  h0 : ∑ i, (a i ^ 2 + c i ^ 2) ≤ m0
  --> h1 : m1 = ∑ i, 2 * (a i * (s i * c i))
  obtain ⟨i, hi⟩ : ∃ i, L ≤ s i := by
    contrapose! hq
    --> hq : ∀ (i : ι), s i < L  ⊢ m1 ≤ L * m0
    grw [← h0, h1, mul_sum]
    --> ⊢ ∑ i, 2 * (a i * (s i * c i)) ≤ ∑ i, L * (a i ^ 2 + c i ^ 2)
    refine sum_le_sum fun i _ => ?_
    --> i : ι;  x✝ : i ∈ univ  ⊢ 2 * (a i * (s i * c i)) ≤ L * (a i ^ 2 + c i ^ 2)
    grw [← hq i]
    --> ⊢ 2 * (a i * (s i * c i)) ≤ s i * (a i ^ 2 + c i ^ 2)
    linarith [mul_nonneg (hs i) (sq_nonneg (a i - c i))]
  grw [hk k k0, hi]
  --> ⊢ s i ^ (2 * k) ≤ ∑ i, s i ^ (2 * k)
  exact single_le_sum (fun i _ => pow_nonneg (hs i) _) (mem_univ i)

theorem Mom.submul {Z : ℕ → ℝ} {m0 m1 m2 : ℝ} (h : Mom Z m0 m1 m2) {p : ℕ} {U : ℝ}
    (hZ : Z (2 ^ p) ≤ U ^ (2 * 2 ^ p)) (n : ℕ) (hn : p ≤ n) : Z (2 ^ n) ≤ U ^ (2 * 2 ^ n) := by
  obtain ⟨ι, _, s, a, c, hs, hk, -⟩ := h
  --> ι : Type;  w✝ : Fintype ι;  s a c : ι → ℝ;  hs : ∀ (i : ι), 0 ≤ s i
  --> hk : ∀ (k : ℕ), 0 < k → Z k = ∑ i, s i ^ (2 * k)
  induction n, hn using Nat.le_induction with
  --> ⊢ Z (2 ^ p) ≤ U ^ (2 * 2 ^ p)
  | base => exact hZ
  | succ n _ ih =>
    --> ih : Z (2 ^ n) ≤ U ^ (2 * 2 ^ n)  ⊢ Z (2 ^ (n + 1)) ≤ U ^ (2 * 2 ^ (n + 1))
    rw [hk _ (by positivity)] at ih ⊢
    --> ih : ∑ i, s i ^ (2 * 2 ^ n) ≤ U ^ (2 * 2 ^ n)  ⊢ ∑ i, s i ^ (2 * 2 ^ (n + 1)) ≤ U ^ (2 * 2 ^ (n + 1))
    have h0 (i) (_ : i ∈ univ) := pow_nonneg (hs i) (2 * 2 ^ n)
    --> h0 : ∀ i ∈ univ, 0 ≤ s i ^ (2 * 2 ^ n)
    simpa only [← pow_mul, mul_assoc, ← pow_succ] using
      (sum_sq_le_sq_sum_of_nonneg h0).trans (pow_le_pow_left₀ (sum_nonneg h0) ih 2)

end AP

end

section -- AP.System


/-! Alternating chains of states `X` with bonds `I`, and their transfer matrices. -/
namespace AP
open Finset Matrix BigOperators
noncomputable section
variable {X I : Type} [Fintype X] [Fintype I] {w : ℕ}

theorem sum_cons (f : (Fin (w + 1) → X) → ℝ) : ∑ z, f z = ∑ a, ∑ z, f (Fin.cons a z) := by
  rw [← (Fin.consEquiv fun _ => X).sum_comp, Fintype.sum_prod_type]; rfl

theorem expect_comp (e : X ≃ I) (f : I → ℝ) : 𝔼 i, f i = 𝔼 x, f (e x) :=
  (Fintype.expect_equiv e _ _ fun _ => rfl).symm

theorem expect_pair (f : X × I → ℝ) : 𝔼 z, f z = 𝔼 x, 𝔼 i, f (x, i) := expect_product _ _ _

theorem expect_fun_pair (f : (Fin w → X × I) → ℝ) :
    𝔼 z, f z = 𝔼 x : Fin w → X, 𝔼 i : Fin w → I, f fun n => (x n, i n) := by
  rw [expect_comp (Equiv.arrowProdEquivProdArrow _ _ _).symm, expect_pair]; /-> ⊢ 𝔼 x, 𝔼 i, f ((Equiv.arrowProdEquivProdArrow (Fin w) (fun i => X) fun i => I).symm (x, i)) = 𝔼 x, 𝔼 i, f fun n => (x n, i n) -/ rfl

theorem expect_ext {f g : X → ℝ} (h : ∀ x, f x = g x) : 𝔼 x, f x = 𝔼 x, g x := by simp only [h]

theorem trace_pow_eq [DecidableEq X] (A : Matrix X X ℝ) (hw : 0 < w) :
    (A ^ w).trace = ∑ z : Fin w → X, ∏ n, A (z n) (z (finRotate w n)) := by
  have (n : ℕ) (a b : X) : (A ^ (n + 1)) a b = ∑ z : Fin n → X, ∏ i,
      A (Fin.cons (α := fun _ => X) a z i) (Fin.snoc (α := fun _ => X) z b i) := by
    induction n generalizing a with
    --> ⊢ (A ^ (0 + 1)) a b = ∑ z, ∏ i, A (Fin.cons a z i) (Fin.snoc z b i)
    | zero => simp [Fin.snoc]
    | succ n ih =>
      --> ih : ∀ (a : X), (A ^ (n + 1)) a b = ∑ z, ∏ i, A (Fin.cons a z i) (Fin.snoc z b i)
      --> ⊢ (A ^ (n + 1 + 1)) a b = ∑ z, ∏ i, A (Fin.cons a z i) (Fin.snoc z b i)
      rw [pow_succ', mul_apply, sum_cons]
      --> ⊢ ∑ j, A a j * (A ^ (n + 1)) j b = ∑ a_1, ∑ z, ∏ i, A (Fin.cons a (Fin.cons a_1 z) i) (Fin.snoc (Fin.cons a_1 z) b i)
      simp [ih, Fin.prod_univ_succ (n := n + 1), mul_sum, ← Fin.cons_snoc_eq_snoc_cons]
  obtain ⟨k, rfl⟩ := Nat.exists_eq_add_one.2 hw
  --> k : ℕ;  hw : 0 < k + 1  ⊢ (A ^ (k + 1)).trace = ∑ z, ∏ n, A (z n) (z ((finRotate (k + 1)) n))
  simp only [trace, Matrix.diag, this, sum_cons, Fin.snoc_eq_cons_rotate]

def ip (g : X → I → I → ℝ) (v v' : X → I → ℝ) : ℝ := 𝔼 x, 𝔼 i, 𝔼 j, v x i * g x i j * v' x j
def step (g : X → I → I → ℝ) (κ : X → X → ℝ) (v : X → I → ℝ) (y : X) (j : I) : ℝ :=
  𝔼 x, 𝔼 i, v x i * g x i j * κ x y
def loop (g g' : X → I → I → ℝ) (x y : Fin w → X) : ℝ :=
  𝔼 i : Fin w → I, 𝔼 j : Fin w → I, ∏ n, g (x n) (i n) (j n) * g' (y n) (j n) (i (finRotate w n))
def zig (κ : X → X → ℝ) (x y : Fin w → X) : ℝ := ∏ n, κ (x n) (y n) * κ (x (finRotate w n)) (y n)
def cyc (g g' : X → I → I → ℝ) (κ : X → X → ℝ) (w : ℕ) : ℝ :=
  𝔼 x : Fin w → X, 𝔼 y, zig κ x y * loop g g' x y

def Gram (g : X → I → I → ℝ) : Prop :=
  ∃ (J : Type) (_ : Fintype J) (l : X → J → I → ℝ), ∀ x i j, g x i j = ∑ e, l x e i * l x e j

theorem expect_rotate (f : (Fin w → X) → (Fin w → X) → ℝ) :
    𝔼 x, 𝔼 y, f x y = 𝔼 x : Fin w → X, 𝔼 y, f y fun n => x (finRotate w n) := by
  rw [expect_comm, expect_comp ((finRotate w).symm.arrowCongr (.refl X))]; /-> ⊢ 𝔼 x, 𝔼 i, f i (((Equiv.symm (finRotate w)).arrowCongr (Equiv.refl X)) x) = … -/ rfl

theorem cyc_swap (g g' : X → I → I → ℝ) (κ : X → X → ℝ) : cyc g' g (flip κ) w = cyc g g' κ w := by
  rw [cyc, expect_rotate]
  --> ⊢ (𝔼 x, 𝔼 y, (zig (flip κ) y fun n => x ((finRotate w) n)) * loop g' g y fun n => x ((finRotate w) n)) = cyc g g' κ w
  refine expect_ext fun x => expect_ext fun y => ?_
  --> x y : Fin w → X  ⊢ (… * …) = zig κ x y * loop g g' x y
  rw [loop, expect_rotate]
  --> ⊢ … * 𝔼 x_1, 𝔼 y_1, ∏ n, g' (y n) (y_1 n) ((fun n => x_1 ((finRotate w) n)) n) * g (x ((finRotate w) n)) ((fun n => x_1 ((finRotate w) n)) n) (y_1 ((finRotate w) n)) = zig κ x y * loop g g' x y
  simp only [zig, loop, flip, prod_mul_distrib]
  --> ⊢ ((∏ x_1, κ (x ((finRotate w) x_1)) (y x_1)) * ∏ x_1, κ (x ((finRotate w) x_1)) (y ((finRotate w) x_1))) * 𝔼 i, 𝔼 i_1, (∏ x, g' (y x) (i_1 x) (i ((finRotate w) x))) * ∏ x_1, g (x ((finRotate w) x_1)) (i ((finRotate w) x_1)) (i_1 ((finRotate w) x_1)) = ((∏ x_1, κ (x x_1) (y x_1)) * ∏ x_1, κ (x ((finRotate w) x_1)) (y x_1)) * 𝔼 i, 𝔼 i_1, (∏ x_1, g (x x_1) (i x_1) (i_1 x_1)) * ∏ x, g' (y x) (i_1 x) (i ((finRotate w) x))
  rw [Equiv.prod_comp (finRotate w) fun n => κ (x n) (y n)]
  --> ⊢ (… * ∏ i, κ (x i) (y i)) * … = …
  refine congr_arg₂ _ (mul_comm _ _) (expect_ext fun i => expect_ext fun j => ?_)
  --> i j : Fin w → I
  --> ⊢ (∏ x, g' (y x) (j x) (i ((finRotate w) x))) * ∏ x_1, g (x ((finRotate w) x_1)) (i ((finRotate w) x_1)) (j ((finRotate w) x_1)) = (∏ x_1, g (x x_1) (i x_1) (j x_1)) * ∏ x, g' (y x) (j x) (i ((finRotate w) x))
  rw [Equiv.prod_comp (finRotate w) fun n => g (x n) (i n) (j n), mul_comm]

def trans (g : X → I → I → ℝ) (κ : X → X → ℝ) : Matrix (X × I) (X × I) ℝ :=
  .of fun a b => g a.1 a.2 b.2 * κ a.1 b.1 / Fintype.card (X × I)

variable [DecidableEq X] [DecidableEq I]

theorem cyc_eq (g g' : X → I → I → ℝ) (κ : X → X → ℝ) (hw : 0 < w) :
    cyc g g' κ w = ((trans g κ * trans g' (flip κ)) ^ w).trace := by
  trans 𝔼 a : Fin w → X × I, 𝔼 b : Fin w → X × I, ∏ n, g (a n).1 (a n).2 (b n).2 * κ (a n).1 (b n).1 *
    (g' (b n).1 (b n).2 (a (finRotate w n)).2 * κ (a (finRotate w n)).1 (b n).1)
  --> ⊢ cyc g g' κ w = 𝔼 a, 𝔼 b, ∏ n, g (a n).1 (a n).2 (b n).2 * κ (a n).1 (b n).1 * (g' (b n).1 (b n).2 (a ((finRotate w) n)).2 * κ (a ((finRotate w) n)).1 (b n).1)
  · simp only [expect_fun_pair, cyc, loop, zig, mul_expect, ← prod_mul_distrib]
    --> ⊢ 𝔼 i, 𝔼 y, 𝔼 i_1, 𝔼 i_2, ∏ x, κ (i x) (y x) * κ (i ((finRotate w) x)) (y x) * (g (i x) (i_1 x) (i_2 x) * g' (y x) (i_2 x) (i_1 ((finRotate w) x))) = 𝔼 i, 𝔼 i_1, 𝔼 i_2, 𝔼 i_3, ∏ x, g (i x) (i_1 x) (i_3 x) * κ (i x) (i_2 x) * (g' (i_2 x) (i_3 x) (i_1 ((finRotate w) x)) * κ (i ((finRotate w) x)) (i_2 x))
    refine expect_ext fun x => ?_
    --> x : Fin w → X
    --> ⊢ 𝔼 y, 𝔼 i, 𝔼 i_1, ∏ x_1, κ (x x_1) (y x_1) * κ (x ((finRotate w) x_1)) (y x_1) * (g (x x_1) (i x_1) (i_1 x_1) * g' (y x_1) (i_1 x_1) (i ((finRotate w) x_1))) = 𝔼 i, 𝔼 i_1, 𝔼 i_2, ∏ x_1, g (x x_1) (i x_1) (i_2 x_1) * κ (x x_1) (i_1 x_1) * (g' (i_1 x_1) (i_2 x_1) (i ((finRotate w) x_1)) * κ (x ((finRotate w) x_1)) (i_1 x_1))
    rw [expect_comm]
    --> ⊢ 𝔼 j, 𝔼 i, 𝔼 i_1, ∏ x_1, κ (x x_1) (i x_1) * κ (x ((finRotate w) x_1)) (i x_1) * (g (x x_1) (j x_1) (i_1 x_1) * g' (i x_1) (i_1 x_1) (j ((finRotate w) x_1))) = …
    congr! 4; /-> i✝² : Fin w → I;  a✝³ : i✝² ∈ univ;  a✝² : i✝¹ ∈ univ;  i✝ : Fin w → I;  a✝¹ : i✝ ∈ univ;  x✝ : Fin w;  a✝ : x✝ ∈ univ  ⊢ κ (x x✝) (i✝¹ x✝) * κ (x ((finRotate w) x✝)) (i✝¹ x✝) * (g (x x✝) (i✝² x✝) (i✝ x✝) * g' (i✝¹ x✝) (i✝ x✝) (i✝² ((finRotate w) x✝))) = g (x x✝) (i✝² x✝) (i✝ x✝) * κ (x x✝) (i✝¹ x✝) * (g' (i✝¹ x✝) (i✝ x✝) (i✝² ((finRotate w) x✝)) * κ (x ((finRotate w) x✝)) (i✝¹ x✝)) -/ ring
  --> ⊢ 𝔼 a, 𝔼 b, ∏ n, g (a n).1 (a n).2 (b n).2 * κ (a n).1 (b n).1 * (g' (b n).1 (b n).2 (a ((finRotate w) n)).2 * κ (a ((finRotate w) n)).1 (b n).1) = …
  · simp only [trace_pow_eq _ hw, mul_apply, trans, of_apply, div_mul_div_comm, ← sum_div, prod_div_distrib,
      Fintype.prod_sum, Fintype.expect_eq_sum_div_card, flip]
    simp [div_div, mul_pow]

theorem Gram.factor {g : X → I → I → ℝ} (h : Gram g) :
    ∃ (J : Type) (_ : Fintype J) (L : Matrix J (X × I) ℝ),
      (∀ κ, trans g κ = Lᵀ * L * .of fun a b => if a.2 = b.2 then κ a.1 b.1 / Fintype.card (X × I) else 0) ∧
      ∀ v v', ip g v v' = (1 / Fintype.card X / Fintype.card I ^ 2) * ((L *ᵥ v.uncurry) ⬝ᵥ (L *ᵥ v'.uncurry)) := by
  obtain ⟨J, _, l, h⟩ := h
  --> J : Type;  w✝ : Fintype J;  l : X → J → I → ℝ
  --> h : ∀ (x : X) (i j : I), g x i j = ∑ e, l x e i * l x e j
  let L : Matrix (X × J) (X × I) ℝ := .of fun a b => if a.1 = b.1 then l b.1 a.2 b.2 else 0
  have : Lᵀ * L = .of fun a b => if b.1 = a.1 then g a.1 a.2 b.2 else 0 := by
    ext a b; /-> a b : X × I  ⊢ (Lᵀ * L) a b = of (fun a b => if b.1 = a.1 then g a.1 a.2 b.2 else 0) a b -/ simp +contextual [L, mul_apply, Fintype.sum_prod_type, h]
  refine ⟨_, inferInstance, L, fun κ => ?_, fun v v' => ?_⟩
  --> κ : X → X → ℝ
  --> ⊢ trans g κ = Lᵀ * L * of fun a b => if a.2 = b.2 then κ a.1 b.1 / ↑(Fintype.card (X × I)) else 0
  · ext a b; /-> a b : X × I  ⊢ trans g κ a b = (Lᵀ * L * of fun a b => if a.2 = b.2 then κ a.1 b.1 / ↑(Fintype.card (X × I)) else 0) a b -/ simp [this, mul_apply, Fintype.sum_prod_type, trans, mul_div_assoc]
  --> v v' : X → I → ℝ
  · rw [mulVec_dot_mulVec, this]
    --> ⊢ ip g v v' = … * Function.uncurry v ⬝ᵥ (of fun a b => if b.1 = a.1 then g a.1 a.2 b.2 else 0) *ᵥ Function.uncurry v'
    simp [ip, Fintype.expect_eq_sum_div_card, ← sum_div, dotProduct, mulVec, Fintype.sum_prod_type, mul_assoc, ← mul_sum]
    --> ⊢ (∑ i, ∑ i_1, v i i_1 * ∑ i_2, g i i_1 i_2 * v' i i_2) / ↑(Fintype.card I) / ↑(Fintype.card I) / ↑(Fintype.card X) = (↑(Fintype.card X))⁻¹ / ↑(Fintype.card I) ^ 2 * ∑ x, ∑ y, v x y * ∑ x_1, g x y x_1 * v' x x_1
    ring

theorem mom_cyc {g g' : X → I → I → ℝ} (h : Gram g) (h' : Gram g') (κ : X → X → ℝ) (v v' : X → I → ℝ) (γ : ℝ) :
    Mom (cyc g g' κ) (ip g v v + γ ^ 2 * ip g' v' v') (2 * γ * ip g' (step g κ v) v')
      (ip g' (step g κ v) (step g κ v) + γ ^ 2 * ip g (step g' (flip κ) v') (step g' (flip κ) v')) := by
  classical
  obtain ⟨J, _, L, t, e⟩ := h.factor
  --> J : Type;  w✝ : Fintype J;  L : Matrix J (X × I) ℝ
  --> t : ∀ (κ : X → X → ℝ), trans g κ = Lᵀ * L * of fun a b => if a.2 = b.2 then κ a.1 b.1 / ↑(Fintype.card (X × I)) else 0
  --> e : ∀ (v v' : X → I → ℝ), ip g v v' = 1 / ↑(Fintype.card X) / ↑(Fintype.card I) ^ 2 * L *ᵥ Function.uncurry v ⬝ᵥ L *ᵥ Function.uncurry v'
  obtain ⟨J', _, L', t', e'⟩ := h'.factor
  --> J' : Type;  w✝ : Fintype J';  L' : Matrix J' (X × I) ℝ
  --> t' : ∀ (κ : X → X → ℝ), trans g' κ = L'ᵀ * L' * of fun a b => if a.2 = b.2 then κ a.1 b.1 / ↑(Fintype.card (X × I)) else 0
  --> e' : ∀ (v v' : X → I → ℝ), ip g' v v' = 1 / ↑(Fintype.card X) / ↑(Fintype.card I) ^ 2 * L' *ᵥ Function.uncurry v ⬝ᵥ L' *ᵥ Function.uncurry v'
  obtain ⟨K, k, k'⟩ : ∃ K : Matrix (X × I) (X × I) ℝ, trans g κ = Lᵀ * L * K ∧ trans g' (flip κ) = L'ᵀ * L' * Kᵀ :=
    ⟨_, t κ, by rw [t']; congr 1; ext; /-> i✝ j✝ : X × I  ⊢ of (fun a b => if a.2 = b.2 then flip κ a.1 b.1 / ↑(Fintype.card (X × I)) else 0) i✝ j✝ = (of fun a b => if a.2 = b.2 then κ a.1 b.1 / ↑(Fintype.card (X × I)) else 0)ᵀ i✝ j✝ -/ simp [flip, eq_comm]⟩
  have s (g : X → I → I → ℝ) (κ v) : (step g κ v).uncurry = (trans g κ)ᵀ *ᵥ v.uncurry := by
    ext a
    --> a : X × I  ⊢ Function.uncurry (step g κ v) a = ((trans g κ)ᵀ *ᵥ Function.uncurry v) a
    refine (expect_pair fun b => v b.1 b.2 * g b.1 b.2 a.2 * κ b.1 a.1).symm.trans ?_
    --> ⊢ 𝔼 z, v z.1 z.2 * g z.1 z.2 a.2 * κ z.1 a.1 = ((trans g κ)ᵀ *ᵥ Function.uncurry v) a
    rw [Fintype.expect_eq_sum_div_card, sum_div]
    --> ⊢ ∑ i, v i.1 i.2 * g i.1 i.2 a.2 * κ i.1 a.1 / ↑(Fintype.card (X × I)) = ((trans g κ)ᵀ *ᵥ Function.uncurry v) a
    exact sum_congr rfl fun b _ => by simp [trans, Function.uncurry]; /-> b : X × I;  x✝ : b ∈ univ  ⊢ v b.1 b.2 * g b.1 b.2 a.2 * κ b.1 a.1 / (↑(Fintype.card X) * ↑(Fintype.card I)) = g b.1 b.2 a.2 * κ b.1 a.1 / (↑(Fintype.card X) * ↑(Fintype.card I)) * v b.1 b.2 -/ ring
  refine (mom_matrix (L * K * L'ᵀ) (L *ᵥ v.uncurry) (γ • L' *ᵥ v'.uncurry)).scale
    (1 / Fintype.card X / Fintype.card I ^ 2) (by positivity) (fun n hn => ?_) ?_ ?_ ?_
  --> n : ℕ;  hn : 0 < n  ⊢ cyc g g' κ n = ((L * K * L'ᵀ * (L * K * L'ᵀ)ᵀ) ^ n).trace
  · simp only [cyc_eq _ _ _ hn, k, k', Matrix.mul_assoc]
    --> ⊢ ((Lᵀ * (L * (K * (L'ᵀ * (L' * Kᵀ))))) ^ n).trace = ((L * (K * (L'ᵀ * (L * (K * L'ᵀ))ᵀ))) ^ n).trace
    rw [trace_pow_comm _ _ _ hn]; /-> ⊢ ((L * (K * (L'ᵀ * (L' * Kᵀ))) * Lᵀ) ^ n).trace = ((L * (K * (L'ᵀ * (L * (K * L'ᵀ))ᵀ))) ^ n).trace -/ simp [Matrix.mul_assoc]
  --> ⊢ ip g v v + γ ^ 2 * ip g' v' v' = 1 / ↑(Fintype.card X) / ↑(Fintype.card I) ^ 2 * (L *ᵥ Function.uncurry v ⬝ᵥ L *ᵥ Function.uncurry v + γ • L' *ᵥ Function.uncurry v' ⬝ᵥ γ • L' *ᵥ Function.uncurry v')
  · simp [e, e']; /-> ⊢ (↑(Fintype.card X))⁻¹ / ↑(Fintype.card I) ^ 2 * … + γ ^ 2 * ((↑(Fintype.card X))⁻¹ / ↑(Fintype.card I) ^ 2 * L' *ᵥ Function.uncurry v' ⬝ᵥ L' *ᵥ Function.uncurry v') = (↑(Fintype.card X))⁻¹ / ↑(Fintype.card I) ^ 2 * (L *ᵥ Function.uncurry v ⬝ᵥ L *ᵥ Function.uncurry v + γ * (γ * L' *ᵥ Function.uncurry v' ⬝ᵥ L' *ᵥ Function.uncurry v')) -/ ring
  --> ⊢ 2 * γ * ip g' (step g κ v) v' = 1 / ↑(Fintype.card X) / ↑(Fintype.card I) ^ 2 * (2 * L *ᵥ Function.uncurry v ⬝ᵥ (L * K * L'ᵀ) *ᵥ γ • L' *ᵥ Function.uncurry v')
  · simp [e', s, k, Matrix.mul_assoc, mulVec_smul]
    --> ⊢ 2 * γ * ((↑(Fintype.card X))⁻¹ / ↑(Fintype.card I) ^ 2 * (L' * (Kᵀ * (Lᵀ * L))) *ᵥ Function.uncurry v ⬝ᵥ L' *ᵥ Function.uncurry v') = (↑(Fintype.card X))⁻¹ / ↑(Fintype.card I) ^ 2 * (2 * (γ * L *ᵥ Function.uncurry v ⬝ᵥ (L * (K * (L'ᵀ * L'))) *ᵥ Function.uncurry v'))
    simp only [← vecMul_transpose _ v.uncurry, ← dotProduct_mulVec]
    --> ⊢ 2 * γ * (… * Function.uncurry v ⬝ᵥ (L' * (Kᵀ * (Lᵀ * L)))ᵀ *ᵥ L' *ᵥ Function.uncurry v') = … * (2 * (γ * Function.uncurry v ⬝ᵥ Lᵀ *ᵥ …))
    simp [Matrix.mul_assoc]; /-> ⊢ 2 * γ * (… * Function.uncurry v ⬝ᵥ (Lᵀ * (L * (K * (L'ᵀ * L')))) *ᵥ Function.uncurry v') = … * (2 * (γ * Function.uncurry v ⬝ᵥ (Lᵀ * (L * (K * (L'ᵀ * L')))) *ᵥ Function.uncurry v')) -/ ring
  --> ⊢ ip g' (step g κ v) (step g κ v) + … = 1 / ↑(Fintype.card X) / ↑(Fintype.card I) ^ 2 * ((L * K * L'ᵀ)ᵀ *ᵥ L *ᵥ Function.uncurry v ⬝ᵥ (L * K * L'ᵀ)ᵀ *ᵥ L *ᵥ Function.uncurry v + (L * K * L'ᵀ) *ᵥ γ • L' *ᵥ Function.uncurry v' ⬝ᵥ (L * K * L'ᵀ) *ᵥ γ • L' *ᵥ Function.uncurry v')
  · simp [e, e', s, k, k', Matrix.mul_assoc, mulVec_smul]; ring

end
end AP

end

section -- AP.Lattice


/-! From alternating permutations of squares to a hard model on tilted tori. -/
namespace AP
open Finset BigOperators Problem Filter
noncomputable section

open Classical in
def ind (p : Prop) : ℝ := if p then 1 else 0

@[simp] theorem ind_true : ind True = 1 := if_pos trivial
@[simp] theorem ind_false : ind False = 0 := if_neg id
theorem ind_eq (p : Prop) [Decidable p] : ind p = if p then 1 else 0 := by by_cases p <;> simp [*]
theorem ind_nonneg (p : Prop) : 0 ≤ ind p := by by_cases p <;> simp [*]
theorem ind_le_one (p : Prop) : ind p ≤ 1 := by by_cases p <;> simp [*]
theorem ind_mono {p q : Prop} (h : p → q) : ind p ≤ ind q := by by_cases p <;> simp [*, ind_nonneg]
theorem ind_mul (p q : Prop) : ind p * ind q = ind (p ∧ q) := by by_cases p <;> simp [*]
theorem prod_ind {ι : Type} (s : Finset ι) (p : ι → Prop) : ∏ i ∈ s, ind (p i) = ind (∀ i ∈ s, p i) := by
  classical simp only [ind_eq, prod_boole]

section
variable {V W α : Type} [Fintype V] [Fintype W] [DecidableEq V] [DecidableEq W] [Fintype α] {q : ℕ}

theorem expect_sum_fun (f : (V ⊕ W → α) → ℝ) : 𝔼 z, f z = 𝔼 x, 𝔼 y, f (Sum.elim x y) := by
  rw [expect_comp (Equiv.sumArrowEquivProdArrow _ _ _).symm, expect_pair]; /-> ⊢ 𝔼 x, 𝔼 i, f ((Equiv.sumArrowEquivProdArrow V W α).symm (x, i)) = 𝔼 x, 𝔼 y, f (Sum.elim x y) -/ rfl

theorem expect_split {φ : V → W} (h : φ.Injective) (f : (V → α) → ℝ) (g : ({w // w ∉ Set.range φ} → α) → ℝ) :
    𝔼 x : W → α, f (fun v => x (φ v)) * g (fun w => x w) = (𝔼 x, f x) * 𝔼 y, g y := by
  let e := ((Equiv.ofInjective φ h).sumCongr (.refl _)).trans (Equiv.sumCompl (· ∈ Set.range φ))
  rw [expect_mul_expect, ← expect_pair fun z => f z.1 * g z.2,
    expect_comp ((e.symm.arrowCongr (.refl α)).trans (Equiv.sumArrowEquivProdArrow _ _ _))]
  --> ⊢ … = 𝔼 x, f (((e.symm.arrowCongr (Equiv.refl α)).trans (Equiv.sumArrowEquivProdArrow V { a // a ∉ Set.range φ } α)) x).1 * g (((e.symm.arrowCongr (Equiv.refl α)).trans (Equiv.sumArrowEquivProdArrow V { a // a ∉ Set.range φ } α)) x).2
  rfl

theorem expect_inj [Nonempty α] {φ : V → W} (h : φ.Injective) (f : (V → α) → ℝ) :
    𝔼 x : W → α, f (fun v => x (φ v)) = 𝔼 x, f x := by
  simpa using expect_split h f fun _ => 1

def pr (q : ℕ) (e : V → V → Prop) : ℝ := 𝔼 x : V → Fin (q + 1), ind (∀ u v, e u v → (x u).1 + x v ≤ q)

theorem pr_pos (q : ℕ) (e : V → V → Prop) : 0 < pr q e := by
  rw [pr, Fintype.expect_eq_sum_div_card]
  --> ⊢ 0 < (∑ i, ind (∀ (u v : V), e u v → ↑(i u) + ↑(i v) ≤ q)) / ↑(Fintype.card (V → Fin (q + 1)))
  exact div_pos (sum_pos' (fun _ _ => ind_nonneg _) ⟨0, by simp⟩) (by simp; /-> ⊢ 0 < (↑q + 1) ^ Fintype.card V -/ positivity)

theorem pr_le {e : V → V → Prop} {e' : W → W → Prop} {φ : V → W} (h : φ.Injective)
    (H : ∀ u v, e u v → e' (φ u) (φ v) ∨ e' (φ v) (φ u)) : pr q e' ≤ pr q e := by
  rw [pr, pr, ← expect_inj h]
  --> ⊢ 𝔼 x, ind (∀ (u v : W), e' u v → ↑(x u) + ↑(x v) ≤ q) ≤ 𝔼 x, ind (∀ (u v : V), e u v → ↑((fun v => x (φ v)) u) + ↑((fun v => x (φ v)) v) ≤ q)
  exact expect_le_expect fun x _ => ind_mono fun k u v a => (H u v a).elim (k _ _) fun b => by
    --> x : W → Fin (q + 1);  x✝ : x ∈ univ;  k : ∀ (u v : W), e' u v → ↑(x u) + ↑(x v) ≤ q;  u v : V
    --> a : e u v;  b : e' (φ v) (φ u)  ⊢ ↑((fun v => x (φ v)) u) + ↑((fun v => x (φ v)) v) ≤ q
    rw [add_comm]; /-> ⊢ ↑((fun v => x (φ v)) v) + ↑((fun v => x (φ v)) u) ≤ q -/ exact k _ _ b

theorem pr_ge {e : V → V → Prop} {e' : W → W → Prop} {φ : V → W} (h : φ.Injective)
    (H : ∀ u v, e' (φ u) (φ v) → e u v) : pr q e / (q + 1) ^ (Fintype.card W - Fintype.card V) ≤ pr q e' := by
  have : 𝔼 y : {w // w ∉ Set.range φ} → Fin (q + 1), ind (y = 0) = ((q + 1 : ℝ) ^ (Fintype.card W - Fintype.card V))⁻¹ := by
    rw [Fintype.expect_eq_sum_div_card, Fintype.card_fun, Fintype.card_subtype_compl,
      ← Fintype.card_congr (Equiv.ofInjective φ h)]
    --> ⊢ (∑ i, ind (i = 0)) / ↑(Fintype.card (Fin (q + 1)) ^ (Fintype.card W - Fintype.card V)) = …
    simp [ind_eq]
  rw [div_eq_mul_inv, ← this, pr, ← expect_split h]
  --> ⊢ 𝔼 x, ind (∀ (u v : V), e u v → ↑((fun v => x (φ v)) u) + ↑((fun v => x (φ v)) v) ≤ q) * ind ((fun w => x ↑w) = 0) ≤ pr q e'
  refine expect_le_expect fun x _ => (ind_mul _ _).trans_le (ind_mono fun ⟨k, z⟩ u v a => ?_)
  --> x : W → Fin (q + 1);  x✝¹ : x ∈ univ
  --> x✝ : (∀ (u v : V), e u v → ↑((fun v => x (φ v)) u) + ↑((fun v => x (φ v)) v) ≤ q) ∧ (fun w => x ↑w) = 0
  --> u v : W;  a : e' u v;  k : ∀ (u v : V), e u v → ↑((fun v => x (φ v)) u) + ↑((fun v => x (φ v)) v) ≤ q
  --> z : (fun w => x ↑w) = 0  ⊢ ↑(x u) + ↑(x v) ≤ q
  have z (w : W) : (∃ v, φ v = w) ∨ x w = 0 := or_iff_not_imp_left.2 fun h => congrFun z ⟨w, h⟩
  rcases z u with ⟨u, rfl⟩ | b
  --> u : V;  a : e' (φ u) v  ⊢ ↑(x (φ u)) + ↑(x v) ≤ q
  · rcases z v with ⟨v, rfl⟩ | b
    --> v : V;  a : e' (φ u) (φ v)  ⊢ ↑(x (φ u)) + ↑(x (φ v)) ≤ q
    exacts [k _ _ (H _ _ a), by simp [b, Fin.is_le]]
  --> b : x u = 0
  · simp [b, Fin.is_le]

theorem pr_copies (e : V → V → Prop) :
    pr q (fun a b : W × V => a.1 = b.1 ∧ e a.2 b.2) = pr q e ^ Fintype.card W := by
  rw [pr, expect_comp (Equiv.curry _ _ _).symm, pr, ← card_univ, ← prod_const]
  --> ⊢ 𝔼 x, ind (∀ (u v : W × V), u.1 = v.1 ∧ e u.2 v.2 → ↑((Equiv.curry W V (Fin (q + 1))).symm x u) + ↑((Equiv.curry W V (Fin (q + 1))).symm x v) ≤ q) = ∏ _x, 𝔼 x, ind (∀ (u v : V), e u v → ↑(x u) + ↑(x v) ≤ q)
  simp only [Fintype.expect_eq_sum_div_card, prod_div_distrib, Fintype.prod_sum, prod_ind]
  --> ⊢ (∑ x, …) / ↑(Fintype.card (W → V → Fin (q + 1))) = (∑ x, ind (∀ i ∈ univ, ∀ (u v : V), e u v → ↑(x i u) + ↑(x i v) ≤ q)) / ∏ x, ↑(Fintype.card (V → Fin (q + 1)))
  congr! 3
  --> x✝ : W → V → Fin (q + 1);  a✝ : x✝ ∈ univ
  --> ⊢ (∀ (u v : W × V), u.1 = v.1 ∧ e u.2 v.2 → ↑(… x✝ u) + ↑(… x✝ v) ≤ q) ↔ ∀ i ∈ univ, ∀ (u v : V), e u v → ↑(x✝ i u) + ↑(x✝ i v) ≤ q
  · exact ⟨fun h w _ u v k => h (w, u) (w, v) ⟨rfl, k⟩, by rintro h ⟨w, u⟩ ⟨_, v⟩ ⟨⟨⟩, k⟩; /-> h : ∀ i ∈ univ, ∀ (u v : V), e u v → ↑(x✝ i u) + ↑(x✝ i v) ≤ q;  w : W;  u v : V;  k : e (w, u).2 (w, v).2  ⊢ ↑((Equiv.curry W V (Fin (q + 1))).symm x✝ (w, u)) + ↑((Equiv.curry W V (Fin (q + 1))).symm x✝ (w, v)) ≤ q -/ exact h w (mem_univ _) u v k⟩
  --> ⊢ ↑(Fintype.card (W → V → Fin (q + 1))) = ∏ x, ↑(Fintype.card (V → Fin (q + 1)))
  · simp
end

def sqr (q L : ℕ) : ℝ := pr q fun x y : square L => Adjacent x y

theorem card_square (L : ℕ) : Fintype.card (square L) = L ^ 2 := by
  rw [Fintype.card_coe]; /-> ⊢ #(square L) = L ^ 2 -/ simp [square, sq]

theorem mem_square {L : ℕ} {x : Site} : x ∈ square L ↔ (0 ≤ x.1 ∧ x.1 < L) ∧ 0 ≤ x.2 ∧ x.2 < L := by
  simp [square]

theorem adjacent_iff {x y : Site} : Adjacent x y ↔
    x.1 = y.1 ∧ (x.2 = y.2 + 1 ∨ x.2 + 1 = y.2) ∨ x.2 = y.2 ∧ (x.1 = y.1 + 1 ∨ x.1 + 1 = y.1) := by
  simp only [Adjacent, Int.abs_eq_natAbs]; /-> ⊢ ↑(x.1 - y.1).natAbs + ↑(x.2 - y.2).natAbs = 1 ↔ … -/ omega

def Alt {L : ℕ} {β : Type} (r : β → β → Prop) (f : square L → β) : Prop :=
  ∀ x y : square L, Even (x.1.1 + x.1.2) → Adjacent x y → r (f x) (f y)

theorem chance_between (n L : ℕ) : 𝔼 z : square L → Fin (n + 1), ind (Alt (· < ·) z) ≤ chance L ∧
    chance L ≤ 𝔼 z : square L → Fin (n + 1), ind (Alt (· ≤ ·) z) := by
  have e := Fintype.equivFinOfCardEq (card_square L)
  --> e : ↥(square L) ≃ Fin (L ^ 2)
  have h1 (f : square L ≃ Fin (L ^ 2)) : chance L = 𝔼 σ : Equiv.Perm (square L), ind (Alt (· < ·) (σ.trans f)) := by
    refine .trans ?_ (expect_comp (Equiv.equivCongr (.refl _) f) fun g => ind (Alt (· < ·) g))
    --> ⊢ chance L = 𝔼 i, ind (Alt (fun x1 x2 => x1 < x2) ⇑i)
    classical
    rw [Fintype.expect_eq_sum_div_card, Fintype.card_equiv f, card_square, chance, count,
      Nat.card_eq_fintype_card, Fintype.card_subtype, natCast_card_filter]
    --> ⊢ (∑ a, if ∀ (x y : ↥(square L)), Even ((↑x).1 + (↑x).2) → Adjacent ↑x ↑y → a x < a y then 1 else 0) / ↑(L ^ 2).factorial = (∑ i, ind (Alt (fun x1 x2 => x1 < x2) ⇑i)) / ↑(L ^ 2).factorial
    simp only [← ind_eq]; /-> ⊢ (∑ x, ind (∀ (x_1 y : ↥(square L)), Even ((↑x_1).1 + (↑x_1).2) → Adjacent ↑x_1 ↑y → x x_1 < x y)) / ↑(L ^ 2).factorial = … -/ rfl
  have h2 (z : square L → Fin (n + 1)) : ∃ f : square L ≃ Fin (L ^ 2), ∀ u v, f u ≤ f v → z u ≤ z v :=
    ⟨e.trans (Tuple.sort (z ∘ e.symm)).symm, fun u v h => by simpa using Tuple.monotone_sort (z ∘ e.symm) h⟩
  have h3 (F : (square L → Fin (n + 1)) → ℝ) :
      𝔼 z, F z = 𝔼 z : square L → Fin (n + 1), 𝔼 σ : Equiv.Perm (square L), F fun v => z (σ v) := by
    rw [expect_comm]; /-> ⊢ 𝔼 z, F z = 𝔼 j, 𝔼 i, F fun v => i (j v) -/ simp [expect_inj (Equiv.injective _)]
  constructor <;> rw [h3]
  --> ⊢ 𝔼 z, 𝔼 σ, ind (Alt (fun x1 x2 => x1 < x2) fun v => z (σ v)) ≤ chance L
  · refine expect_le univ_nonempty fun z _ => ?_
    --> z : ↥(square L) → Fin (n + 1);  x✝ : z ∈ univ
    obtain ⟨f, h⟩ := h2 z
    --> f : ↥(square L) ≃ Fin (L ^ 2);  h : ∀ (u v : ↥(square L)), f u ≤ f v → z u ≤ z v
    exact h1 f ▸ expect_le_expect fun σ _ => ind_mono fun k x y a b => lt_imp_lt_of_le_imp_le (h _ _) (k x y a b)
  --> ⊢ chance L ≤ 𝔼 z, 𝔼 σ, ind (Alt (fun x1 x2 => x1 ≤ x2) fun v => z (σ v))
  · refine le_expect univ_nonempty fun z _ => ?_
    --> z : ↥(square L) → Fin (n + 1);  x✝ : z ∈ univ
    --> ⊢ chance L ≤ 𝔼 σ, ind (Alt (fun x1 x2 => x1 ≤ x2) fun v => z (σ v))
    obtain ⟨f, h⟩ := h2 z
    --> f : ↥(square L) ≃ Fin (L ^ 2);  h : ∀ (u v : ↥(square L)), f u ≤ f v → z u ≤ z v
    exact h1 f ▸ expect_le_expect fun σ _ => ind_mono fun k x y a b => h _ _ (k x y a b).le

theorem sqr_eq (q L : ℕ) : sqr q L = 𝔼 z : square L → Fin (q + 1), ind (Alt (· ≤ ·) z) := by
  refine Fintype.expect_equiv (.piCongrRight fun x => if Even (x.1.1 + x.1.2) then .refl _ else Fin.revPerm) _ _
    fun z => congrArg ind (propext ?_)
  --> z : ↥(square L) → Fin (q + 1)
  --> ⊢ (∀ (u v : ↥(square L)), (fun x y => Adjacent ↑x ↑y) u v → ↑(z u) + ↑(z v) ≤ q) ↔ Alt (fun x1 x2 => x1 ≤ x2) ((Equiv.piCongrRight fun x => if Even ((↑x).1 + (↑x).2) then Equiv.refl (Fin (q + 1)) else Fin.revPerm) z)
  have o {x y : Site} (h : Adjacent x y) : Even (y.1 + y.2) ↔ ¬Even (x.1 + x.2) := by
    simp only [adjacent_iff, Int.even_iff] at *; /-> h : x.1 = y.1 ∧ (x.2 = y.2 + 1 ∨ x.2 + 1 = y.2) ∨ x.2 = y.2 ∧ (x.1 = y.1 + 1 ∨ x.1 + 1 = y.1)  ⊢ (y.1 + y.2) % 2 = 0 ↔ ¬(x.1 + x.2) % 2 = 0 -/ omega
  trans ∀ x y : square L, Even (x.1.1 + x.1.2) → Adjacent x y → (z x).1 + z y ≤ q
  --> ⊢ … ↔ ∀ (x y : ↥(square L)), Even ((↑x).1 + (↑x).2) → Adjacent ↑x ↑y → ↑(z x) + ↑(z y) ≤ q
  · refine ⟨fun h x y _ => h x y, fun h x y a => ?_⟩
    --> h : ∀ (x y : ↥(square L)), Even ((↑x).1 + (↑x).2) → Adjacent ↑x ↑y → ↑(z x) + ↑(z y) ≤ q
    --> x y : ↥(square L);  a : (fun x y => Adjacent ↑x ↑y) x y
    by_cases c : Even (x.1.1 + x.1.2)
    --> c : Even ((↑x).1 + (↑x).2)
    · exact h x y c a
    --> c : ¬Even ((↑x).1 + (↑x).2)
    · have := h y x ((o a).2 c) (by simpa [Adjacent, abs_sub_comm] using a); /-> this : ↑(z y) + ↑(z x) ≤ q -/ omega
  --> ⊢ (∀ (x y : ↥(square L)), Even ((↑x).1 + (↑x).2) → Adjacent ↑x ↑y → ↑(z x) + ↑(z y) ≤ q) ↔ …
  · refine forall₄_congr fun x y c a => ?_
    --> x y : ↥(square L);  c : Even ((↑x).1 + (↑x).2);  a : Adjacent ↑x ↑y
    --> ⊢ ↑(z x) + ↑(z y) ≤ q ↔ (fun x1 x2 => x1 ≤ x2) (… z x) ((Equiv.piCongrRight fun x => if Even ((↑x).1 + (↑x).2) then Equiv.refl (Fin (q + 1)) else Fin.revPerm) z y)
    simp [c, o a, Fin.le_def]; /-> ⊢ ↑(z x) + ↑(z y) ≤ q ↔ ↑(z x) ≤ q - ↑(z y) -/ omega

theorem chance_le (q L : ℕ) : chance L ≤ sqr q L := sqr_eq q L ▸ (chance_between q L).2

theorem le_chance (q L : ℕ) : ((q + 1) / (q + 1 + 1)) ^ L ^ 2 * sqr q L ≤ chance L := by
  refine le_trans ?_ (chance_between (q + 1) L).1
  --> ⊢ ((↑q + 1) / (↑q + 1 + 1)) ^ L ^ 2 * sqr q L ≤ 𝔼 z, ind (Alt (fun x1 x2 => x1 < x2) z)
  simp only [sqr_eq, Fintype.expect_eq_sum_div_card, Fintype.card_fun, card_square, Fintype.card_fin, div_pow]
  --> ⊢ (↑q + 1) ^ L ^ 2 / (↑q + 1 + 1) ^ L ^ 2 * ((∑ z, ind (Alt (fun x1 x2 => x1 ≤ x2) z)) / ↑((q + 1) ^ L ^ 2)) ≤ (∑ z, ind (Alt (fun x1 x2 => x1 < x2) z)) / ↑((q + 1 + 1) ^ L ^ 2)
  push_cast
  --> ⊢ … * (… / (↑q + 1) ^ L ^ 2) ≤ … / (↑q + 1 + 1) ^ L ^ 2
  rw [mul_comm, div_mul_div_cancel₀ (by positivity)]
  --> ⊢ … / (↑q + 1 + 1) ^ L ^ 2 ≤ …
  gcongr ?_ / _
  --> ⊢ ∑ z, ind (Alt (fun x1 x2 => x1 ≤ x2) z) ≤ ∑ z, ind (Alt (fun x1 x2 => x1 < x2) z)
  let f : (square L → Fin (q + 1)) ↪ (square L → Fin (q + 1 + 1)) :=
    .piCongrRight fun x => if Even (x.1.1 + x.1.2) then Fin.castSuccEmb else Fin.succEmb _
  refine le_trans ?_ (sum_le_univ_sum_of_nonneg (s := univ.map f) fun _ => ind_nonneg _)
  --> ⊢ ∑ z, ind (Alt (fun x1 x2 => x1 ≤ x2) z) ≤ ∑ x ∈ Finset.map f univ, ind (Alt (fun x1 x2 => x1 < x2) x)
  rw [sum_map]
  --> ⊢ ∑ z, ind (Alt (fun x1 x2 => x1 ≤ x2) z) ≤ ∑ x, ind (Alt (fun x1 x2 => x1 < x2) (f x))
  refine sum_le_sum fun z _ => ind_mono fun h x y c a => ?_
  --> z : ↥(square L) → Fin (q + 1);  x✝ : z ∈ univ;  h : Alt (fun x1 x2 => x1 ≤ x2) z;  x y : ↥(square L)
  --> c : Even ((↑x).1 + (↑x).2);  a : Adjacent ↑x ↑y  ⊢ (fun x1 x2 => x1 < x2) (f z x) (f z y)
  have : ¬Even (y.1.1 + y.1.2) := by simp only [adjacent_iff, Int.even_iff] at c a ⊢; /-> c : ((↑x).1 + (↑x).2) % 2 = 0;  a : (↑x).1 = (↑y).1 ∧ ((↑x).2 = (↑y).2 + 1 ∨ (↑x).2 + 1 = (↑y).2) ∨ (↑x).2 = (↑y).2 ∧ ((↑x).1 = (↑y).1 + 1 ∨ (↑x).1 + 1 = (↑y).1)  ⊢ ¬((↑y).1 + (↑y).2) % 2 = 0 -/ omega
  simpa [f, c, this] using h x y c a

theorem sqr_le (q L n : ℕ) : sqr q n ≤ sqr q L ^ ((n / L) ^ 2) := by
  rw [← card_square, sqr, sqr, ← pr_copies]
  --> ⊢ (pr q fun x y => Adjacent ↑x ↑y) ≤ pr q fun a b => a.1 = b.1 ∧ Adjacent ↑a.2 ↑b.2
  have b {a x : ℤ} (h : 0 ≤ a ∧ a < (n / L : ℕ)) (k : 0 ≤ x ∧ x < L) : 0 ≤ a * L + x ∧ a * L + x < n := by
    have : ((n / L : ℕ) : ℤ) * L ≤ n := mod_cast Nat.div_mul_le_self n L
    constructor <;> nlinarith
  have i {a b x y : ℤ} (h : 0 ≤ x ∧ x < L) (k : 0 ≤ y ∧ y < L) (e : a * L + x = b * L + y) : a = b ∧ x = y := by
    obtain rfl : a = b := by apply le_antisymm <;> nlinarith
    --> ⊢ a = a ∧ x = y
    omega
  have m {L : ℕ} (x : square L) := mem_square.1 x.2
  --> m : ∀ {L : ℕ} (x : ↥(square L)), (0 ≤ (↑x).1 ∧ (↑x).1 < ↑L) ∧ 0 ≤ (↑x).2 ∧ (↑x).2 < ↑L
  refine pr_le (φ := fun a => ⟨(a.1.1.1 * L + a.2.1.1, a.1.1.2 * L + a.2.1.2),
    mem_square.2 ⟨b (m _).1 (m _).1, b (m _).2 (m _).2⟩⟩) (fun u v h => ?_) fun u v ⟨h, k⟩ => .inl ?_
  --> u v : ↥(square (n / L)) × ↥(square L)
  --> h : (fun a => ⟨((↑a.1).1 * ↑L + (↑a.2).1, (↑a.1).2 * ↑L + (↑a.2).2), ⋯⟩) u = (fun a => ⟨((↑a.1).1 * ↑L + (↑a.2).1, (↑a.1).2 * ↑L + (↑a.2).2), ⋯⟩) v
  --> ⊢ u = v
  · simp only [Prod.ext_iff, Subtype.ext_iff] at h ⊢
    --> h : (↑u.1).1 * ↑L + (↑u.2).1 = (↑v.1).1 * ↑L + (↑v.2).1 ∧ (↑u.1).2 * ↑L + (↑u.2).2 = (↑v.1).2 * ↑L + (↑v.2).2
    --> ⊢ ((↑u.1).1 = (↑v.1).1 ∧ (↑u.1).2 = (↑v.1).2) ∧ (↑u.2).1 = (↑v.2).1 ∧ (↑u.2).2 = (↑v.2).2
    have := i (m _).1 (m _).1 h.1; have := i (m _).2 (m _).2 h.2; /-> this✝ : (↑u.1).1 = (↑v.1).1 ∧ (↑u.2).1 = (↑v.2).1;  this : (↑u.1).2 = (↑v.1).2 ∧ (↑u.2).2 = (↑v.2).2 -/ omega
  --> u v : ↥(square (n / L)) × ↥(square L);  x✝ : u.1 = v.1 ∧ Adjacent ↑u.2 ↑v.2;  h : u.1 = v.1
  --> k : Adjacent ↑u.2 ↑v.2
  --> ⊢ Adjacent ↑⟨((↑u.1).1 * ↑L + (↑u.2).1, (↑u.1).2 * ↑L + (↑u.2).2), ⋯⟩ ↑⟨((↑v.1).1 * ↑L + (↑v.2).1, (↑v.1).2 * ↑L + (↑v.2).2), ⋯⟩
  · simpa [Adjacent, h] using k

def hard (q : ℕ) (a b : Fin (q + 1)) : ℝ := ind (a.1 + b ≤ q)
def tor (q w m : ℕ) : ℝ := 𝔼 x : Fin m → Fin w → Fin (q + 1), 𝔼 y, zig (zig (hard q)) x y

theorem tor_comm (q w m : ℕ) : tor q w m = tor q m w := by
  refine Fintype.expect_equiv (.piComm _) _ _ fun x => Fintype.expect_equiv (.piComm _) _ _ fun y => ?_
  --> x y : Fin m → Fin w → Fin (q + 1)
  --> ⊢ zig (zig (hard q)) x y = zig (zig (hard q)) ((Equiv.piComm fun a b => Fin (q + 1)) x) ((Equiv.piComm fun a b => Fin (q + 1)) y)
  simp only [zig, ← prod_mul_distrib]
  rw [Finset.prod_comm]
  exact prod_congr rfl fun _ _ => prod_congr rfl fun _ _ => mul_mul_mul_comm ..

def Near {w : ℕ} (a b : Fin w) : Prop := a = b ∨ a = finRotate w b
def TorAdj (w : ℕ) (u v : Fin 2 × Fin w × Fin w) : Prop := u.1 = 0 ∧ v.1 = 1 ∧ Near u.2.1 v.2.1 ∧ Near u.2.2 v.2.2

theorem tor_eq (q w : ℕ) : tor q w w = pr q (TorAdj w) := by
  rw [pr, expect_comp ((Equiv.curry _ _ _).trans <| (Equiv.arrowCongr (.refl _) (.curry _ _ _)).trans (finTwoArrowEquiv _)).symm,
    expect_pair]
  refine expect_ext fun x => expect_ext fun y => ?_
  --> x y : Fin w → Fin w → Fin (q + 1)  ⊢ (long)
  simp only [zig, hard, ind_mul, prod_ind, mem_univ, true_imp_iff]
  refine congrArg ind (propext ⟨?_, fun h n => ?_⟩)
  · rintro h ⟨a, b, c⟩ ⟨d, n, i⟩ k
    --> h : ∀ (i : Fin w), (∀ (i_1 : Fin w), ↑(x i i_1) + ↑(y i i_1) ≤ q ∧ ↑(x i ((finRotate w) i_1)) + ↑(y i i_1) ≤ q) ∧ ∀ (i_1 : Fin w), ↑(x ((finRotate w) i) i_1) + ↑(y i i_1) ≤ q ∧ ↑(x ((finRotate w) i) ((finRotate w) i_1)) + ↑(y i i_1) ≤ q
    --> a : Fin 2;  b c : Fin w;  d : Fin 2;  n i : Fin w;  k : TorAdj w (a, b, c) (d, n, i)  ⊢ (long)
    simp only [TorAdj, Near] at k
    --> k : a = 0 ∧ d = 1 ∧ (b = n ∨ b = (finRotate w) n) ∧ (c = i ∨ c = (finRotate w) i)  ⊢ (long)
    obtain ⟨rfl, rfl, rfl | rfl, rfl | rfl⟩ := k
    exacts [((h _).1 _).1, ((h _).1 _).2, ((h _).2 _).1, ((h _).2 _).2]
  --> n : Fin w
  --> ⊢ (∀ (i : Fin w), ↑(x n i) + ↑(y n i) ≤ q ∧ ↑(x n ((finRotate w) i)) + ↑(y n i) ≤ q) ∧ ∀ (i : Fin w), ↑(x ((finRotate w) n) i) + ↑(y n i) ≤ q ∧ ↑(x ((finRotate w) n) ((finRotate w) i)) + ↑(y n i) ≤ q
  · refine ⟨fun i => ⟨?_, ?_⟩, fun i => ⟨?_, ?_⟩⟩ <;> exact h (0, _, _) (1, n, i) (by simp [TorAdj, Near])

theorem tor_sqr (q L : ℕ) :
    sqr q L ^ 2 / (q + 1) ^ (8 * L + 8) ≤ tor q (L + 2) (L + 2) ∧ tor q (L + 2) (L + 2) ≤ sqr q L ^ 2 := by
  obtain ⟨c, c1, c2⟩ : ∃ c : ℤ → Fin (L + 2), (∀ a b, c a = c b ↔ ((L + 2 : ℕ) : ℤ) ∣ b - a) ∧ ∀ a, finRotate _ (c a) = c (a + 1) :=
    ⟨(Int.cast : ℤ → ZMod (L + 2)), fun a b => ZMod.intCast_eq_intCast_iff_dvd_sub a b (L + 2),
      fun a => (finRotate_apply _).trans (by push_cast; /-> a : ℤ  ⊢ ↑a + 1 = ↑a + 1 -/ rfl)⟩
  --> c : ℤ → Fin (L + 2);  c1 : ∀ (a b : ℤ), c a = c b ↔ ↑(L + 2) ∣ b - a
  --> c2 : ∀ (a : ℤ), (finRotate (L + 2)) (c a) = c (a + 1)
  have key {a b : ℤ} (ha : ((L + 2 : ℕ) : ℤ) ∣ a) (hb : ((L + 2 : ℕ) : ℤ) ∣ b)
      (h : a - b ≤ L ∧ b - a ≤ L ∧ a + b < 2 * L + 4 ∧ -a - b < 2 * L + 4) : a = 0 ∧ b = 0 := by
    have := Int.eq_zero_of_abs_lt_dvd (ha.sub hb) (abs_lt.2 (by omega))
    --> this : a - b = 0
    have := Int.eq_zero_of_abs_lt_dvd ha (abs_lt.2 (by omega))
    --> this : a = 0
    omega
  obtain ⟨X, x1, x2⟩ : ∃ X : Fin 2 × square L → ℤ, (∀ u, u.1.1 = 0 ∧ X u = u.2.1.1 ∨ u.1.1 = 1 ∧ X u = u.2.1.1 + L + 1) ∧
      ∀ u, 0 ≤ X u ∧ X u ≤ 2 * L ∧ (0 ≤ u.2.1.1 ∧ u.2.1.1 < L) ∧ 0 ≤ u.2.1.2 ∧ u.2.1.2 < L :=
    ⟨fun u => if u.1.1 = 0 then u.2.1.1 else u.2.1.1 + L + 1, fun u => by dsimp only; /-> u : Fin 2 × ↥(square L)  ⊢ ↑u.1 = 0 ∧ (if ↑u.1 = 0 then (↑u.2).1 else (↑u.2).1 + ↑L + 1) = (↑u.2).1 ∨ ↑u.1 = 1 ∧ (if ↑u.1 = 0 then (↑u.2).1 else (↑u.2).1 + ↑L + 1) = (↑u.2).1 + ↑L + 1 -/ omega,
      fun u => by have := mem_square.1 u.2.2; dsimp only; /-> u : Fin 2 × ↥(square L);  this : (0 ≤ (↑u.2).1 ∧ (↑u.2).1 < ↑L) ∧ 0 ≤ (↑u.2).2 ∧ (↑u.2).2 < ↑L  ⊢ (0 ≤ if ↑u.1 = 0 then (↑u.2).1 else (↑u.2).1 + ↑L + 1) ∧ (if ↑u.1 = 0 then (↑u.2).1 else (↑u.2).1 + ↑L + 1) ≤ 2 * ↑L ∧ (0 ≤ (↑u.2).1 ∧ (↑u.2).1 < ↑L) ∧ 0 ≤ (↑u.2).2 ∧ (↑u.2).2 < ↑L -/ omega⟩
  let φ (u : Fin 2 × square L) : Fin 2 × Fin (L + 2) × Fin (L + 2) :=
    (⟨((X u + u.2.1.2) % 2).toNat, by omega⟩, c ((X u + u.2.1.2) / 2), c ((X u - u.2.1.2) / 2))
  have hφ : φ.Injective := fun u v h => by
    --> u v : Fin 2 × ↥(square L);  h : φ u = φ v  ⊢ u = v
    simp only [φ, Prod.ext_iff, c1, Subtype.ext_iff, Fin.mk.injEq] at h ⊢
    --> h : ((X u + (↑u.2).2) % 2).toNat = ((X v + (↑v.2).2) % 2).toNat ∧ ↑(L + 2) ∣ (X v + (↑v.2).2) / 2 - (X u + (↑u.2).2) / 2 ∧ ↑(L + 2) ∣ (X v - (↑v.2).2) / 2 - (X u - (↑u.2).2) / 2
    --> ⊢ u.1 = v.1 ∧ (↑u.2).1 = (↑v.2).1 ∧ (↑u.2).2 = (↑v.2).2
    have := x2 u; have := x2 v; have := key h.2.1 h.2.2 (by omega); have := x1 u; have := x1 v
    --> this✝³ : 0 ≤ X u ∧ X u ≤ 2 * ↑L ∧ (0 ≤ (↑u.2).1 ∧ (↑u.2).1 < ↑L) ∧ 0 ≤ (↑u.2).2 ∧ (↑u.2).2 < ↑L
    --> this✝² : 0 ≤ X v ∧ X v ≤ 2 * ↑L ∧ (0 ≤ (↑v.2).1 ∧ (↑v.2).1 < ↑L) ∧ 0 ≤ (↑v.2).2 ∧ (↑v.2).2 < ↑L
    --> this✝¹ : (X v + (↑v.2).2) / 2 - (X u + (↑u.2).2) / 2 = 0 ∧ (X v - (↑v.2).2) / 2 - (X u - (↑u.2).2) / 2 = 0
    --> this✝ : ↑u.1 = 0 ∧ X u = (↑u.2).1 ∨ ↑u.1 = 1 ∧ X u = (↑u.2).1 + ↑L + 1
    --> this : ↑v.1 = 0 ∧ X v = (↑v.2).1 ∨ ↑v.1 = 1 ∧ X v = (↑v.2).1 + ↑L + 1
    omega
  rw [tor_eq, show sqr q L ^ 2 = _ from (pr_copies (W := Fin 2) _).symm]
  --> ⊢ (pr q fun a b => a.1 = b.1 ∧ Adjacent ↑a.2 ↑b.2) / (↑q + 1) ^ (8 * L + 8) ≤ pr q (TorAdj (L + 2)) ∧ pr q (TorAdj (L + 2)) ≤ pr q fun a b => a.1 = b.1 ∧ Adjacent ↑a.2 ↑b.2
  refine ⟨le_trans (le_of_eq ?_) (pr_ge (e := fun a b => a.1 = b.1 ∧ Adjacent a.2 b.2) hφ fun u v h => ?_),
    pr_le hφ fun u v ⟨h, k⟩ => ?_⟩
  --> ⊢ … = (pr q …) / (↑q + 1) ^ (Fintype.card (Fin 2 × Fin (L + 2) × Fin (L + 2)) - Fintype.card (Fin 2 × ↥(square L)))
  · congr 2; simp only [Fintype.card_prod, card_square, Fintype.card_fin]; /-> ⊢ 8 * L + 8 = 2 * ((L + 2) * (L + 2)) - 2 * L ^ 2 -/ grind
  --> u v : Fin 2 × ↥(square L);  h : TorAdj (L + 2) (φ u) (φ v)  ⊢ u.1 = v.1 ∧ Adjacent ↑u.2 ↑v.2
  · simp only [TorAdj, Near, φ, c2, c1, Fin.ext_iff (n := 2), Fin.val_zero, Fin.val_one, adjacent_iff] at h ⊢
    --> h : ((X u + (↑u.2).2) % 2).toNat = 0 ∧ ((X v + (↑v.2).2) % 2).toNat = 1 ∧ (↑(L + 2) ∣ (X v + (↑v.2).2) / 2 - (X u + (↑u.2).2) / 2 ∨ ↑(L + 2) ∣ (X v + (↑v.2).2) / 2 + 1 - (X u + (↑u.2).2) / 2) ∧ (↑(L + 2) ∣ (X v - (↑v.2).2) / 2 - (X u - (↑u.2).2) / 2 ∨ ↑(L + 2) ∣ (X v - (↑v.2).2) / 2 + 1 - (X u - (↑u.2).2) / 2)
    --> ⊢ ↑u.1 = ↑v.1 ∧ ((↑u.2).1 = (↑v.2).1 ∧ ((↑u.2).2 = (↑v.2).2 + 1 ∨ (↑u.2).2 + 1 = (↑v.2).2) ∨ (↑u.2).2 = (↑v.2).2 ∧ ((↑u.2).1 = (↑v.2).1 + 1 ∨ (↑u.2).1 + 1 = (↑v.2).1))
    have := x2 u; have := x2 v
    --> this✝ : 0 ≤ X u ∧ X u ≤ 2 * ↑L ∧ (0 ≤ (↑u.2).1 ∧ (↑u.2).1 < ↑L) ∧ 0 ≤ (↑u.2).2 ∧ (↑u.2).2 < ↑L
    --> this : 0 ≤ X v ∧ X v ≤ 2 * ↑L ∧ (0 ≤ (↑v.2).1 ∧ (↑v.2).1 < ↑L) ∧ 0 ≤ (↑v.2).2 ∧ (↑v.2).2 < ↑L
    obtain ⟨_, _, a | a, b | b⟩ := h <;>
    · have := key a b (by omega); have := x1 u; have := x1 v; omega
  --> u v : Fin 2 × ↥(square L);  x✝ : u.1 = v.1 ∧ Adjacent ↑u.2 ↑v.2;  h : u.1 = v.1
  --> k : Adjacent ↑u.2 ↑v.2  ⊢ TorAdj (L + 2) (φ u) (φ v) ∨ TorAdj (L + 2) (φ v) (φ u)
  · have n (a b : ℤ) (h : b ≤ a ∧ a ≤ b + 1) : Near (c a) (c b) := by
      obtain rfl | rfl : a = b ∨ a = b + 1 := by omega
      --> ⊢ Near (c a) (c a)
      exacts [.inl rfl, .inr (c2 _).symm]
    have : X u - X v = u.2.1.1 - v.2.1.1 := by have := x1 u; have := x1 v; /-> this✝ : ↑u.1 = 0 ∧ X u = (↑u.2).1 ∨ ↑u.1 = 1 ∧ X u = (↑u.2).1 + ↑L + 1;  this : ↑v.1 = 0 ∧ X v = (↑v.2).1 ∨ ↑v.1 = 1 ∧ X v = (↑v.2).1 + ↑L + 1 -/ omega
    rw [adjacent_iff] at k
    --> k : (↑u.2).1 = (↑v.2).1 ∧ ((↑u.2).2 = (↑v.2).2 + 1 ∨ (↑u.2).2 + 1 = (↑v.2).2) ∨ (↑u.2).2 = (↑v.2).2 ∧ ((↑u.2).1 = (↑v.2).1 + 1 ∨ (↑u.2).1 + 1 = (↑v.2).1)
    refine (Int.emod_two_eq (X u + u.2.1.2)).imp ?_ ?_ <;>
      exact fun _ => ⟨Fin.ext (by simp only [φ]; omega), Fin.ext (by simp only [φ]; omega), n _ _ (by omega), n _ _ (by omega)⟩

def rate (L : ℕ) : ℝ := Real.log (chance L) / (L : ℝ) ^ 2

theorem rate_between (q : ℕ) {L : ℕ} (h : 0 < L) :
    Real.log ((q + 1) / (q + 1 + 1)) + Real.log (sqr q L) / L ^ 2 ≤ rate L ∧ rate L ≤ Real.log (sqr q L) / L ^ 2 := by
  have p : 0 < sqr q L := pr_pos ..
  have : 0 < chance L := lt_of_lt_of_le (by positivity) (le_chance q L)
  unfold rate
  --> ⊢ … ≤ Real.log (chance L) / ↑L ^ 2 ∧ Real.log (chance L) / ↑L ^ 2 ≤ Real.log (sqr q L) / ↑L ^ 2
  refine ⟨?_, by grw [chance_le q]⟩
  --> ⊢ Real.log ((↑q + 1) / (↑q + 1 + 1)) + Real.log (sqr q L) / ↑L ^ 2 ≤ Real.log (chance L) / ↑L ^ 2
  grw [← le_chance q, Real.log_mul (by positivity) p.ne', Real.log_pow]
  --> ⊢ … ≤ (↑(L ^ 2) * Real.log ((↑q + 1) / (↑q + 1 + 1)) + Real.log (sqr q L)) / ↑L ^ 2
  push_cast; apply le_of_eq; /-> ⊢ … = (↑L ^ 2 * Real.log ((↑q + 1) / (↑q + 1 + 1)) + Real.log (sqr q L)) / ↑L ^ 2 -/ field_simp

theorem log_sqr_nonpos (q L : ℕ) : Real.log (sqr q L) ≤ 0 :=
  Real.log_nonpos (pr_pos ..).le (expect_le univ_nonempty fun _ _ => ind_le_one _)

theorem eventually_quad {a b : ℝ} (h : a < b) (c d : ℝ) : ∀ᶠ L : ℕ in atTop, 0 < L ∧ a * L ^ 2 + c * L + d ≤ b * L ^ 2 := by
  filter_upwards [eventually_gt_atTop 0, (((tendsto_const_div_atTop_nhds_zero_nat d).const_add c).div_atTop
    tendsto_natCast_atTop_atTop).eventually_lt_const (sub_pos.2 h)] with L p k
  field_simp at k
  exact ⟨p, by linarith⟩

theorem frequently_shift {p : ℕ → Prop} (h : ∀ᶠ n in atTop, p (2 ^ n)) : ∃ᶠ L in atTop, p (L + 2) := by
  have := (tendsto_pow_atTop_atTop_of_one_lt (one_lt_two (α := ℕ))).frequently h.frequently
  --> this : ∃ᶠ (y : ℕ) in atTop, p y
  rwa [← map_add_atTop_eq_nat 2] at this

theorem value_le {q : ℕ} {u : ℝ} (h : ∀ᶠ n in atTop, tor q (2 ^ n) (2 ^ n) ≤ Real.exp (2 * u * (2 ^ n : ℕ) ^ 2 + (2 ^ n : ℕ))) :
    value ≤ u := by
  refine le_of_forall_gt_imp_ge_of_dense fun v hv => le_of_forall_gt_imp_ge_of_dense fun y hy => ?_
  --> v : ℝ;  hv : u < v;  y : ℝ;  hy : v < y  ⊢ value ≤ y
  obtain ⟨L, k, p, e⟩ := ((frequently_shift (p := fun w => tor q w w ≤ Real.exp (2 * u * w ^ 2 + w)) h).and_eventually
    (eventually_quad hv (4 * u + 1 / 2 + 4 * Real.log (q + 1)) (4 * u + 1 + 4 * Real.log (q + 1)))).exists
  --> L : ℕ;  k : tor q (L + 2) (L + 2) ≤ Real.exp (2 * u * ↑(L + 2) ^ 2 + ↑(L + 2));  p : 0 < L
  --> e : u * ↑L ^ 2 + (4 * u + 1 / 2 + 4 * Real.log (↑q + 1)) * ↑L + (4 * u + 1 + 4 * Real.log (↑q + 1)) ≤ v * ↑L ^ 2
  have s : 0 < sqr q L := pr_pos ..
  have k := (Real.log_le_iff_le_exp (by positivity)).2 ((tor_sqr q L).1.trans k)
  --> k : Real.log (sqr q L ^ 2 / (↑q + 1) ^ (8 * L + 8)) ≤ 2 * u * ↑(L + 2) ^ 2 + ↑(L + 2)
  rw [Real.log_div (by positivity) (by positivity), Real.log_pow, Real.log_pow] at k
  --> k : ↑2 * Real.log (sqr q L) - ↑(8 * L + 8) * Real.log (↑q + 1) ≤ 2 * u * ↑(L + 2) ^ 2 + ↑(L + 2)
  push_cast at k
  --> k : 2 * Real.log (sqr q L) - (8 * ↑L + 8) * Real.log (↑q + 1) ≤ 2 * u * (↑L + 2) ^ 2 + (↑L + 2)
  obtain ⟨a, ha⟩ : ∃ a : ℝ, Real.log (sqr q L) = a * L ^ 2 := ⟨Real.log (sqr q L) / L ^ 2, by field_simp⟩
  have L2 : (0 : ℝ) < L ^ 2 := by positivity
  have a1 : a ≤ v := le_of_mul_le_mul_right (by linarith) L2
  have a0 : a ≤ 0 := le_of_mul_le_mul_right (by linarith [log_sqr_nonpos q L]) L2
  refine limsup_le_of_le (u := rate) (isCoboundedUnder_le_of_eventually_le _ (x := Real.log (1 / (1 + 1))) ?_) ?_
  --> ⊢ ∀ᶠ (i : ℕ) in atTop, Real.log (1 / (1 + 1)) ≤ rate i
  · filter_upwards [eventually_gt_atTop 0] with n hn
    --> n : ℕ;  hn : 0 < n  ⊢ Real.log (1 / (1 + 1)) ≤ rate n
    simpa [sqr, pr] using (rate_between 0 hn).1
  --> ⊢ ∀ᶠ (n : ℕ) in atTop, rate n ≤ y
  filter_upwards [eventually_quad (a1.trans_lt hy) (-2 * a * L) 0] with n ⟨hn, e⟩
  --> n : ℕ;  hn : 0 < n;  e : a * ↑n ^ 2 + -2 * a * ↑L * ↑n + 0 ≤ y * ↑n ^ 2
  have : 0 < sqr q n := pr_pos ..
  grw [(rate_between q hn).2, sqr_le q L n, Real.log_pow, ha, div_le_iff₀ (by positivity), ← e]
  --> ⊢ ↑((n / L) ^ 2) * (a * ↑L ^ 2) ≤ a * ↑n ^ 2 + -2 * a * ↑L * ↑n + 0
  have b : (n : ℝ) ≤ L * ((n / L : ℕ) + 1) := mod_cast (Nat.lt_mul_div_succ n p).le
  have : (n : ℝ) ^ 2 - 2 * L * n ≤ (n / L : ℕ) ^ 2 * L ^ 2 := by
    linarith [mul_le_mul_of_nonneg_left b n.cast_nonneg, sq_nonneg (n - L * (n / L : ℕ) : ℝ)]
  push_cast
  --> ⊢ ↑(n / L) ^ 2 * (a * ↑L ^ 2) ≤ a * ↑n ^ 2 + -2 * a * ↑L * ↑n + 0
  linarith [mul_le_mul_of_nonpos_left this a0]

theorem le_value {l C : ℝ}
    (h : ∀ᶠ q in atTop, ∀ᶠ n in atTop, Real.exp (2 * l * (2 ^ n : ℕ) ^ 2 - C * (2 ^ n : ℕ)) ≤ tor q (2 ^ n) (2 ^ n)) :
    l ≤ value := by
  have t := (((tendsto_natCast_div_add_atTop (1 : ℝ)).comp (tendsto_add_atTop_nat 1)).log one_ne_zero)
  --> t : Tendsto (fun x => Real.log (((fun n => ↑n / (↑n + 1)) ∘ fun a => a + 1) x)) atTop (nhds (Real.log 1))
  refine le_of_forall_lt_imp_le_of_dense fun v hv => le_of_tendsto (by simpa using t.add_const v) (h.mono fun q h => ?_)
  --> v : ℝ;  hv : v < l;  q : ℕ
  --> h : ∀ᶠ (n : ℕ) in atTop, Real.exp (2 * l * ↑(2 ^ n) ^ 2 - C * ↑(2 ^ n)) ≤ tor q (2 ^ n) (2 ^ n)
  --> ⊢ Real.log ((↑q + 1) / (↑q + 1 + 1)) + v ≤ value
  refine le_limsup_of_frequently_le (u := rate) ?_ (isBoundedUnder_of_eventually_le (a := 0) ?_)
  --> ⊢ ∃ᶠ (i : ℕ) in atTop, Real.log ((↑q + 1) / (↑q + 1 + 1)) + v ≤ rate i
  · refine ((frequently_shift (p := fun w => Real.exp (2 * l * w ^ 2 - C * w) ≤ tor q w w) h).and_eventually
      (eventually_quad hv (C / 2 - 4 * l) (C - 4 * l))).mono fun L ⟨k, p, e⟩ => ?_
    --> L : ℕ
    --> x✝ : Real.exp (2 * l * ↑(L + 2) ^ 2 - C * ↑(L + 2)) ≤ tor q (L + 2) (L + 2) ∧ 0 < L ∧ v * ↑L ^ 2 + (C / 2 - 4 * l) * ↑L + (C - 4 * l) ≤ l * ↑L ^ 2
    --> k : Real.exp (2 * l * ↑(L + 2) ^ 2 - C * ↑(L + 2)) ≤ tor q (L + 2) (L + 2);  p : 0 < L
    --> e : v * ↑L ^ 2 + (C / 2 - 4 * l) * ↑L + (C - 4 * l) ≤ l * ↑L ^ 2
    --> ⊢ Real.log ((↑q + 1) / (↑q + 1 + 1)) + v ≤ rate L
    have k := Real.log_le_log (Real.exp_pos _) (k.trans (tor_sqr q L).2)
    --> k : Real.log (Real.exp (2 * l * ↑(L + 2) ^ 2 - C * ↑(L + 2))) ≤ Real.log (sqr q L ^ 2)
    simp at k
    --> k : 2 * l * (↑L + 2) ^ 2 ≤ 2 * Real.log (sqr q L) + C * (↑L + 2)
    grw [← (rate_between q p).1, add_le_add_iff_left, le_div_iff₀ (by positivity)]
    --> ⊢ v * ↑L ^ 2 ≤ Real.log (sqr q L)
    linarith
  --> ⊢ ∀ᶠ (x : ℕ) in atTop, rate x ≤ 0
  · filter_upwards [eventually_gt_atTop 0] with n hn
    --> n : ℕ;  hn : 0 < n  ⊢ rate n ≤ 0
    grw [(rate_between 0 hn).2, log_sqr_nonpos, zero_div]

end
end AP

end

section -- AP.Channel


/-! Channels with `n + 1` visible rows, and their moments as networks of factors. -/
namespace AP
open Finset BigOperators Sum
set_option maxHeartbeats 200000
set_option synthInstance.maxSize 2000

/-- A factor is a kind (edge, P, Q, N, G) and three variables. -/
abbrev Net (ι : Type) := List (ℕ × ι × ι × ι)
variable {ι ι' α : Type} {n w : ℕ}

def ren (f : ι → ι') (l : Net ι) : Net ι' := l.map fun e => (e.1, f e.2.1, f e.2.2.1, f e.2.2.2)
def gN (ε : ℕ) (x : Fin (n + 3) → ι) (i j : Bool → ι) : Net ι :=
  [(2 - ε, x (if ε = 0 then 0 else 1), i false, j false),
   (if n % 2 = ε then 2 else 1, x (if n % 2 = ε then .last _ else .castSucc (.last _)), i true, j true)]
def kN (ε : ℕ) (x y : Fin (n + 3) → ι) : Net ι := (List.finRange (n + 2)).map fun a =>
  let v := y (if a.1 % 2 = ε then a.succ else a.castSucc)
  (0, x (if a.1 % 2 = ε then a.castSucc else a.succ), v, v)

abbrev Half (n : ℕ) (ι : Type) := Fin (n + 3) ⊕ Bool ⊕ ι
def stN (ε : ℕ) (l : Net (Half n ι)) : Net (Half n (Half n ι)) :=
  ren (inr ∘ inr) l ++ gN ε (inr ∘ inr ∘ inl) (inr ∘ inr ∘ inr ∘ inl) (inr ∘ inl) ++ kN ε (inr ∘ inr ∘ inl) inl
def ipN (ε : ℕ) (l : Net (Half n ι)) (l' : Net (Half n ι')) : Net (Half n (Bool ⊕ ι ⊕ ι')) :=
  ren (Sum.elim inl (inr ∘ Sum.elim inl (inr ∘ inr ∘ inl))) l ++ gN ε inl (inr ∘ inl) (inr ∘ inr ∘ inl) ++
  ren (Sum.elim inl (inr ∘ inr ∘ Sum.elim inl (inr ∘ inr))) l'
def cyN (n : ℕ) : Net (Fin 2 × Fin (n + 3) ⊕ Fin 2 × Fin (n + 3) ⊕ Fin 2 × Bool ⊕ Fin 2 × Bool) :=
  [0, 1].flatMap fun m => kN 1 (fun a => inl (m, a)) (fun a => inr (inl (m, a))) ++
    kN 1 (fun a => inl (m + 1, a)) (fun a => inr (inl (m, a))) ++
    gN 1 (fun a => inl (m, a)) (fun b => inr (inr (inl (m, b)))) (fun b => inr (inr (inr (m, b)))) ++
    gN 0 (fun a => inr (inl (m, a))) (fun b => inr (inr (inr (m, b)))) (fun b => inr (inr (inl (m + 1, b))))

theorem ren_append (f : ι → α) (l l' : Net ι) : ren f (l ++ l') = ren f l ++ ren f l' := List.map_append
theorem ren_ren (f : ι → α) (g : ι' → ι) (l : Net ι') : ren f (ren g l) = ren (f ∘ g) l := List.map_map
theorem ren_gN (f : ι → α) (ε) (x : Fin (n + 3) → ι) (i j) : ren f (gN ε x i j) = gN ε (f ∘ x) (f ∘ i) (f ∘ j) := rfl
theorem ren_kN (f : ι → α) (ε) (x y : Fin (n + 3) → ι) : ren f (kN ε x y) = kN ε (f ∘ x) (f ∘ y) := List.map_map

noncomputable section
variable [Fintype ι] [Fintype ι'] [Fintype α] [DecidableEq ι] [DecidableEq ι'] (F : ℕ → α → α → α → ℝ)

def ev (l : Net α) : ℝ := (l.map fun e => F e.1 e.2.1 e.2.2.1 e.2.2.2).prod
def Zd (l : Net ι) : ℝ := 𝔼 z : ι → α, ev F (ren z l)
def gF (n ε : ℕ) (x : Fin (n + 3) → α) (i j : Bool → α) : ℝ := ev F (gN ε x i j)
def kF (n ε : ℕ) (x y : Fin (n + 3) → α) : ℝ := ev F (kN ε x y)
def vec (l : Net (Half n ι)) (x : Fin (n + 3) → α) (i : Bool → α) : ℝ := 𝔼 y, ev F (ren (Sum.elim x (Sum.elim i y)) l)
def chan (n : ℕ) : ℕ → ℝ := cyc (gF F n 1) (gF F n 0) (kF F n 1)

theorem ev_append (l l' : Net α) : ev F (l ++ l') = ev F l * ev F l' := by simp [ev]

theorem vec_stN (ε) (l : Net (Half n ι)) : vec F (stN ε l) = step (gF F n ε) (kF F n ε) (vec F l) := by
  ext y j
  --> y : Fin (n + 3) → α;  j : Bool → α  ⊢ vec F (stN ε l) y j = step (gF F n ε) (kF F n ε) (vec F l) y j
  simp only [vec, step, stN, expect_sum_fun, expect_mul, ren_append, ev_append, ren_ren, ren_gN, ren_kN]
  rfl

theorem Zd_ipN (ε) (l : Net (Half n ι)) (l' : Net (Half n ι')) : Zd F (ipN ε l l') = ip (gF F n ε) (vec F l) (vec F l') := by
  simp only [vec, ip, ipN, Zd, expect_sum_fun, expect_mul, ren_append, ev_append, ren_ren, ren_gN, comp_elim]
  simp only [mul_expect]
  rfl

theorem expect_curry (f : (ι × ι' → α) → ℝ) : 𝔼 z, f z = 𝔼 z : ι → ι' → α, f fun a => z a.1 a.2 :=
  expect_comp (Equiv.curry _ _ _).symm f

theorem Zd_cyN : Zd F (cyN n) = chan F n 2 := by
  simp only [Zd, expect_sum_fun, expect_curry, chan, cyc, loop, mul_expect]
  --> ⊢ 𝔼 z, 𝔼 z_1, 𝔼 z_2, 𝔼 z_3, ev F (ren (Sum.elim (fun a => z a.1 a.2) (Sum.elim (fun a => z_1 a.1 a.2) (Sum.elim (fun a => z_2 a.1 a.2) fun a => z_3 a.1 a.2))) (cyN n)) = 𝔼 i, 𝔼 y, 𝔼 i_1, 𝔼 i_2, zig (kF F n 1) i y * ∏ n_1, gF F n 1 (i n_1) (i_1 n_1) (i_2 n_1) * gF F n 0 (y n_1) (i_2 n_1) (i_1 ((finRotate 2) n_1))
  congr! 4
  --> i✝³ : Fin 2 → Fin (n + 3) → α;  a✝³ : i✝³ ∈ univ;  i✝² : Fin 2 → Fin (n + 3) → α;  a✝² : i✝² ∈ univ
  --> i✝¹ : Fin 2 → Bool → α;  a✝¹ : i✝¹ ∈ univ;  i✝ : Fin 2 → Bool → α;  a✝ : i✝ ∈ univ
  --> ⊢ ev F (ren (Sum.elim (fun a => i✝³ a.1 a.2) (Sum.elim (fun a => i✝² a.1 a.2) (Sum.elim (fun a => i✝¹ a.1 a.2) fun a => i✝ a.1 a.2))) (cyN n)) = zig (kF F n 1) i✝³ i✝² * ∏ n_1, gF F n 1 (i✝³ n_1) (i✝¹ n_1) (i✝ n_1) * gF F n 0 (i✝² n_1) (i✝ n_1) (i✝¹ ((finRotate 2) n_1))
  simp [cyN, ren_append, ev_append, ren_gN, ren_kN, zig, gF, kF, Function.comp_def]
  ring

structure Model : Prop where
  symm : ∀ a b, F 0 a b b = F 0 b a a
  gram : ∀ k, k = 1 ∨ k = 2 → Gram (F k)

variable {F}

theorem Model.flip_kF (h : Model F) : flip (kF F n 1) = kF F n 0 := by
  ext x y
  --> x y : Fin (n + 3) → α  ⊢ flip (kF F n 1) x y = kF F n 0 x y
  simp only [flip, kF, kN, ev, List.map_map]
  congr 2; ext a
  --> a : Fin (n + 2)
  --> ⊢ ((fun e => F e.1 e.2.1 e.2.2.1 e.2.2.2) ∘ fun a => (0, y (if ↑a % 2 = 1 then a.castSucc else a.succ), x (if ↑a % 2 = 1 then a.succ else a.castSucc), x (if ↑a % 2 = 1 then a.succ else a.castSucc))) a = ((fun e => F e.1 e.2.1 e.2.2.1 e.2.2.2) ∘ fun a => (0, x (if ↑a % 2 = 0 then a.castSucc else a.succ), y (if ↑a % 2 = 0 then a.succ else a.castSucc), y (if ↑a % 2 = 0 then a.succ else a.castSucc))) a
  rcases Nat.mod_two_eq_zero_or_one a with e | e <;> simpa [e] using h.symm _ _

theorem Model.gram_gF (h : Model F) {ε : ℕ} (e : ε < 2) : Gram (gF F n ε) := by
  obtain ⟨J, _, l, a⟩ := h.gram (2 - ε) (by omega)
  --> J : Type;  w✝ : Fintype J;  l : α → J → α → ℝ
  --> a : ∀ (x i j : α), F (2 - ε) x i j = ∑ e, l x e i * l x e j
  obtain ⟨J', _, l', a'⟩ := h.gram (if n % 2 = ε then 2 else 1) (by split <;> simp)
  --> J' : Type;  w✝ : Fintype J';  l' : α → J' → α → ℝ
  --> a' : ∀ (x i j : α), F (if n % 2 = ε then 2 else 1) x i j = ∑ e, l' x e i * l' x e j
  refine ⟨J × J', inferInstance, fun x e i => l (x (if ε = 0 then 0 else 1)) e.1 (i false) *
    l' (x (if n % 2 = ε then .last _ else .castSucc (.last _))) e.2 (i true), fun x i j => ?_⟩
  --> x : Fin (n + 3) → α;  i j : Bool → α
  --> ⊢ gF F n ε x i j = ∑ e, (fun x e i => l (x (if ε = 0 then 0 else 1)) e.1 (i false) * l' (x (if n % 2 = ε then Fin.last (n + 2) else (Fin.last (n + 1)).castSucc)) e.2 (i true)) x e i * (fun x e i => l (x (if ε = 0 then 0 else 1)) e.1 (i false) * l' (x (if n % 2 = ε then Fin.last (n + 2) else (Fin.last (n + 1)).castSucc)) e.2 (i true)) x e j
  simp [gF, gN, ev, a, a', sum_mul_sum, Fintype.sum_prod_type, mul_mul_mul_comm]

theorem Model.mom (h : Model F) (l l' : Net (Half n ι)) (γ : ℝ) :
    Mom (chan F n) (Zd F (ipN 1 l l) + γ ^ 2 * Zd F (ipN 0 l' l')) (2 * γ * Zd F (ipN 0 (stN 1 l) l'))
      (Zd F (ipN 0 (stN 1 l) (stN 1 l)) + γ ^ 2 * Zd F (ipN 1 (stN 0 l') (stN 0 l'))) := by
  simp only [Zd_ipN, vec_stN, ← h.flip_kF]
  --> ⊢ Mom (chan F n) (ip (gF F n 1) (vec F l) (vec F l) + γ ^ 2 * ip (gF F n 0) (vec F l') (vec F l')) (2 * γ * ip (gF F n 0) (step (gF F n 1) (kF F n 1) (vec F l)) (vec F l')) (ip (gF F n 0) (step (gF F n 1) (kF F n 1) (vec F l)) (step (gF F n 1) (kF F n 1) (vec F l)) + γ ^ 2 * ip (gF F n 1) (step (gF F n 0) (flip (kF F n 1)) (vec F l')) (step (gF F n 0) (flip (kF F n 1)) (vec F l')))
  classical exact mom_cyc (h.gram_gF one_lt_two) (h.gram_gF two_pos) ..

theorem loop_gF (ε ε') (x y : Fin w → Fin (n + 3) → α) : loop (gF F n ε) (gF F n ε') x y =
    loop (F (2 - ε)) (F (2 - ε')) (x · (if ε = 0 then 0 else 1)) (y · (if ε' = 0 then 0 else 1)) *
    loop (F (if n % 2 = ε then 2 else 1)) (F (if n % 2 = ε' then 2 else 1))
      (x · (if n % 2 = ε then .last _ else .castSucc (.last _))) (y · (if n % 2 = ε' then .last _ else .castSucc (.last _))) := by
  simp only [loop, expect_comp (Equiv.arrowCongr (.refl (Fin w)) (.boolArrowEquivProd α)).symm, expect_fun_pair,
    expect_mul_expect, ← prod_mul_distrib]
  congr! 5
  --> i✝³ : Fin w → α;  a✝⁴ : i✝³ ∈ univ;  i✝² : Fin w → α;  a✝³ : i✝² ∈ univ;  i✝¹ : Fin w → α
  --> a✝² : i✝¹ ∈ univ;  i✝ : Fin w → α;  a✝¹ : i✝ ∈ univ;  x✝ : Fin w;  a✝ : x✝ ∈ univ  ⊢ (long)
  simp [gF, gN, ev]; ring

def act (S : α → α → ℝ) (f : α → ℝ) (x : α) : ℝ := 𝔼 y, S x y * f y
def dot (f g : α → ℝ) : ℝ := 𝔼 x, f x * g x

theorem dot_act (S : α → α → ℝ) (f g) : dot (act S f) g = dot f (act (flip S) g) := by
  simp only [dot, act, expect_mul, mul_expect, flip]
  --> ⊢ 𝔼 x, 𝔼 i, S x i * f i * g x = 𝔼 x, 𝔼 i, f x * (S i x * g i)
  rw [expect_comm]; congr! 2; /-> i✝¹ : α;  a✝¹ : i✝¹ ∈ univ;  i✝ : α;  a✝ : i✝ ∈ univ  ⊢ S i✝ i✝¹ * f i✝¹ * g i✝ = f i✝¹ * (S i✝ i✝¹ * g i✝) -/ ring

def path (W : ℕ → α → α → ℝ) (B : α → α → ℝ) : ℕ → α → ℝ
  | 0 => fun x => 𝔼 y, W 0 x y * B x y
  | n + 1 => act (W 0) (path (fun a => W (a + 1)) B n)

theorem expect_cons (f : (Fin (n + 1) → α) → ℝ) : 𝔼 z, f z = 𝔼 a, 𝔼 z, f (Matrix.vecCons a z) := by
  rw [expect_comp (Fin.consEquiv fun _ => _), expect_pair]; /-> ⊢ 𝔼 x, 𝔼 i, f ((Fin.consEquiv fun x => α) (x, i)) = 𝔼 a, 𝔼 z, f (Matrix.vecCons a z) -/ rfl

theorem path_eq (W : ℕ → α → α → ℝ) (B : α → α → ℝ) (x : α) : path W B n x = 𝔼 z : Fin (n + 1) → α,
    (∏ a : Fin (n + 1), W a (Matrix.vecCons x z a.castSucc) (z a)) * B (Matrix.vecCons x z (.castSucc (.last _))) (z (.last _)) := by
  induction n generalizing W x with
  --> ⊢ path W B 0 x = 𝔼 z, … * B (Matrix.vecCons x z (Fin.last 0).castSucc) (z (Fin.last 0))
  | zero => rw [expect_cons]; /-> ⊢ path W B 0 x = 𝔼 a, 𝔼 z, (∏ a_1, W (↑a_1) (Matrix.vecCons x (Matrix.vecCons a z) a_1.castSucc) (Matrix.vecCons a z a_1)) * B (Matrix.vecCons x (Matrix.vecCons a z) (Fin.last 0).castSucc) (Matrix.vecCons a z (Fin.last 0)) -/ simp [path]
  | succ n ih =>
    --> ih : ∀ (W : ℕ → α → α → ℝ) (x : α), path W B n x = 𝔼 z, (∏ a, W (↑a) (Matrix.vecCons x z a.castSucc) (z a)) * B (Matrix.vecCons x z (Fin.last n).castSucc) (z (Fin.last n))
    --> ⊢ path W B (n + 1) x = 𝔼 z, … * B (Matrix.vecCons x z (Fin.last (n + 1)).castSucc) (z (Fin.last (n + 1)))
    rw [expect_cons]
    --> ⊢ path W B (n + 1) x = 𝔼 a, 𝔼 z, (∏ a_1, W (↑a_1) (Matrix.vecCons x (Matrix.vecCons a z) a_1.castSucc) (Matrix.vecCons a z a_1)) * B (Matrix.vecCons x (Matrix.vecCons a z) (Fin.last (n + 1)).castSucc) (Matrix.vecCons a z (Fin.last (n + 1)))
    simp only [path, act, ih, mul_expect, Fin.prod_univ_succ (n := n + 1), mul_assoc]; rfl

theorem expect_path (W : ℕ → α → α → ℝ) (T B : α → α → ℝ) : dot (fun y => 𝔼 x, W 0 x y * T x y) (path (fun a => W (a + 1)) B n) =
    𝔼 z : Fin (n + 3) → α, (∏ a : Fin (n + 2), W a (z a.castSucc) (z a.succ)) * (T (z 0) (z 1) * B (z (.castSucc (.last _))) (z (.last _))) := by
  rw [expect_cons, expect_comm, expect_cons]
  --> ⊢ … = 𝔼 a, 𝔼 z, 𝔼 i, (∏ a_1, W (↑a_1) (Matrix.vecCons i (Matrix.vecCons a z) a_1.castSucc) (Matrix.vecCons i (Matrix.vecCons a z) a_1.succ)) * (T (Matrix.vecCons i (Matrix.vecCons a z) 0) (Matrix.vecCons i (Matrix.vecCons a z) 1) * B (Matrix.vecCons i (Matrix.vecCons a z) (Fin.last (n + 1)).castSucc) (Matrix.vecCons i (Matrix.vecCons a z) (Fin.last (n + 2))))
  simp only [dot, path_eq, mul_expect]
  --> ⊢ 𝔼 i, 𝔼 i_1, (𝔼 x, W 0 x i * T x i) * ((∏ a, W (↑a + 1) (Matrix.vecCons i i_1 a.castSucc) (i_1 a)) * B (Matrix.vecCons i i_1 (Fin.last n).castSucc) (i_1 (Fin.last n))) = …
  simp only [expect_mul, Fin.prod_univ_succ (n := n + 1)]
  exact expect_ext fun _ => expect_ext fun _ => expect_ext fun _ => mul_mul_mul_comm ..

variable [Nonempty α]

theorem Model.mom_ring (h : Model F) (w : ℕ) :
    Mom (fun m => 𝔼 x : Fin m → Fin w → α, 𝔼 y, zig (zig fun a b => F 0 a b b) x y) (chan F 4 w) (chan F 5 w) (chan F 6 w) := by
  classical
  generalize hS : zig (w := w) (fun a b => F 0 a b b) = S
  --> S : (Fin w → α) → (Fin w → α) → ℝ;  hS : (zig fun a b => F 0 a b b) = S
  --> ⊢ Mom (fun m => 𝔼 x, 𝔼 y, zig S x y) (chan F 4 w) (chan F 5 w) (chan F 6 w)
  have rows (n ε : ℕ) (e : ε < 2) : chan F n w =
      let W (a : ℕ) := if a % 2 = ε then S else flip S
      dot (fun y => 𝔼 x, W 0 x y * if ε = 0 then loop (F 2) (F 1) x y else loop (F 1) (F 2) y x)
        (path (fun a => W (a + 1)) (fun x y => if n % 2 = ε then loop (F 2) (F 1) y x else loop (F 1) (F 2) x y) n) := by
    extract_lets W
    --> W : ℕ → (Fin w → α) → (Fin w → α) → ℝ  ⊢ chan F n w = …
    rw [expect_path W]
    --> ⊢ chan F n w = 𝔼 z, (∏ a, W (↑a) (z a.castSucc) (z a.succ)) * ((if ε = 0 then loop (F 2) (F 1) (z 0) (z 1) else loop (F 1) (F 2) (z 1) (z 0)) * if n % 2 = ε then loop (F 2) (F 1) (z (Fin.last (n + 2))) (z (Fin.last (n + 1)).castSucc) else loop (F 1) (F 2) (z (Fin.last (n + 1)).castSucc) (z (Fin.last (n + 2))))
    subst W
    --> ⊢ chan F n w = 𝔼 z, (∏ a, (fun a => if a % 2 = ε then S else flip S) (↑a) (z a.castSucc) (z a.succ)) * …
    trans cyc (gF F n ε) (gF F n (1 - ε)) (kF F n ε) w
    --> ⊢ chan F n w = cyc (gF F n ε) (gF F n (1 - ε)) (kF F n ε) w
    · interval_cases ε
      --> e : 0 < 2  ⊢ chan F n w = cyc (gF F n 0) (gF F n (1 - 0)) (kF F n 0) w
      · rw [← h.flip_kF, cyc_swap]; /-> ⊢ chan F n w = cyc (gF F n (1 - 0)) (gF F n 0) (kF F n 1) w -/ rfl
      --> e : 1 < 2  ⊢ chan F n w = cyc (gF F n 1) (gF F n (1 - 1)) (kF F n 1) w
      · rfl
    --> ⊢ cyc (gF F n ε) (gF F n (1 - ε)) (kF F n ε) w = …
    symm
    --> ⊢ … = cyc (gF F n ε) (gF F n (1 - ε)) (kF F n ε) w
    rw [expect_comp (Equiv.curry _ _ _), ← expect_inj (φ := fun a : Fin (n + 3) × Fin w =>
      if a.1.1 % 2 = ε then inl (a.2, a.1) else inr (a.2, a.1)) (fun a b => by grind)]
    simp only [expect_sum_fun, expect_curry, cyc, loop_gF]
    refine expect_ext fun x => expect_ext fun y => congr_arg₂ _ ?_ ?_
    --> x y : Fin w → Fin (n + 3) → α
    --> ⊢ ∏ x_1, (if ↑x_1 % 2 = ε then S else flip S) ((Equiv.curry (Fin (n + 3)) (Fin w) α) (fun v => Sum.elim (fun a => x a.1 a.2) (fun a => y a.1 a.2) (if ↑v.1 % 2 = ε then inl (v.2, v.1) else inr (v.2, v.1))) x_1.castSucc) ((Equiv.curry (Fin (n + 3)) (Fin w) α) (fun v => Sum.elim (fun a => x a.1 a.2) (fun a => y a.1 a.2) (if ↑v.1 % 2 = ε then inl (v.2, v.1) else inr (v.2, v.1))) x_1.succ) = zig (kF F n ε) x y
    · simp only [zig, kF, kN, ev, List.map_map, ← Fin.prod_univ_def, ← prod_mul_distrib, ← hS]
      rw [Finset.prod_comm]
      refine prod_congr rfl fun a _ => ?_
      --> a : Fin (n + 2);  x✝ : a ∈ univ  ⊢ (long)
      interval_cases ε <;> rcases Nat.mod_two_eq_zero_or_one a with e | e <;> simp [flip, zig, e, Nat.add_mod]
    --> x y : Fin w → Fin (n + 3) → α  ⊢ (long)
    · interval_cases ε <;> rcases Nat.mod_two_eq_zero_or_one n with e | e <;> simp +unfoldPartialApp [e, Nat.add_mod, Function.curry]
  let u := act S (act (flip S) fun x => 𝔼 y, S x y * loop (F 1) (F 2) x y)
  let v := act (flip S) (act S fun y => 𝔼 x, S x y * loop (F 2) (F 1) x y)
  let g (_ : Fin w → α) (_ _ : Unit) : ℝ := 1
  have hg : Gram g := ⟨Unit, inferInstance, fun _ _ _ => 1, by simp [g]⟩
  have e1 (S) (f : _ → ℝ) : step g S (fun x _ => f x) = fun x _ => act (flip S) f x := by
    ext; /-> x✝¹ : Fin w → α;  x✝ : Unit  ⊢ step g S (fun x x_1 => f x) x✝¹ x✝ = act (flip S) f x✝¹ -/ simp [step, act, g, flip, mul_comm]
  --> e1 : ∀ (S : (Fin w → α) → (Fin w → α) → ℝ) (f : (Fin w → α) → ℝ), (step g S fun x x_1 => f x) = fun x x_1 => act (flip S) f x
  have e2 (f f' : _ → ℝ) : ip g (fun x _ => f x) (fun x _ => f' x) = dot f f' := by simp [ip, dot, g]
  --> e2 : ∀ (f f' : (Fin w → α) → ℝ), (ip g (fun x x_1 => f x) fun x x_1 => f' x) = dot f f'
  have e3 : flip (flip S) = S := rfl
  have : chan F 4 w = dot u u ∧ chan F 4 w = dot v v ∧ chan F 5 w = dot (act (flip S) u) v ∧
      chan F 6 w = dot (act (flip S) u) (act (flip S) u) ∧ chan F 6 w = dot (act (flip (flip S)) v) (act (flip (flip S)) v) := by
    refine ⟨(rows _ 1 one_lt_two).trans ?_, (rows _ 0 two_pos).trans ?_, (rows _ 1 one_lt_two).trans ?_,
      (rows _ 1 one_lt_two).trans ?_, (rows _ 0 two_pos).trans ?_⟩ <;>
    · simp [u, v, dot_act, e3, path]; rfl
  obtain ⟨a1, a2, a3, a4, a5⟩ := this
  --> a1 : chan F 4 w = dot u u;  a2 : chan F 4 w = dot v v;  a3 : chan F 5 w = dot (act (flip S) u) v
  --> a4 : chan F 6 w = dot (act (flip S) u) (act (flip S) u)
  --> a5 : chan F 6 w = dot (act (flip (flip S)) v) (act (flip (flip S)) v)
  refine (mom_cyc hg hg S (fun x _ => u x) (fun x _ => v x) 1).scale (1 / 2) (by norm_num)
    (fun k _ => by simp [cyc, loop, g]) ?_ ?_ ?_ <;> simp only [e1, e2] <;> linarith


end
end AP

end

section -- AP.Omega


/-! Independent uniform variables, marginals, and the limit of the discrete networks. -/
namespace AP
open MeasureTheory Filter Function Topology BigOperators
set_option maxHeartbeats 200000
noncomputable section

def μ1 : Measure ℝ := volume.restrict (Set.Ico 0 1)
instance : IsProbabilityMeasure μ1 := ⟨by simp [μ1]⟩
instance : NullSingletonClass μ1 := by unfold μ1; /-> ⊢ NullSingletonClass (volume.restrict (Set.Ico 0 1)) -/ infer_instance
def Ω : Measure (ℕ → ℝ) := .infinitePi fun _ => μ1
instance : IsProbabilityMeasure Ω := by unfold Ω; /-> ⊢ IsProbabilityMeasure (Measure.infinitePi fun x => μ1) -/ infer_instance

variable {X Y : Type} [MeasurableSpace X] [MeasurableSpace Y]

def BM (f : X → ℝ) : Prop := Measurable f ∧ ∃ C, ∀ x, |f x| ≤ C

namespace BM
variable {f g : X → ℝ}
theorem const (c : ℝ) : BM fun _ : X => c := ⟨measurable_const, _, fun _ => le_rfl⟩
theorem mul : BM f → BM g → BM fun x => f x * g x
  | ⟨a, C, b⟩, ⟨c, D, d⟩ => ⟨a.mul c, |C| * D, fun x => by grw [abs_mul, (b x).trans (le_abs_self C), d]⟩
theorem add : BM f → BM g → BM fun x => f x + g x
  | ⟨a, C, b⟩, ⟨c, D, d⟩ => ⟨a.add c, C + D, fun x => by grw [abs_add_le, b, d]⟩
theorem comp (h : BM f) {φ : Y → X} (m : Measurable φ := by fun_prop) : BM fun y => f (φ y) :=
  ⟨h.1.comp m, h.2.imp fun _ h _ => h _⟩
theorem sum {ι : Type} {s : Finset ι} {f : ι → X → ℝ} (h : ∀ i, BM (f i)) : BM fun x => ∑ i ∈ s, f i x := by
  rw [← Finset.sum_fn]; exact Finset.sum_induction f BM (fun _ _ => add) (const 0) fun i _ => h i
theorem prod {ι : Type} {s : Finset ι} {f : ι → X → ℝ} (h : ∀ i, BM (f i)) : BM fun x => ∏ i ∈ s, f i x := by
  rw [← Finset.prod_fn]; exact Finset.prod_induction f BM (fun _ _ => mul) (const 1) fun i _ => h i
theorem ind {p : X → Prop} (h : Measurable p) : BM fun x => AP.ind (p x) :=
  ⟨(Measurable.of_discrete (f := AP.ind)).comp h, 1, fun _ => (abs_of_nonneg (ind_nonneg _)).trans_le (ind_le_one _)⟩
theorem ite (p : Prop) [Decidable p] (a : BM f) (b : BM g) : BM fun x => if p then f x else g x := by
  split_ifs <;> assumption
theorem int (h : BM f) {μ : Measure X} [IsFiniteMeasure μ] : Integrable f μ :=
  h.2.elim fun C k => .of_bound h.1.aestronglyMeasurable C (.of_forall k)
theorem integral {f : X → Y → ℝ} (h : BM fun p : X × Y => f p.1 p.2) {μ : Measure Y} [IsFiniteMeasure μ] :
    BM fun x => ∫ y, f x y ∂μ :=
  ⟨h.1.stronglyMeasurable.integral_prod_right'.measurable, h.2.elim fun _ k =>
    ⟨_, fun x => norm_integral_le_of_norm_le_const (f := f x) (.of_forall fun y => k (x, y))⟩⟩
end BM

theorem mp_update (u : ℕ) : MeasurePreserving (fun p : (ℕ → ℝ) × ℝ => update p.1 u p.2) (Ω.prod μ1) Ω := by
  refine ⟨by fun_prop, Measure.eq_infinitePi _ fun s t h => ?_⟩
  --> s : Finset ℕ;  t : ℕ → Set ℝ;  h : ∀ (i : ℕ), MeasurableSet (t i)
  --> ⊢ (Measure.map (fun p => update p.1 u p.2) (Ω.prod μ1)) ((↑s).pi t) = ∏ i ∈ s, μ1 (t i)
  have : (fun p : (ℕ → ℝ) × ℝ => update p.1 u p.2) ⁻¹' Set.pi s t = Set.pi (s.erase u) t ×ˢ if u ∈ s then t u else .univ := by
    ext; simp [update_apply]; /-> x✝ : (ℕ → ℝ) × ℝ  ⊢ (∀ i ∈ s, (if i = u then x✝.2 else x✝.1 i) ∈ t i) ↔ (∀ i ∈ s, ¬i = u → x✝.1 i ∈ t i) ∧ (u ∈ s → x✝.2 ∈ t u) -/ grind
  rw [Measure.map_apply (by fun_prop) (.pi s.countable_toSet fun _ _ => h _), this, Measure.prod_prod, Ω,
    Measure.infinitePi_pi _ fun _ _ => h _]
  --> ⊢ (∏ i ∈ s.erase u, μ1 (t i)) * μ1 (if u ∈ s then t u else Set.univ) = ∏ i ∈ s, μ1 (t i)
  split_ifs with c <;> simp [c, Finset.prod_erase_mul]

theorem mp_inj {ι : Type} {φ : ι → ℕ} (h : φ.Injective) :
    MeasurePreserving (fun (x : ℕ → ℝ) i => x (φ i)) Ω (.infinitePi fun _ => μ1) :=
  ⟨by fun_prop, Measure.map_infinitePi_infinitePi_of_inj h⟩

theorem mp_integral {μ : Measure X} {ν : Measure Y} {φ : X → Y} (h : MeasurePreserving φ μ ν) {f : Y → ℝ} (m : Measurable f) :
    ∫ y, f y ∂ν = ∫ x, f (φ x) ∂μ := h.2 ▸ integral_map h.1.aemeasurable m.aestronglyMeasurable

theorem BM.update {f : (ℕ → ℝ) → ℝ} (h : BM f) (u : ℕ) : ∫ x, f x ∂Ω = ∫ x, ∫ y, f (update x u y) ∂μ1 ∂Ω :=
  (mp_integral (mp_update u) h.1).trans (integral_prod _ (h.comp (mp_update u).1).int)

theorem ae_coord {p : ℝ → Prop} (h : ∀ᵐ y ∂μ1, p y) : ∀ᵐ x ∂Ω, ∀ u, p (x u) :=
  ae_all_iff.2 fun u => (measurePreserving_eval_infinitePi (fun _ => μ1) u).quasiMeasurePreserving.ae h

theorem ae_generic : ∀ᵐ x ∂Ω, ∀ u v, x u + x v ≠ 1 ∧ (u ≠ v → x u ≠ x v) := by
  refine ae_all_iff.2 fun u => ae_all_iff.2 fun v => ?_
  --> u v : ℕ  ⊢ ∀ᵐ (a : ℕ → ℝ) ∂Ω, a u + a v ≠ 1 ∧ (u ≠ v → a u ≠ a v)
  rw [← (mp_update u).2, ae_map_iff (by fun_prop) (by measurability), Measure.ae_prod_iff_ae_ae (by measurability)]
  --> ⊢ ∀ᵐ (x : ℕ → ℝ) ∂Ω, ∀ᵐ (y : ℝ) ∂μ1, update (x, y).1 u (x, y).2 u + update (x, y).1 u (x, y).2 v ≠ 1 ∧ (u ≠ v → update (x, y).1 u (x, y).2 u ≠ update (x, y).1 u (x, y).2 v)
  filter_upwards with x
  --> x : ℕ → ℝ
  --> ⊢ ∀ᵐ (y : ℝ) ∂μ1, update x u y u + update x u y v ≠ 1 ∧ (u ≠ v → update x u y u ≠ update x u y v)
  filter_upwards [μ1.ae_ne (x v), μ1.ae_ne (1 - x v), μ1.ae_ne (1 / 2)] with y a b c
  --> y : ℝ;  a : y ≠ x v;  b : y ≠ 1 - x v;  c : y ≠ 1 / 2
  grind

def Free (S : ℕ → Prop) (f : (ℕ → ℝ) → ℝ) : Prop := ∀ u, S u → ∀ x y, f (update x u y) = f x

/-- `f` and `h` agree after integrating out the variables in `S`. -/
def Mg (S : ℕ → Prop) (f h : (ℕ → ℝ) → ℝ) : Prop := ∀ g, BM g → Free S g → ∫ x, f x * g x ∂Ω = ∫ x, h x * g x ∂Ω

namespace Mg
variable {S T : ℕ → Prop} {f g h : (ℕ → ℝ) → ℝ}
theorem of_eq (a : ∀ x, f x = h x) : Mg S f h := fun _ _ _ => by simp only [a]
theorem trans (a : Mg S f g) (b : Mg S g h) : Mg S f h := fun g c d => (a g c d).trans (b g c d)
theorem mono (a : Mg S f h) (b : ∀ u, S u → T u) : Mg T f h := fun g c d => a g c fun u e => d u (b u e)
theorem mul (a : Mg S f h) (b : BM g) (c : Free S g) : Mg S (fun x => f x * g x) fun x => h x * g x := fun k d e => by
  --> ⊢ ∫ (x : ℕ → ℝ), (fun x => f x * g x) x * k x ∂Ω = ∫ (x : ℕ → ℝ), (fun x => h x * g x) x * k x ∂Ω
  simpa only [mul_assoc] using a _ (b.mul d) fun u s x y => by simp only [c u s, e u s]
theorem elim (a : BM f) {u : ℕ} (s : S u) : Mg S f fun x => ∫ y, f (update x u y) ∂μ1 := fun g c d => by
  --> ⊢ ∫ (x : ℕ → ℝ), f x * g x ∂Ω = ∫ (x : ℕ → ℝ), (fun x => ∫ (y : ℝ), f (update x u y) ∂μ1) x * g x ∂Ω
  rw [(a.mul c).update u]; /-> ⊢ ∫ (x : ℕ → ℝ), ∫ (y : ℝ), f (update x u y) * g (update x u y) ∂μ1 ∂Ω = … -/ simp only [d u s, integral_mul_const]
theorem perm (a : Mg S f h) (b : BM f) (c : BM h) (e : ℕ ≃ ℕ) (s : ∀ u, S u → T (e u)) :
    Mg T (fun x => f fun u => x (e u)) fun x => h fun u => x (e u) := fun g m d => by
  --> ⊢ ∫ (x : ℕ → ℝ), (fun x => f fun u => x (e u)) x * g x ∂Ω = ∫ (x : ℕ → ℝ), (fun x => h fun u => x (e u)) x * g x ∂Ω
  have k : BM fun x : ℕ → ℝ => g fun u => x (e.symm u) := m.comp
  have := a _ k fun u t x y => (congrArg g (update_comp_equiv x e.symm u y)).trans (d _ (s u t) _ _)
  --> this : ∫ (x : ℕ → ℝ), f x * g fun u => x (e.symm u) ∂Ω = ∫ (x : ℕ → ℝ), h x * g fun u => x (e.symm u) ∂Ω
  simpa using (mp_integral (mp_inj e.injective) (b.mul k).1).symm.trans (this.trans (mp_integral (mp_inj e.injective) (c.mul k).1))
end Mg

variable (F : ℕ → ℝ → ℝ → ℝ → ℝ)

def Zc (l : Net ℕ) : ℝ := ∫ x, ev F (ren x l) ∂Ω
def pt {q : ℕ} (a : Fin (q + 1)) : ℝ := (a + 1 / 2) / (q + 1)
def dis (q k : ℕ) (a b c : Fin (q + 1)) : ℝ := F k (pt a) (pt b) (pt c)
def digit (q : ℕ) (y : ℝ) : Fin (q + 1) := .ofNat _ ⌊y * (q + 1)⌋₊
def BM3 (f : ℝ → ℝ → ℝ → ℝ) : Prop := BM fun p : ℝ × ℝ × ℝ => f p.1 p.2.1 p.2.2

theorem BM3.app {f} (h : BM3 f) {a b c : X → ℝ} (m : Measurable fun x => (a x, b x, c x) := by fun_prop) :
    BM fun x => f (a x) (b x) (c x) := BM.comp h m

@[fun_prop] theorem measurable_digit (q : ℕ) : Measurable (digit q) :=
  measurable_from_nat.comp (Nat.measurable_floor.comp (by fun_prop))

theorem digit_val (q : ℕ) {y : ℝ} (h : y ∈ Set.Ico 0 1) : (digit q y).1 = ⌊y * (q + 1)⌋₊ :=
  Nat.mod_eq_of_lt ((Nat.floor_lt' (by omega)).2 (by push_cast; /-> ⊢ y * (↑q + 1) < ↑q + 1 -/ exact mul_lt_of_lt_one_left (by positivity) h.2))

theorem μ1_digit (q : ℕ) (a) : μ1 (digit q ⁻¹' {a}) = .ofReal (1 / (q + 1)) := by
  have p : (0 : ℝ) < q + 1 := by positivity
  have s : Set.Ico (a / (q + 1) : ℝ) ((a + 1) / (q + 1)) ⊆ .Ico 0 1 :=
    Set.Ico_subset_Ico (by positivity) ((div_le_one p).2 (mod_cast a.2))
  rw [μ1, Measure.restrict_apply' measurableSet_Ico, show 1 / (q + 1 : ℝ) = (a + 1) / (q + 1) - a / (q + 1) by ring,
    ← Real.volume_Ico, ← Set.inter_eq_left.2 s]
  --> ⊢ volume (digit q ⁻¹' {a} ∩ Set.Ico 0 1) = volume (Set.Ico (↑↑a / (↑q + 1)) ((↑↑a + 1) / (↑q + 1)) ∩ Set.Ico 0 1)
  refine congrArg _ (Set.ext fun y => and_congr_left fun h => ?_)
  --> y : ℝ;  h : y ∈ Set.Ico 0 1
  --> ⊢ y ∈ digit q ⁻¹' {a} ↔ y ∈ Set.Ico (↑↑a / (↑q + 1)) ((↑↑a + 1) / (↑q + 1))
  simp [Fin.ext_iff, digit_val q h, Nat.floor_eq_iff (mul_nonneg h.1 p.le), div_le_iff₀ p, lt_div_iff₀ p]

theorem integral_uniform {μ : Measure X} [IsFiniteMeasure μ] [Fintype Y] [MeasurableSingletonClass Y] {d : X → Y} (m : Measurable d)
    (h : ∀ a, μ (d ⁻¹' {a}) = .ofReal (1 / Fintype.card Y)) (f : Y → ℝ) : ∫ x, f (d x) ∂μ = 𝔼 a, f a := by
  rw [← mp_integral ⟨m, rfl⟩ (measurable_of_finite f), integral_fintype .of_finite]
  --> ⊢ ∑ x, (Measure.map d μ).real {x} • f x = 𝔼 a, f a
  simp [Measure.real, Measure.map_apply m, h, Fintype.expect_eq_sum_div_card, inv_mul_eq_div, Finset.sum_div]

structure Cont : Prop where
  edge : ∀ a b c, F 0 a b c = ind (a + b ≤ 1)
  gram : ∀ k, k = 1 ∨ k = 2 → Gram (F k)
  bm : ∀ k, BM3 (F k)
  cont : ∃ s ∈ ae μ1, ∀ k, ∀ a ∈ s, ∀ b ∈ s, ∀ c ∈ s, ContinuousAt (fun p : ℝ × ℝ × ℝ => F (k + 1) p.1 p.2.1 p.2.2) (a, b, c)

variable {F}

theorem Cont.hard (h : Cont F) (q : ℕ) : (fun a b => dis F q 0 a b b) = hard q := by
  ext a b
  --> a b : Fin (q + 1)  ⊢ dis F q 0 a b b = AP.hard q a b
  rw [dis, h.edge, pt, pt, ← add_div, div_le_one (by positivity), add_add_add_comm, add_halves, add_le_add_iff_right]
  --> ⊢ ind (↑↑a + ↑↑b ≤ ↑q) = AP.hard q a b
  norm_cast

theorem Cont.model (h : Cont F) (q : ℕ) : Model (dis F q) :=
  ⟨fun a b => by simp [dis, h.edge, add_comm], fun k e =>
    let ⟨J, i, l, e⟩ := h.gram k e
    ⟨J, i, fun a e b => l (pt a) e (pt b), fun _ _ _ => e _ _ _⟩⟩

theorem Cont.tendsto (h : Cont F) {ι : Type} [Fintype ι] [DecidableEq ι] {φ : ι → ℕ} (i : φ.Injective) {l : Net ι} {l' : Net ℕ}
    (p : (ren φ l).Perm l') : Tendsto (fun q => Zd (dis F q) l) atTop (𝓝 (Zc F l')) := by
  have e (q : ℕ) : Zd (dis F q) l = ∫ x, ev F (ren (fun u => pt (digit q (x u))) l') ∂Ω := by
    rw [Zd, ← integral_uniform (μ := Ω) (d := fun x u => digit q (x (φ u))) (by fun_prop) fun a => ?_]
    --> ⊢ ∫ (x : ℕ → ℝ), ev (dis F q) (ren (fun u => digit q (x (φ u))) l) ∂Ω = …
    · congr; ext x
      --> x : ℕ → ℝ
      --> ⊢ ev (dis F q) (ren (fun u => digit q (x (φ u))) l) = ev F (ren (fun u => pt (digit q (x u))) l')
      refine .trans ?_ ((p.map _).map _).prod_eq
      --> ⊢ … = (List.map (fun e => F e.1 e.2.1 e.2.2.1 e.2.2.2) (List.map (fun e => (e.1, (fun u => pt (digit q (x u))) e.2.1, (fun u => pt (digit q (x u))) e.2.2.1, (fun u => pt (digit q (x u))) e.2.2.2)) (ren φ l))).prod
      simp only [ev, ren, List.map_map]; /-> ⊢ (List.map ((fun e => dis F q e.1 e.2.1 e.2.2.1 e.2.2.2) ∘ fun e => (e.1, digit q (x (φ e.2.1)), digit q (x (φ e.2.2.1)), digit q (x (φ e.2.2.2)))) l).prod = (List.map (… ∘ (fun e => (e.1, pt (digit q (x e.2.1)), pt (digit q (x e.2.2.1)), pt (digit q (x e.2.2.2)))) ∘ fun e => (e.1, φ e.2.1, φ e.2.2.1, φ e.2.2.2)) l).prod -/ rfl
    --> a : ι → Fin (q + 1)
    --> ⊢ Ω ((fun x u => digit q (x (φ u))) ⁻¹' {a}) = ENNReal.ofReal (1 / ↑(Fintype.card (ι → Fin (q + 1))))
    convert (mp_inj i).measure_preimage (s := Set.univ.pi fun u => digit q ⁻¹' {a u})
      (MeasurableSet.univ_pi fun _ => by measurability).nullMeasurableSet using 1
    --> ⊢ … = Ω ((fun x i => x (φ i)) ⁻¹' Set.univ.pi fun u => digit q ⁻¹' {a u})
    · congr 1; ext; /-> x✝ : ℕ → ℝ  ⊢ x✝ ∈ (fun x u => digit q (x (φ u))) ⁻¹' {a} ↔ x✝ ∈ (fun x i => x (φ i)) ⁻¹' … -/ simp [funext_iff]
    --> ⊢ … = (Measure.infinitePi fun x => μ1) (Set.univ.pi fun u => digit q ⁻¹' {a u})
    · simp only [Measure.infinitePi_eq_pi, Measure.pi_pi, μ1_digit]
      --> ⊢ ENNReal.ofReal (1 / ↑(Fintype.card (ι → Fin (q + 1)))) = ∏ x, ENNReal.ofReal (1 / (↑q + 1))
      rw [← ENNReal.ofReal_prod_of_nonneg fun _ _ => by positivity]; /-> ⊢ ENNReal.ofReal (1 / ↑(Fintype.card (ι → Fin (q + 1)))) = ENNReal.ofReal (∏ i, 1 / (↑q + 1)) -/ simp
  obtain ⟨m, C, b⟩ : BM fun x : ℕ → ℝ => ev F (ren x l') := by
    simp only [ev, ren, List.map_map, ← Fin.prod_univ_fun_getElem l']
    --> ⊢ BM fun x => ∏ i, ((fun e => F e.1 e.2.1 e.2.2.1 e.2.2.2) ∘ fun e => (e.1, x e.2.1, x e.2.2.1, x e.2.2.2)) l'[↑i]
    exact .prod fun _ => (h.bm _).app
  simp only [e]
  --> ⊢ Tendsto (fun q => ∫ (x : ℕ → ℝ), ev F (ren (fun u => pt (digit q (x u))) l') ∂Ω) atTop (𝓝 (Zc F l'))
  refine tendsto_integral_of_dominated_convergence (fun _ => C) (fun q => (m.comp (by fun_prop)).aestronglyMeasurable)
    (by simp) (fun _ => .of_forall fun _ => b _) ?_
  --> ⊢ ∀ᵐ (a : ℕ → ℝ) ∂Ω, Tendsto (fun n => ev F (ren (fun u => pt (digit n (a u))) l')) atTop (𝓝 (ev F (ren a l')))
  obtain ⟨s, a, c⟩ := h.cont
  --> s : Set ℝ;  a : s ∈ ae μ1
  --> c : ∀ (k : ℕ), ∀ a ∈ s, ∀ b ∈ s, ∀ c ∈ s, ContinuousAt (fun p => F (k + 1) p.1 p.2.1 p.2.2) (a, b, c)
  filter_upwards [ae_generic, ae_coord a, ae_coord (ae_restrict_mem measurableSet_Ico)] with x g a r
  --> x : ℕ → ℝ;  g : ∀ (u v : ℕ), x u + x v ≠ 1 ∧ (u ≠ v → x u ≠ x v);  a : ∀ (u : ℕ), s (x u)
  --> r : ∀ (u : ℕ), x u ∈ Set.Ico 0 1
  --> ⊢ Tendsto (fun n => ev F (ren (fun u => pt (digit n (x u))) l')) atTop (𝓝 (ev F (ren x l')))
  have t (u : ℕ) : Tendsto (fun q => pt (digit q (x u))) atTop (𝓝 (x u)) := by
    have := tendsto_atTop_add_const_right _ (1 : ℝ) tendsto_natCast_atTop_atTop
    --> this : Tendsto (fun x => ↑x + 1) atTop atTop
    simpa [pt, digit_val _ (r u), add_div] using ((tendsto_nat_floor_mul_div_atTop (r u).1).comp this).add (this.const_div_atTop (1 / 2))
  simp only [ev, ren, List.map_map]
  --> ⊢ Tendsto (fun n => (List.map ((fun e => F e.1 e.2.1 e.2.2.1 e.2.2.2) ∘ fun e => (e.1, pt (digit n (x e.2.1)), pt (digit n (x e.2.2.1)), pt (digit n (x e.2.2.2)))) l').prod) atTop (𝓝 (List.map ((fun e => F e.1 e.2.1 e.2.2.1 e.2.2.2) ∘ fun e => (e.1, x e.2.1, x e.2.2.1, x e.2.2.2)) l').prod)
  refine tendsto_list_prod _ ?_
  --> ⊢ ∀ i ∈ l', Tendsto (fun n => … i) atTop (𝓝 (… i))
  rintro ⟨_ | k, u, v, w⟩ -
  --> u v w : ℕ  ⊢ Tendsto (fun n => … (0, u, v, w)) atTop (𝓝 (… (0, u, v, w)))
  · simp only [comp, h.edge]
    --> ⊢ Tendsto (fun n => ind (pt (digit n (x u)) + pt (digit n (x v)) ≤ 1)) atTop (𝓝 (ind (x u + x v ≤ 1)))
    refine tendsto_nhds_of_eventually_eq ?_
    --> ⊢ ∀ᶠ (x' : ℕ) in atTop, ind (pt (digit x' (x u)) + pt (digit x' (x v)) ≤ 1) = ind (x u + x v ≤ 1)
    rcases (g u v).1.lt_or_gt with k | k
    --> k : x u + x v < 1
    · filter_upwards [((t u).add (t v)).eventually_le_const k] with q e; /-> q : ℕ;  e : pt (digit q (x u)) + pt (digit q (x v)) ≤ 1  ⊢ ind (pt (digit q (x u)) + pt (digit q (x v)) ≤ 1) = ind (x u + x v ≤ 1) -/ simp [e, k.le]
    --> k : 1 < x u + x v
    · filter_upwards [((t u).add (t v)).eventually_const_lt k] with q e; /-> q : ℕ;  e : 1 < pt (digit q (x u)) + pt (digit q (x v))  ⊢ ind (pt (digit q (x u)) + pt (digit q (x v)) ≤ 1) = ind (x u + x v ≤ 1) -/ simp [e.not_ge, k.not_ge]
  --> k u v w : ℕ  ⊢ Tendsto (fun n => … (k + 1, u, v, w)) atTop (𝓝 (… (k + 1, u, v, w)))
  · exact ((c k _ (a u) _ (a v) _ (a w)).tendsto.comp ((t u).prodMk_nhds ((t v).prodMk_nhds (t w))) :)

end
end AP

end

section -- AP.Diagram



/-! Diagrams, and how their integrals change with the level. -/
namespace AP
open Numerics Finset MeasureTheory Function
set_option maxHeartbeats 200000
noncomputable section
variable (F : ℕ → ℝ → ℝ → ℝ → ℝ)

@[simp] theorem mir_mir (c t) : mir c (mir c t) = t := by unfold mir; /-> ⊢ (if c = 0 then if c = 0 then t else 1 - t else 1 - if c = 0 then t else 1 - t) = t -/ split <;> simp
@[simp] theorem mir_zero (t) : mir 0 t = t := rfl
@[fun_prop] theorem continuous_mir (c) : Continuous (mir c) := by unfold mir; /-> ⊢ Continuous fun t => if c = 0 then t else 1 - t -/ split <;> fun_prop
@[fun_prop] theorem measurable_mir (c) : Measurable (mir c) := (continuous_mir c).measurable

theorem integral_μ1 (f : ℝ → ℝ) : ∫ s, f s ∂μ1 = ∫ s in 0..1, f s := by
  rw [μ1, integral_Ico_eq_integral_Ioc, intervalIntegral.integral_of_le zero_le_one]

theorem integral_mir (c) (f : ℝ → ℝ) : ∫ s, f (mir c s) ∂μ1 = ∫ s, f s ∂μ1 := by
  unfold mir; /-> ⊢ ∫ (s : ℝ), f (if c = 0 then s else 1 - s) ∂μ1 = ∫ (s : ℝ), f s ∂μ1 -/ split <;> simp [integral_μ1]

def lit (f u : ℕ) (t y : ℝ) : ℝ := ind ((lab f u = 2 → y ≤ mir (col (fb f) u) t) ∧ (lab f u = 3 → mir (col (fb f) u) t < y))
def Edges (f : ℕ) (x : ℕ → ℝ) : Prop :=
  ∀ u < 40, ∀ v < 40, adj (fb f) u v ≠ 0 → lab f u % 4 ≠ 0 → lab f v % 4 ≠ 0 → x u + x v ≤ 1
def tenAt (f u : ℕ) (t : ℝ) (x : ℕ → ℝ) : ℝ := if lab f u = 0 ∨ kind (fb f) u = 0 then 1 else
  F (kind (fb f) u) (if lab f u = 4 then mir (col (fb f) u) t else x u) (x (bl (fb f) u)) (x (br (fb f) u))
def bare (f : ℕ) (t : ℝ) (x : ℕ → ℝ) : ℝ := ind (Edges f x) * ∏ u ∈ range 40, tenAt F f u t x
def dia (f : ℕ) (t : ℝ) (x : ℕ → ℝ) : ℝ := bare F f t x * ∏ u ∈ range 40, lit f u t (x u)
def pin (d f v : ℕ) (t : ℝ) (x : ℕ → ℝ) : ℝ :=
  bare F d 0 (update x v (mir (col (fb f) v) t)) * ∏ u ∈ (range 40).erase v, lit f u t (x u)
def Live (f u : ℕ) : Prop := u < 68 ∧ lab f u % 4 ≠ 0

theorem adj_comm (b u v) : adj b u v = adj b v u := add_comm ..
theorem bond_ge (b u) : 40 ≤ bl b u ∧ 40 ≤ br b u := ⟨le_add_self, le_add_self⟩

variable {F} {X : Type} [MeasurableSpace X]

theorem bm_lit {f u} {t y : X → ℝ} (a : Measurable t := by fun_prop) (b : Measurable y := by fun_prop) :
    BM fun p => lit f u (t p) (y p) := .ind (by fun_prop)

theorem Cont.bm_bare (h : Cont F) {f} {t : X → ℝ} {x : X → ℕ → ℝ} (a : Measurable t := by fun_prop) (b : Measurable x := by fun_prop) :
    BM fun p => bare F f (t p) (x p) :=
  .mul (.ind (by unfold Edges; fun_prop)) (.prod fun u => .ite _ (.const _) ((h.bm _).app (by split <;> fun_prop)))

theorem Cont.bm_dia (h : Cont F) {f} {t : X → ℝ} {x : X → ℕ → ℝ} (a : Measurable t := by fun_prop) (b : Measurable x := by fun_prop) :
    BM fun p => dia F f (t p) (x p) := .mul h.bm_bare (.prod fun _ => bm_lit)

def sat (σ : ℕ → ℕ) : ℕ → ℕ → Prop
  | 0, _ => True
  | n + 1, c => sat σ n (c / 3) ∧ (c % 3 = 0 ∨ c % 3 = σ n)

theorem sat_zero (σ n) : sat σ n 0 := by induction n <;> simp [sat, *]

theorem sat_decided {σ n a s} (h : sat σ n s) : (meets n a s = 0 → ¬sat σ n a) ∧ (miss n a s = 0 → sat σ n a) := by
  induction n generalizing a s with
  --> h : sat σ 0 s  ⊢ (meets 0 a s = 0 → ¬sat σ 0 a) ∧ (miss 0 a s = 0 → sat σ 0 a)
  | zero => rw [meets]; /-> ⊢ ((if 0 = 0 then 1 else if a % 3 + s % 3 = 3 then 0 else meets (0 - 1) (a / 3) (s / 3)) = 0 → ¬sat σ 0 a) ∧ (miss 0 a s = 0 → sat σ 0 a) -/ simp [sat]
  --> ih : ∀ {a s : ℕ}, sat σ n s → (meets n a s = 0 → ¬sat σ n a) ∧ (miss n a s = 0 → sat σ n a)
  --> h : sat σ (n + 1) s
  --> ⊢ (meets (n + 1) a s = 0 → ¬sat σ (n + 1) a) ∧ (miss (n + 1) a s = 0 → sat σ (n + 1) a)
  | succ n ih => rw [meets, miss, sat]; have := @ih (a / 3) _ h.1; have := h.2; grind

theorem sat_pack (σ f v n) : sat σ n (pack f v n) ↔ ∀ u < n, u = v ∨ 3 < lab f u ∨ lab f u < 2 ∨ lab f u = σ u + 1 := by
  induction n with
  --> ⊢ sat σ 0 (pack f v 0) ↔ ∀ u < 0, u = v ∨ 3 < lab f u ∨ lab f u < 2 ∨ lab f u = σ u + 1
  | zero => simp [sat]
  | succ n ih =>
    --> ih : sat σ n (pack f v n) ↔ ∀ u < n, u = v ∨ 3 < lab f u ∨ lab f u < 2 ∨ lab f u = σ u + 1
    --> ⊢ sat σ (n + 1) (pack f v (n + 1)) ↔ ∀ u < n + 1, u = v ∨ 3 < lab f u ∨ lab f u < 2 ∨ lab f u = σ u + 1
    rw [pack, sat, Nat.forall_lt_succ_right, ← ih, if_neg (by omega), Nat.add_sub_cancel]
    --> ⊢ sat σ n ((3 * pack f v n + if n = v ∨ 3 < lab f n then 0 else lab f n - 1) / 3) ∧ ((3 * pack f v n + if n = v ∨ 3 < lab f n then 0 else lab f n - 1) % 3 = 0 ∨ (3 * pack f v n + if n = v ∨ 3 < lab f n then 0 else lab f n - 1) % 3 = σ n) ↔ sat σ n (pack f v n) ∧ (n = v ∨ 3 < lab f n ∨ lab f n < 2 ∨ lab f n = σ n + 1)
    exact and_congr (iff_of_eq (congrArg _ (by split <;> omega))) (by split <;> omega)

def IndepSet (f : ℕ) (σ : ℕ → ℕ) : Prop := (∀ u, σ u = 1 ∨ σ u = 2) ∧
  ∀ u < 40, ∀ v < 40, adj (fb f) u v ≠ 0 → lab f u % 4 ≠ 0 → lab f v % 4 ≠ 0 → σ u = 2 → σ v = 1

theorem sat_assign {σ f n s} (i : IndepSet f σ) (u) (k : n ≤ 40) (h : sat σ n s) : sat σ n (assign f u (σ u) n s) := by
  induction n generalizing s with
  --> k : 0 ≤ 40;  h : sat σ 0 s  ⊢ sat σ 0 (assign f u (σ u) 0 s)
  | zero => trivial
  | succ n ih =>
    --> ih : ∀ {s : ℕ}, n ≤ 40 → sat σ n s → sat σ n (assign f u (σ u) n s);  k : n + 1 ≤ 40
    --> h : sat σ (n + 1) s  ⊢ sat σ (n + 1) (assign f u (σ u) (n + 1) s)
    rw [assign, sat, if_neg (by omega), Nat.add_sub_cancel]
    refine ⟨by simpa [Nat.mul_add_div] using ih (by omega) h.1, ?_⟩
    --> ⊢ (3 * assign f u (σ u) n (s / 3) + (if n = u then σ u else if σ u = 2 ∧ u < 40 ∧ adj (fb f) u n ≠ 0 ∧ lab f u % 4 ≠ 0 ∧ lab f n % 4 ≠ 0 then 1 else s) % 3) % 3 = 0 ∨ (3 * assign f u (σ u) n (s / 3) + (if n = u then σ u else if σ u = 2 ∧ u < 40 ∧ adj (fb f) u n ≠ 0 ∧ lab f u % 4 ≠ 0 ∧ lab f n % 4 ≠ 0 then 1 else s) % 3) % 3 = σ n
    have := h.2; have := i.1 u; have := fun h => i.2 u h n k
    --> this✝¹ : s % 3 = 0 ∨ s % 3 = σ n;  this✝ : σ u = 1 ∨ σ u = 2
    --> this : u < 40 → adj (fb f) u n ≠ 0 → lab f u % 4 ≠ 0 → lab f n % 4 ≠ 0 → σ u = 2 → σ n = 1
    grind

theorem skip_spec (v i) : skip v i ≤ i ∧ (0 < skip v i → wgt v (skip v i - 1) ≠ 1) ∧ ∀ j < i, skip v i ≤ j → wgt v j = 1 := by
  induction i <;> rw [skip] <;> grind

theorem dpll_sound {σ w v n i s x y} (I : IndepSet (top w) σ) (h : dpll w v n i s x y = 0) (k : sat σ 40 s) :
    ∑ j ∈ Ico (seg w 0) i, (wgt v j - 1 : ℝ) * ind (sat σ 40 (pack (item j) v 40)) = y - x := by
  induction n generalizing i s x y with
  --> h : dpll w v 0 i s x y = 0
  | zero => rw [dpll] at h; simp at h
  | succ n ih =>
    --> ih : ∀ {i s x y : ℕ}, dpll w v n i s x y = 0 → sat σ 40 s → ∑ j ∈ Ico (seg w 0) i, (↑(wgt v j) - 1) * ind (sat σ 40 (pack (item j) v 40)) = ↑y - ↑x
    --> h : dpll w v (n + 1) i s x y = 0
    rw [dpll] at h
    obtain ⟨a, b, c⟩ := skip_spec v i
    --> a : skip v i ≤ i;  b : 0 < skip v i → wgt v (skip v i - 1) ≠ 1
    --> c : ∀ j < i, skip v i ≤ j → wgt v j = 1
    generalize skip v i = m at *
    --> m : ℕ;  a : m ≤ i;  b : 0 < m → wgt v (m - 1) ≠ 1;  c : ∀ j < i, m ≤ j → wgt v j = 1
    rw [← sum_subset (Ico_subset_Ico_right a) fun j p q => by simp [c j (by grind) (by grind)]]
    --> ⊢ ∑ x ∈ Ico (seg w 0) m, (↑(wgt v x) - 1) * ind (sat σ 40 (pack (item x) v 40)) = ↑y - ↑x
    simp only [Nat.add_one_ne_zero, if_false, Nat.add_sub_cancel] at h
    by_cases l : m ≤ seg w 0
    --> l : m ≤ seg w 0
    · simp_all
    --> l : ¬m ≤ seg w 0
    obtain ⟨m, rfl⟩ : ∃ k, m = k + 1 := ⟨m - 1, by omega⟩
    --> ⊢ ∑ x ∈ Ico (seg w 0) (m + 1), (↑(wgt v x) - 1) * ind (sat σ 40 (pack (item x) v 40)) = ↑y - ↑x
    rw [if_neg l, cube, if_neg (b (by omega)), Nat.add_sub_cancel] at h
    have d := sat_decided (a := pack (item m) v 40) k
    --> d : (meets 40 (pack (item m) v 40) s = 0 → ¬sat σ 40 (pack (item m) v 40)) ∧ (miss 40 (pack (item m) v 40) s = 0 → sat σ 40 (pack (item m) v 40))
    have : ∀ n a s, miss n a s ≤ n := by clear * -; intro n; /-> ⊢ ∀ (a s : ℕ), miss n a s ≤ n -/ induction n <;> intro a s <;> rw [miss] <;> grind
    have e := this 40 (pack (item m) v 40) s
    --> e : miss 40 (pack (item m) v 40) s ≤ 40
    by_cases p : meets 40 (pack (item m) v 40) s = 0 <;> simp only [p, if_true, if_false] at h
    --> p : meets 40 (pack (item m) v 40) s = 0;  h : dpll w v n m s x y = 0
    · rw [sum_Ico_succ_top (by omega), ih h k]; /-> ⊢ ↑y - ↑x + (↑(wgt v m) - 1) * ind (sat σ 40 (pack (item m) v 40)) = ↑y - ↑x -/ simp [d.1 p]
    --> p : ¬meets 40 (pack (item m) v 40) s = 0
    --> h : (if miss 40 (pack (item m) v 40) s = 99 then dpll w v n m s x y else if miss 40 (pack (item m) v 40) s = 0 then dpll w v n m s (x + wgt v m) (y + 1) else dpll w v n (m + 1) (assign (top w) (miss 40 (pack (item m) v 40) s - 1) 1 40 s) x y + dpll w v n (m + 1) (assign (top w) (miss 40 (pack (item m) v 40) s - 1) 2 40 s) x y) = 0
    rw [if_neg (by omega)] at h
    --> h : (if miss 40 (pack (item m) v 40) s = 0 then … else …) = 0
    by_cases q : miss 40 (pack (item m) v 40) s = 0 <;> simp only [q, if_true, if_false] at h
    --> q : miss 40 (pack (item m) v 40) s = 0;  h : dpll w v n m s (x + wgt v m) (y + 1) = 0
    · rw [sum_Ico_succ_top (by omega), ih h k]; simp [d.2 q]; /-> ⊢ ↑y + 1 - (↑x + ↑(wgt v m)) + (↑(wgt v m) - 1) = ↑y - ↑x -/ ring
    --> q : ¬miss 40 (pack (item m) v 40) s = 0
    --> h : dpll w v n (m + 1) (assign (top w) (miss 40 (pack (item m) v 40) s - 1) 1 40 s) x y + dpll w v n (m + 1) (assign (top w) (miss 40 (pack (item m) v 40) s - 1) 2 40 s) x y = 0
    · generalize miss _ _ _ = u at h
      --> u : ℕ
      --> h : dpll w v n (m + 1) (assign (top w) (u - 1) 1 40 s) x y + dpll w v n (m + 1) (assign (top w) (u - 1) 2 40 s) x y = 0
      have := sat_assign I (u - 1) le_rfl k
      --> this : sat σ 40 (assign (top w) (u - 1) (σ (u - 1)) 40 s)
      rcases I.1 (u - 1) with e | e <;> rw [e] at this <;> exact ih (by omega) this

theorem prod_jump (S : Finset ℕ) (a b τ : ℕ → ℝ) (h : τ.Injective) (t : ℝ) :
    ∏ u ∈ S, (a u + b u * ind (τ u ≤ t)) =
      ∏ u ∈ S, a u + ∑ v ∈ S, b v * (ind (τ v ≤ t) * ∏ u ∈ S.erase v, (a u + b u * ind (τ u ≤ τ v))) := by
  induction S using Finset.induction_on_max_value τ with
  --> ⊢ ∏ u ∈ ∅, (a u + b u * ind (τ u ≤ t)) = ∏ u ∈ ∅, a u + ∑ v ∈ ∅, b v * (ind (τ v ≤ t) * ∏ u ∈ ∅.erase v, (a u + b u * ind (τ u ≤ τ v)))
  | empty => simp
  | insert m S n k ih =>
    --> m : ℕ;  n : m ∉ S;  k : ∀ x ∈ S, τ x ≤ τ m
    --> ih : ∏ u ∈ S, (a u + b u * ind (τ u ≤ t)) = ∏ u ∈ S, a u + ∑ v ∈ S, b v * (ind (τ v ≤ t) * ∏ u ∈ S.erase v, (a u + b u * ind (τ u ≤ τ v)))
    --> ⊢ ∏ u ∈ insert m S, (a u + b u * ind (τ u ≤ t)) = ∏ u ∈ insert m S, a u + ∑ v ∈ insert m S, b v * (ind (τ v ≤ t) * ∏ u ∈ (insert m S).erase v, (a u + b u * ind (τ u ≤ τ v)))
    rw [prod_insert n, prod_insert n, sum_insert n, erase_insert n, add_mul, add_comm (b m * _) (∑ _ ∈ S, _), ← add_assoc]
    --> ⊢ a m * ∏ x ∈ S, (a x + b x * ind (τ x ≤ t)) + b m * ind (τ m ≤ t) * ∏ x ∈ S, (a x + b x * ind (τ x ≤ t)) = a m * ∏ x ∈ S, a x + ∑ x ∈ S, b x * (ind (τ x ≤ t) * ∏ u ∈ (insert m S).erase x, (a u + b u * ind (τ u ≤ τ x))) + b m * (ind (τ m ≤ t) * ∏ u ∈ S, (a u + b u * ind (τ u ≤ τ m)))
    congr 1
    --> ⊢ a m * ∏ x ∈ S, (a x + b x * ind (τ x ≤ t)) = a m * ∏ x ∈ S, a x + ∑ x ∈ S, b x * (ind (τ x ≤ t) * ∏ u ∈ (insert m S).erase x, (a u + b u * ind (τ u ≤ τ x)))
    · rw [ih, mul_add, mul_sum]
      --> ⊢ a m * ∏ u ∈ S, a u + ∑ i ∈ S, a m * (b i * (ind (τ i ≤ t) * ∏ u ∈ S.erase i, (a u + b u * ind (τ u ≤ τ i)))) = …
      refine congrArg _ (sum_congr rfl fun v s => ?_)
      --> v : ℕ;  s : v ∈ S
      --> ⊢ a m * (b v * (ind (τ v ≤ t) * ∏ u ∈ S.erase v, (a u + b u * ind (τ u ≤ τ v)))) = b v * (ind (τ v ≤ t) * ∏ u ∈ (insert m S).erase v, (a u + b u * ind (τ u ≤ τ v)))
      have : m ≠ v := by grind
      simp [erase_insert_of_ne this, n, ((k v s).lt_of_ne' (h.ne this)).not_ge]; /-> ⊢ … = b v * (ind (τ v ≤ t) * (a m * ∏ u ∈ S.erase v, (a u + b u * ind (τ u ≤ τ v)))) -/ ring
    --> ⊢ b m * ind (τ m ≤ t) * ∏ x ∈ S, (a x + b x * ind (τ x ≤ t)) = b m * (ind (τ m ≤ t) * ∏ u ∈ S, (a u + b u * ind (τ u ≤ τ m)))
    · by_cases c : τ m ≤ t <;> simp only [c, ind_true, ind_false, mul_zero, zero_mul, mul_one, one_mul]
      --> c : τ m ≤ t
      --> ⊢ b m * ∏ x ∈ S, (a x + b x * ind (τ x ≤ t)) = b m * ∏ u ∈ S, (a u + b u * ind (τ u ≤ τ m))
      exact congrArg _ (prod_congr rfl fun u s => by simp [k u s, (k u s).trans c])

theorem lit_eq (f u) {t y : ℝ} (c : col (fb f) u < 2) (h : mir (col (fb f) u) y ≠ t) :
    lit f u t y = ends f u 0 + (ends f u 1 - ends f u 0) * ind (mir (col (fb f) u) y ≤ t) := by
  simp only [lit, ends, ind_eq, mir] at h ⊢
  --> h : (if col (fb f) u = 0 then y else 1 - y) ≠ t
  --> ⊢ (if (lab f u = 2 → y ≤ if col (fb f) u = 0 then t else 1 - t) ∧ (lab f u = 3 → (if col (fb f) u = 0 then t else 1 - t) < y) then 1 else 0) = ↑(if lab f u = 2 + (col (fb f) u + 0) % 2 then 0 else 1) + (↑(if lab f u = 2 + (col (fb f) u + 1) % 2 then 0 else 1) - ↑(if lab f u = 2 + (col (fb f) u + 0) % 2 then 0 else 1)) * if (if col (fb f) u = 0 then y else 1 - y) ≤ t then 1 else 0
  interval_cases col (fb f) u <;> push_cast <;> grind

def flux (F : ℕ → ℝ → ℝ → ℝ → ℝ) (g : (ℕ → ℝ) → ℝ) (t : ℝ) (d f v : ℕ) (p : ℝ × (ℕ → ℝ)) : ℝ :=
  ind (p.1 ≤ t) * (pin F d f v p.1 p.2 * g p.2)

theorem Cont.bm_flux (h : Cont F) {g} (m : BM g) {t d f v} : BM (flux F g t d f v) :=
  .mul (.ind (by fun_prop)) (.mul (.mul h.bm_bare (.prod fun _ => bm_lit)) m.comp)

theorem Cont.jump (h : Cont F) {g d f} (m : BM g) (c : ∀ u < 40, col (fb f) u < 2 ∧ (lab f u = 0 ∨ Live d u)) (fr : Free (Live d) g) (t : ℝ) :
    ∫ x, bare F d 0 x * (∏ u ∈ range 40, lit f u t (x u)) * g x ∂Ω = (∏ u ∈ range 40, (ends f u 0 : ℝ)) * ∫ x, bare F d 0 x * g x ∂Ω +
      ∑ v ∈ range 40, (ends f v 1 - ends f v 0) * ∫ p, flux F g t d f v p ∂μ1.prod Ω := by
  let τ (x : ℕ → ℝ) (u) := mir (col (fb f) u) (x u)
  let H (v x) := ind (τ x v ≤ t) * (bare F d 0 x * (∏ u ∈ (range 40).erase v, lit f u (τ x v) (x u)) * g x)
  have b (v) : BM (H v) := .mul (.ind (by fun_prop)) (.mul (.mul h.bm_bare (.prod fun _ => bm_lit)) m)
  trans ∫ x, (∏ u ∈ range 40, (ends f u 0 : ℝ)) * (bare F d 0 x * g x) + ∑ v ∈ range 40, (ends f v 1 - ends f v 0) * H v x ∂Ω
  --> ⊢ … = ∫ (x : ℕ → ℝ), (∏ u ∈ range 40, ↑(ends f u 0)) * (bare F d 0 x * g x) + ∑ v ∈ range 40, (↑(ends f v 1) - ↑(ends f v 0)) * H v x ∂Ω
  · refine integral_congr_ae ?_
    --> ⊢ (fun x => …) =ᵐ[Ω] fun x => …
    filter_upwards [ae_generic, ae_coord (μ1.ae_ne t), ae_coord (μ1.ae_ne (1 - t))] with x p q r
    --> x : ℕ → ℝ;  p : ∀ (u v : ℕ), x u + x v ≠ 1 ∧ (u ≠ v → x u ≠ x v);  q : ∀ (u : ℕ), x u ≠ t
    --> r : ∀ (u : ℕ), x u ≠ 1 - t
    --> ⊢ (bare F d 0 x * ∏ u ∈ range 40, lit f u t (x u)) * g x = (∏ u ∈ range 40, ↑(ends f u 0)) * (bare F d 0 x * g x) + ∑ v ∈ range 40, (↑(ends f v 1) - ↑(ends f v 0)) * H v x
    have i : (τ x).Injective := fun u v => by have := p u v; simp only [τ, mir]; /-> u v : ℕ;  this : x u + x v ≠ 1 ∧ (u ≠ v → x u ≠ x v)  ⊢ ((if col (fb f) u = 0 then x u else 1 - x u) = if col (fb f) v = 0 then x v else 1 - x v) → u = v -/ grind
    rw [prod_congr rfl fun u k => lit_eq f u (c u (mem_range.1 k)).1 (by have := q u; have := r u; unfold mir; /-> u : ℕ;  k : u ∈ range 40;  this✝ : x u ≠ t;  this : x u ≠ 1 - t  ⊢ (if col (fb f) u = 0 then x u else 1 - x u) ≠ t -/ grind),
      prod_jump _ _ _ _ i, mul_add, add_mul, mul_sum, sum_mul]
    --> ⊢ (bare F d 0 x * ∏ u ∈ range 40, ↑(ends f u 0)) * g x + ∑ i ∈ range 40, bare F d 0 x * ((↑(ends f i 1) - ↑(ends f i 0)) * (ind (τ x i ≤ t) * ∏ u ∈ (range 40).erase i, (↑(ends f u 0) + (↑(ends f u 1) - ↑(ends f u 0)) * ind (τ x u ≤ τ x i)))) * g x = …
    refine congr_arg₂ _ (by ring) (sum_congr rfl fun v _ => ?_)
    --> v : ℕ;  x✝ : v ∈ range 40
    --> ⊢ bare F d 0 x * ((↑(ends f v 1) - ↑(ends f v 0)) * (ind (τ x v ≤ t) * ∏ u ∈ (range 40).erase v, (↑(ends f u 0) + (↑(ends f u 1) - ↑(ends f u 0)) * ind (τ x u ≤ τ x v)))) * g x = …
    simp only [H]
    --> ⊢ … = (↑(ends f v 1) - ↑(ends f v 0)) * (ind (τ x v ≤ t) * ((bare F d 0 x * ∏ u ∈ (range 40).erase v, lit f u (τ x v) (x u)) * g x))
    rw [prod_congr rfl fun u k => lit_eq f u (c u (mem_range.1 (mem_of_mem_erase k))).1 (i.ne (ne_of_mem_erase k))]
    --> ⊢ … = (↑(ends f v 1) - ↑(ends f v 0)) * (ind (τ x v ≤ t) * ((bare F d 0 x * ∏ u ∈ (range 40).erase v, (↑(ends f u 0) + (↑(ends f u 1) - ↑(ends f u 0)) * ind (mir (col (fb f) u) (x u) ≤ τ x v))) * g x))
    ring
  --> ⊢ ∫ (x : ℕ → ℝ), (∏ u ∈ range 40, ↑(ends f u 0)) * (bare F d 0 x * g x) + ∑ v ∈ range 40, (↑(ends f v 1) - ↑(ends f v 0)) * H v x ∂Ω = …
  rw [integral_add (BM.mul (.const _) (.mul h.bm_bare m)).int (BM.sum fun v => .mul (.const _) (b v)).int,
    integral_finsetSum _ fun v _ => (BM.mul (.const _) (b v)).int, integral_const_mul]
  --> ⊢ (∏ u ∈ range 40, ↑(ends f u 0)) * ∫ (a : ℕ → ℝ), bare F d 0 a * g a ∂Ω + ∑ i ∈ range 40, ∫ (a : ℕ → ℝ), (↑(ends f i 1) - ↑(ends f i 0)) * H i a ∂Ω = …
  refine congrArg _ (sum_congr rfl fun v k => ?_)
  --> v : ℕ;  k : v ∈ range 40  ⊢ ∫ (a : ℕ → ℝ), (↑(ends f v 1) - ↑(ends f v 0)) * H v a ∂Ω = …
  rcases (c v (mem_range.1 k)).2 with l | l
  --> l : lab f v = 0
  · simp [ends, l, eq_comm (a := 0)]
  --> l : Live d v
  rw [integral_const_mul, (b v).update v, integral_prod_symm _ (h.bm_flux m).int]
  --> ⊢ (↑(ends f v 1) - ↑(ends f v 0)) * ∫ (x : ℕ → ℝ), ∫ (y : ℝ), H v (update x v y) ∂μ1 ∂Ω = (↑(ends f v 1) - ↑(ends f v 0)) * ∫ (y : ℕ → ℝ), ∫ (x : ℝ), flux F g t d f v (x, y) ∂μ1 ∂Ω
  congr! 3 with x
  --> x : ℕ → ℝ  ⊢ ∫ (y : ℝ), H v (update x v y) ∂μ1 = ∫ (x_1 : ℝ), flux F g t d f v (x_1, x) ∂μ1
  rw [← integral_mir (col (fb f) v)]
  --> ⊢ ∫ (s : ℝ), H v (update x v (mir (col (fb f) v) s)) ∂μ1 = ∫ (x_1 : ℝ), flux F g t d f v (x_1, x) ∂μ1
  simp only [H, τ, flux, pin, fr v l, update_self, mir_mir]
  --> ⊢ ∫ (s : ℝ), ind (s ≤ t) * ((bare F d 0 (update x v (mir (col (fb f) v) s)) * ∏ x_1 ∈ (range 40).erase v, lit f x_1 s (update x v (mir (col (fb f) v) s) x_1)) * g x) ∂μ1 = ∫ (x_1 : ℝ), ind (x_1 ≤ t) * ((bare F d 0 (update x v (mir (col (fb f) v) x_1)) * ∏ x_2 ∈ (range 40).erase v, lit f x_2 x_1 (x x_2)) * g x) ∂μ1
  congr! 6 with s u k
  --> s : ℝ;  u : ℕ;  k : u ∈ (range 40).erase v
  --> ⊢ lit f u s (update x v (mir (col (fb f) v) s) u) = lit f u s (x u)
  rw [update_of_ne (ne_of_mem_erase k)]

variable [Ok] {w : ℕ}

theorem pin_sum (hw : w < nw) (c : c0 w ≠ 0) {v} (hv : v < 40) (b : ∀ i ∈ Ico (seg w 0) (seg w (nt w + 1)), fb (item i) = fb (top w)) (t x) :
    ∑ i ∈ Ico (seg w 0) (seg w (nt w + 1)), (wgt v i - 1 : ℝ) * pin F (top w) (item i) v t x = 0 := by
  by_cases e : Edges (top w) (update x v (mir (col (fb (top w)) v) t))
  swap; /-> e : ¬Edges (top w) (update x v (mir (col (fb (top w)) v) t)) -/ exact sum_eq_zero fun i k => by simp [pin, bare, b i k, e]
  --> e : Edges (top w) (update x v (mir (col (fb (top w)) v) t))
  let σ (u) := if u = v ∨ mir (col (fb (top w)) u) t < x u then 2 else 1
  have I : IndepSet (top w) σ := ⟨fun u => by simp only [σ]; split <;> simp, fun p hp q hq a l l' => by
    --> p : ℕ;  hp : p < 40;  q : ℕ;  hq : q < 40;  a : adj (fb (top w)) p q ≠ 0;  l : lab (top w) p % 4 ≠ 0
    --> l' : lab (top w) q % 4 ≠ 0  ⊢ σ p = 2 → σ q = 1
    have k := e p hp q hq a l l'
    --> k : update x v (mir (col (fb (top w)) v) t) p + update x v (mir (col (fb (top w)) v) t) q ≤ 1
    have := (Ok.block _ (Ok.diagram _ ((Ok.cubes w hw).resolve_left c).1) p hp).2 q hq
    --> this : adj (fb (top w)) p q = 0 ∨ col (fb (top w)) p + col (fb (top w)) q = 1
    simp only [σ, mir, update_apply] at k ⊢
    --> k : ((if p = v then if col (fb (top w)) v = 0 then t else 1 - t else x p) + if q = v then if col (fb (top w)) v = 0 then t else 1 - t else x q) ≤ 1
    --> ⊢ (if p = v ∨ (if col (fb (top w)) p = 0 then t else 1 - t) < x p then 2 else 1) = 2 → (if q = v ∨ (if col (fb (top w)) q = 0 then t else 1 - t) < x q then 2 else 1) = 1
    clear * - k this a; grind⟩
  have := dpll_sound I ((Ok.boolean v hv w hw).resolve_left c) (by simpa [σ] using sat_assign I v le_rfl (sat_zero ..))
  --> this : ∑ j ∈ Ico (seg w 0) (seg w (nt w + 1)), (↑(wgt v j) - 1) * ind (sat σ 40 (pack (item j) v 40)) = ↑0 - ↑0
  rw [sub_self] at this
  --> this : ∑ j ∈ Ico (seg w 0) (seg w (nt w + 1)), (↑(wgt v j) - 1) * ind (sat σ 40 (pack (item j) v 40)) = 0
  rw [← mul_zero (bare F (top w) 0 (update x v (mir (col (fb (top w)) v) t))), ← this, mul_sum, this]
  --> ⊢ … = ∑ i ∈ Ico (seg w 0) (seg w (nt w + 1)), bare F (top w) 0 (update x v (mir (col (fb (top w)) v) t)) * ((↑(wgt v i) - 1) * ind (sat σ 40 (pack (item i) v 40)))
  refine sum_congr rfl fun i k => ?_
  --> i : ℕ;  k : i ∈ Ico (seg w 0) (seg w (nt w + 1))
  --> ⊢ (↑(wgt v i) - 1) * pin F (top w) (item i) v t x = bare F (top w) 0 (update x v (mir (col (fb (top w)) v) t)) * ((↑(wgt v i) - 1) * ind (sat σ 40 (pack (item i) v 40)))
  simp only [pin, lit, prod_ind, sat_pack, b i k, mul_left_comm, mem_erase, mem_range, σ]
  congr 3
  --> ⊢ (∀ (i_1 : ℕ), i_1 ≠ v ∧ i_1 < 40 → (lab (item i) i_1 = 2 → x i_1 ≤ mir (col (fb (top w)) i_1) t) ∧ (lab (item i) i_1 = 3 → mir (col (fb (top w)) i_1) t < x i_1)) = ∀ u < 40, u = v ∨ 3 < lab (item i) u ∨ lab (item i) u < 2 ∨ lab (item i) u = (if u = v ∨ mir (col (fb (top w)) u) t < x u then 2 else 1) + 1
  exact propext (forall_congr' fun u => by clear * -; /-> u : ℕ  ⊢ u ≠ v ∧ u < 40 → (lab (item i) u = 2 → x u ≤ mir (col (fb (top w)) u) t) ∧ (lab (item i) u = 3 → mir (col (fb (top w)) u) t < x u) ↔ u < 40 → … -/ grind)

theorem dia_leaf (hw : w < nw) (c : c0 w ≠ 0) {j i} (hj : j < nt w) (hi : i ∈ Ico (seg w (j + 1)) (seg w (j + 2))) :
    site i < 40 ∧ fb (item i) = fb (top w) ∧ dia F (item i) = pin F (top w) (item i) (site i) := by
  rw [mem_Ico] at hi
  --> hi : seg w (j + 1) ≤ i ∧ i < seg w (j + 2)
  have := ((Ok.leaves w hw).resolve_left c j hj).2.2 (i - seg w (j + 1)) (by omega)
  rw [Nat.add_sub_cancel' hi.1] at this
  obtain ⟨s, -, -, b, l, l', k, -⟩ := this
  --> s : site i < 40;  b : fb (item i) = fb (top w);  l : lab (item i) (site i) = 4
  --> l' : lab (top w) (site i) % 4 ≠ 0
  --> k : ∀ u < 68, u = site i ∨ lab (item i) u < 4 ∧ lab (top w) u < 4 ∧ min (lab (item i) u) 1 = min (lab (top w) u) 1 ∧ (40 ≤ u ∨ adj (fb (top w)) (site i) u = 0 ∨ lab (item i) u % 2 = 0)
  have B (u a v b) := (Ok.block _ (Ok.diagram _ ((Ok.cubes w hw).resolve_left c).1) u a).2 v b
  --> B : ∀ u < 40, ∀ v < 40, adj (fb (top w)) u v = 0 ∨ col (fb (top w)) u + col (fb (top w)) v = 1
  clear hw c hj hi
  generalize site i = v, item i = f, top w = d at *
  --> v f d : ℕ;  s : v < 40;  b : fb f = fb d;  l : lab f v = 4;  l' : lab d v % 4 ≠ 0
  --> k : ∀ u < 68, u = v ∨ lab f u < 4 ∧ lab d u < 4 ∧ min (lab f u) 1 = min (lab d u) 1 ∧ (40 ≤ u ∨ adj (fb d) v u = 0 ∨ lab f u % 2 = 0)
  --> B : ∀ u < 40, ∀ v < 40, adj (fb d) u v = 0 ∨ col (fb d) u + col (fb d) v = 1
  --> ⊢ v < 40 ∧ fb f = fb d ∧ dia F f = pin F d f v
  refine ⟨s, b, funext₂ fun t x => ?_⟩
  --> t : ℝ;  x : ℕ → ℝ  ⊢ dia F f t x = pin F d f v t x
  have e (u) (h : u ∈ range 40) : tenAt F f u t x = tenAt F d u 0 (update x v (mir (col (fb f) v) t)) := by
    have := k u (by grind); have := bond_ge (fb d) u
    --> this✝ : u = v ∨ lab f u < 4 ∧ lab d u < 4 ∧ min (lab f u) 1 = min (lab d u) 1 ∧ (40 ≤ u ∨ adj (fb d) v u = 0 ∨ lab f u % 2 = 0)
    --> this : 40 ≤ bl (fb d) u ∧ 40 ≤ br (fb d) u
    simp only [tenAt, b, update_apply]; clear k B; grind
  rw [dia, pin, bare, bare, prod_congr rfl e, ← prod_erase (f := fun u => lit f u t (x u)) (a := v) _ (by simp [lit, l]),
    mul_right_comm, mul_right_comm (ind (Edges d _))]
  --> ⊢ (ind (Edges f x) * ∏ x_1 ∈ (range 40).erase v, lit f x_1 t (x x_1)) * ∏ x_1 ∈ range 40, tenAt F d x_1 0 (update x v (mir (col (fb f) v) t)) = (ind (Edges d (update x v (mir (col (fb f) v) t))) * ∏ u ∈ (range 40).erase v, lit f u t (x u)) * ∏ u ∈ range 40, tenAt F d u 0 (update x v (mir (col (fb f) v) t))
  simp only [lit, prod_ind, ind_mul, Edges, b, mem_erase, mem_range, update_apply, mir]
  congr 2
  refine propext (and_congr_left fun h => forall₅_congr fun p hp q hq a => ?_)
  --> h : ∀ (i : ℕ), i ≠ v ∧ i < 40 → (lab f i = 2 → x i ≤ if col (fb d) i = 0 then t else 1 - t) ∧ (lab f i = 3 → (if col (fb d) i = 0 then t else 1 - t) < x i)
  --> p : ℕ;  hp : p < 40;  q : ℕ;  hq : q < 40;  a : adj (fb d) p q ≠ 0
  --> ⊢ lab f p % 4 ≠ 0 → lab f q % 4 ≠ 0 → x p + x q ≤ 1 ↔ lab d p % 4 ≠ 0 → lab d q % 4 ≠ 0 → ((if p = v then if col (fb d) v = 0 then t else 1 - t else x p) + if q = v then if col (fb d) v = 0 then t else 1 - t else x q) ≤ 1
  have := h p; have := h q; have := k p (by omega); have := k q (by omega); have := B p hp q hq; have := adj_comm (fb d) p q
  --> this✝⁴ : p ≠ v ∧ p < 40 → (lab f p = 2 → x p ≤ if col (fb d) p = 0 then t else 1 - t) ∧ (lab f p = 3 → (if col (fb d) p = 0 then t else 1 - t) < x p)
  --> this✝³ : q ≠ v ∧ q < 40 → (lab f q = 2 → x q ≤ if col (fb d) q = 0 then t else 1 - t) ∧ (lab f q = 3 → (if col (fb d) q = 0 then t else 1 - t) < x q)
  --> this✝² : p = v ∨ lab f p < 4 ∧ lab d p < 4 ∧ min (lab f p) 1 = min (lab d p) 1 ∧ (40 ≤ p ∨ adj (fb d) v p = 0 ∨ lab f p % 2 = 0)
  --> this✝¹ : q = v ∨ lab f q < 4 ∧ lab d q < 4 ∧ min (lab f q) 1 = min (lab d q) 1 ∧ (40 ≤ q ∨ adj (fb d) v q = 0 ∨ lab f q % 2 = 0)
  --> this✝ : adj (fb d) p q = 0 ∨ col (fb d) p + col (fb d) q = 1;  this : adj (fb d) p q = adj (fb d) q p
  clear h k B e; grind (splits := 40)

theorem dia_cube (hw : w < nw) (c : c0 w ≠ 0) {i} (hi : i ∈ Ico (seg w 0) (seg w 1)) :
    40 ≤ site i ∧ fb (item i) = fb (top w) ∧ (∀ t, bare F (item i) t = bare F (top w) 0) ∧
      ∀ u < 40, col (fb (item i)) u < 2 ∧ (lab (item i) u = 0 ∨ Live (top w) u) := by
  rw [mem_Ico] at hi
  --> hi : seg w 0 ≤ i ∧ i < seg w 1
  obtain ⟨d, p, k⟩ := (Ok.cubes w hw).resolve_left c
  --> d : top w < nd;  p : seg w 0 < seg w 1
  --> k : ∀ i < seg w 1 - seg w 0, 40 ≤ site (seg w 0 + i) ∧ fb (item (seg w 0 + i)) = fb (top w) ∧ ∀ u < 40, lab (item (seg w 0 + i)) u < 4 ∧ min (lab (item (seg w 0 + i)) u) 1 = min (lab (top w) u) 1
  have := k (i - seg w 0) (by omega)
  --> this : 40 ≤ site (seg w 0 + (i - seg w 0)) ∧ fb (item (seg w 0 + (i - seg w 0))) = fb (top w) ∧ ∀ u < 40, lab (item (seg w 0 + (i - seg w 0))) u < 4 ∧ min (lab (item (seg w 0 + (i - seg w 0))) u) 1 = min (lab (top w) u) 1
  rw [Nat.add_sub_cancel' hi.1] at this
  --> this : 40 ≤ site i ∧ fb (item i) = fb (top w) ∧ ∀ u < 40, lab (item i) u < 4 ∧ min (lab (item i) u) 1 = min (lab (top w) u) 1
  obtain ⟨s, b, l⟩ := this
  --> s : 40 ≤ site i;  b : fb (item i) = fb (top w)
  --> l : ∀ u < 40, lab (item i) u < 4 ∧ min (lab (item i) u) 1 = min (lab (top w) u) 1
  replace k (u h) : lab (top w) u < 4 := ((k 0 (by omega)).2.2 u h).1
  refine ⟨s, b, fun t => funext fun x => ?_, fun u h => ⟨b ▸ (Ok.block _ (Ok.diagram _ d) u h).1, by grind [Live]⟩⟩
  --> t : ℝ;  x : ℕ → ℝ  ⊢ bare F (item i) t x = bare F (top w) 0 x
  simp only [bare, Edges, tenAt, b]
  exact congr_arg₂ _ (congrArg _ (propext (forall₄_congr fun u _ v _ => by grind))) (prod_congr rfl fun u h => by grind)

theorem Cont.integrate (h : Cont F) (hw : w < nw) (c : c0 w ≠ 0) {g} (m : BM g) (fr : Free (Live (top w)) g) (t : ℝ) :
    ∑ i ∈ Ico (seg w 0) (seg w 1), (-1) ^ site i * (∫ x, dia F (item i) t x * g x ∂Ω -
      (∏ u ∈ range 40, (ends (item i) u 0 : ℝ)) * ∫ x, bare F (top w) 0 x * g x ∂Ω) =
    ∑ j ∈ range (nt w), ∑ i ∈ Ico (seg w (j + 1)) (seg w (j + 2)), ∫ s, ind (s ≤ t) * ∫ x, dia F (item i) s x * g x ∂Ω ∂μ1 := by
  have S (n) (k : n ≤ nt w) : seg w 0 ≤ seg w (n + 1) ∧ (∀ i ∈ Ico (seg w 0) (seg w (n + 1)), fb (item i) = fb (top w)) ∧ ∀ f : ℕ → ℝ,
      ∑ i ∈ Ico (seg w 0) (seg w (n + 1)), f i = ∑ i ∈ Ico (seg w 0) (seg w 1), f i + ∑ j ∈ range n, ∑ i ∈ Ico (seg w (j + 1)) (seg w (j + 2)), f i := by
    induction n with
    --> k : 0 ≤ nt w
    --> ⊢ seg w 0 ≤ seg w (0 + 1) ∧ (∀ i ∈ Ico (seg w 0) (seg w (0 + 1)), fb (item i) = fb (top w)) ∧ ∀ (f : ℕ → ℝ), ∑ i ∈ Ico (seg w 0) (seg w (0 + 1)), f i = ∑ i ∈ Ico (seg w 0) (seg w 1), f i + ∑ j ∈ range 0, …
    | zero => exact ⟨((Ok.cubes w hw).resolve_left c).2.1.le, fun i k => (dia_cube (F := F) hw c k).2.1, by simp⟩
    | succ n ih =>
      --> ih : n ≤ nt w → seg w 0 ≤ seg w (n + 1) ∧ (∀ i ∈ Ico (seg w 0) (seg w (n + 1)), fb (item i) = fb (top w)) ∧ ∀ (f : ℕ → ℝ), ∑ i ∈ Ico (seg w 0) (seg w (n + 1)), f i = ∑ i ∈ Ico (seg w 0) (seg w 1), f i + ∑ j ∈ range n, ∑ i ∈ Ico (seg w (j + 1)) (seg w (j + 2)), f i
      --> k : n + 1 ≤ nt w
      --> ⊢ seg w 0 ≤ seg w (n + 1 + 1) ∧ (∀ i ∈ Ico (seg w 0) (seg w (n + 1 + 1)), fb (item i) = fb (top w)) ∧ ∀ (f : ℕ → ℝ), ∑ i ∈ Ico (seg w 0) (seg w (n + 1 + 1)), f i = ∑ i ∈ Ico (seg w 0) (seg w 1), f i + ∑ j ∈ range (n + 1), …
      obtain ⟨a, b, e⟩ := ih (by omega)
      --> a : seg w 0 ≤ seg w (n + 1);  b : ∀ i ∈ Ico (seg w 0) (seg w (n + 1)), fb (item i) = fb (top w)
      --> e : ∀ (f : ℕ → ℝ), ∑ i ∈ Ico (seg w 0) (seg w (n + 1)), f i = ∑ i ∈ Ico (seg w 0) (seg w 1), f i + ∑ j ∈ range n, ∑ i ∈ Ico (seg w (j + 1)) (seg w (j + 2)), f i
      have l := ((Ok.leaves w hw).resolve_left c n k).1
      --> l : seg w (n + 1) ≤ seg w (n + 2)
      exact ⟨a.trans l, fun i p => (mem_union.1 (Ico_subset_Ico_union_Ico p)).elim (b i) fun p => (dia_leaf (F := F) hw c k p).2.1,
        fun f => by rw [← sum_Ico_consecutive f a l, e, sum_range_succ, add_assoc]⟩
  obtain ⟨-, b, e⟩ := S _ le_rfl
  --> b : ∀ i ∈ Ico (seg w 0) (seg w (nt w + 1)), fb (item i) = fb (top w)
  --> e : ∀ (f : ℕ → ℝ), ∑ i ∈ Ico (seg w 0) (seg w (nt w + 1)), f i = ∑ i ∈ Ico (seg w 0) (seg w 1), f i + ∑ j ∈ range (nt w), ∑ i ∈ Ico (seg w (j + 1)) (seg w (j + 2)), f i
  have := e fun i => ∑ v ∈ range 40, (wgt v i - 1) * ∫ p, flux F g t (top w) (item i) v p ∂μ1.prod Ω
  rw [sum_comm, sum_eq_zero fun v k => ?_, eq_comm, add_eq_zero_iff_eq_neg] at this
  --> this : ∑ i ∈ Ico (seg w 0) (seg w 1), ∑ v ∈ range 40, (↑(wgt v i) - 1) * ∫ (p : ℝ × (ℕ → ℝ)), flux F g t (top w) (item i) v p ∂μ1.prod Ω = -∑ j ∈ range (nt w), ∑ i ∈ Ico (seg w (j + 1)) (seg w (j + 2)), ∑ v ∈ range 40, (↑(wgt v i) - 1) * ∫ (p : ℝ × (ℕ → ℝ)), flux F g t (top w) (item i) v p ∂μ1.prod Ω
  · simp only [← sum_neg_distrib] at this
    --> this : … = ∑ x ∈ range (nt w), ∑ x ∈ Ico (seg w (x + 1)) (seg w (x + 2)), ∑ x_1 ∈ range 40, -((↑(wgt x_1 x) - 1) * ∫ (p : ℝ × (ℕ → ℝ)), flux F g t (top w) (item x) x_1 p ∂μ1.prod Ω)
    refine .trans (sum_congr rfl fun i k => ?_) (this.trans (sum_congr rfl fun j p => sum_congr rfl fun i k => ?_))
    --> i : ℕ;  k : i ∈ Ico (seg w 0) (seg w 1)
    --> ⊢ … = ∑ v ∈ range 40, (↑(wgt v i) - 1) * ∫ (p : ℝ × (ℕ → ℝ)), flux F g t (top w) (item i) v p ∂μ1.prod Ω
    · obtain ⟨s, -, e, l⟩ := dia_cube (F := F) hw c k
      --> s : 40 ≤ site i;  e : ∀ (t : ℝ), bare F (item i) t = bare F (top w) 0
      --> l : ∀ u < 40, col (fb (item i)) u < 2 ∧ (lab (item i) u = 0 ∨ Live (top w) u)
      simp only [dia, e, h.jump m l fr, add_sub_cancel_left, mul_sum, ← mul_assoc]
      --> ⊢ ∑ x ∈ range 40, (-1) ^ site i * (↑(ends (item i) x 1) - ↑(ends (item i) x 0)) * ∫ (p : ℝ × (ℕ → ℝ)), flux F g t (top w) (item i) x p ∂μ1.prod Ω = …
      refine sum_congr rfl fun v _ => congrArg (· * _) ?_
      --> v : ℕ;  x✝ : v ∈ range 40
      --> ⊢ (-1) ^ site i * (↑(ends (item i) v 1) - ↑(ends (item i) v 0)) = ↑(wgt v i) - 1
      rw [neg_one_pow_eq_pow_mod_two]
      --> ⊢ (-1) ^ (site i % 2) * (↑(ends (item i) v 1) - ↑(ends (item i) v 0)) = ↑(wgt v i) - 1
      simp only [wgt, s.not_gt, ends, if_false]
      --> ⊢ (-1) ^ (site i % 2) * (↑(if lab (item i) v = 2 + (col (fb (item i)) v + 1) % 2 then 0 else 1) - ↑(if lab (item i) v = 2 + (col (fb (item i)) v + 0) % 2 then 0 else 1)) = ↑((1 + if lab (item i) v = 2 + (col (fb (item i)) v + (site i + 1)) % 2 then 0 else 1) - if lab (item i) v = 2 + (col (fb (item i)) v + site i) % 2 then 0 else 1) - 1
      rcases Nat.mod_two_eq_zero_or_one (site i) with e | e <;> rw [e] <;> split_ifs <;> first | omega | norm_num
    --> j : ℕ;  p : j ∈ range (nt w);  i : ℕ;  k : i ∈ Ico (seg w (j + 1)) (seg w (j + 2))
    --> ⊢ ∑ x ∈ range 40, -((↑(wgt x i) - 1) * ∫ (p : ℝ × (ℕ → ℝ)), flux F g t (top w) (item i) x p ∂μ1.prod Ω) = …
    · obtain ⟨s, -, e⟩ := dia_leaf (F := F) hw c (mem_range.1 p) k
      --> s : site i < 40;  e : dia F (item i) = pin F (top w) (item i) (site i)
      rw [sum_eq_single_of_mem _ (mem_range.2 s) fun v _ n => by simp [wgt, s, n.symm], integral_prod _ (h.bm_flux m).int]
      --> ⊢ -((↑(wgt (site i) i) - 1) * ∫ (x : ℝ), ∫ (y : ℕ → ℝ), flux F g t (top w) (item i) (site i) (x, y) ∂Ω ∂μ1) = …
      simp [wgt, s, flux, e, integral_const_mul]
  --> v : ℕ;  k : v ∈ range 40
  --> ⊢ ∑ x ∈ Ico (seg w 0) (seg w (nt w + 1)), (↑(wgt v x) - 1) * ∫ (p : ℝ × (ℕ → ℝ)), flux F g t (top w) (item x) v p ∂μ1.prod Ω = 0
  · simp only [← integral_const_mul]
    --> ⊢ ∑ x ∈ Ico (seg w 0) (seg w (nt w + 1)), ∫ (a : ℝ × (ℕ → ℝ)), (↑(wgt v x) - 1) * flux F g t (top w) (item x) v a ∂μ1.prod Ω = 0
    rw [← integral_finsetSum _ fun _ _ => (BM.mul (.const _) (h.bm_flux m)).int]
    --> ⊢ ∫ (a : ℝ × (ℕ → ℝ)), ∑ i ∈ Ico (seg w 0) (seg w (nt w + 1)), (↑(wgt v i) - 1) * flux F g t (top w) (item i) v a ∂μ1.prod Ω = 0
    simp only [flux, mul_left_comm (ind _), ← mul_assoc (_ - _), ← sum_mul, pin_sum hw c (mem_range.1 k) b, zero_mul, integral_zero]

end
end AP

end

section -- AP.Ring


/-! The bounds on the growth rate from the bounds on the channels. -/
namespace AP
open Filter Finset BigOperators
set_option maxHeartbeats 200000

theorem tor_two {q : ℕ} (h : 100000 ≤ q) : tor q 2 2 ≤ 0.014287 := by
  let B (t : ℕ) (x : Fin 2 → Fin 2 → Fin (q + 1)) := ∏ n, ∏ i, ind (x n i < t)
  have e (t) (h : t ≤ q + 1) : ∑ x, B t x = t ^ 4 := by
    rw [← Fintype.prod_sum fun _ (x : Fin 2 → Fin (q + 1)) => ∏ i, ind (x i < t),
      prod_congr rfl fun _ _ => (Fintype.prod_sum fun (_ : Fin 2) (x : Fin (q + 1)) => ind (x < t)).symm]
    --> ⊢ ∏ x, ∏ i, ∑ j, ind (↑j < t) = ↑t ^ 4
    simp [ind_eq, Fin.card_filter_val_lt, h, ← pow_mul]
  have b (x y) : zig (zig (hard q)) x y ≤ ∑ t ∈ range (q + 1), (B (t + 1) x - B t x) * B (q + 1 - t) y := by
    obtain ⟨⟨n, i⟩, m⟩ := Finite.exists_max fun a : _ × _ => x a.1 a.2
    --> n i : Fin 2;  m : ∀ (x_1 : Fin 2 × Fin 2), x x_1.1 x_1.2 ≤ x (n, i).1 (n, i).2
    simp only [B, zig, hard, ind_mul, prod_ind, mem_univ, true_imp_iff]
    --> ⊢ ind (∀ (i : Fin 2), (∀ (i_1 : Fin 2), ↑(x i i_1) + ↑(y i i_1) ≤ q ∧ ↑(x i ((finRotate 2) i_1)) + ↑(y i i_1) ≤ q) ∧ ∀ (i_1 : Fin 2), ↑(x ((finRotate 2) i) i_1) + ↑(y i i_1) ≤ q ∧ ↑(x ((finRotate 2) i) ((finRotate 2) i_1)) + ↑(y i i_1) ≤ q) ≤ ∑ x_1 ∈ range (q + 1), (ind (∀ (i i_1 : Fin 2), ↑(x i i_1) < x_1 + 1) - ind (∀ (i i_1 : Fin 2), ↑(x i i_1) < x_1)) * ind (∀ (i i_1 : Fin 2), ↑(y i i_1) < q + 1 - x_1)
    refine le_trans ?_ (single_le_sum (fun t _ => mul_nonneg (sub_nonneg.2 (ind_mono fun h n i => (h n i).step))
      (ind_nonneg _)) (mem_range.2 (x n i).2))
    --> ⊢ … ≤ (ind (∀ (i_1 i_2 : Fin 2), ↑(x i_1 i_2) < ↑(x n i) + 1) - ind (∀ (i_1 i_2 : Fin 2), ↑(x i_1 i_2) < ↑(x n i))) * ind (∀ (i_1 i_2 : Fin 2), ↑(y i_1 i_2) < q + 1 - ↑(x n i))
    rw [eq_false fun h : ∀ a b, (x a b).1 < x n i => (h n i).false, ind_false, sub_zero, ind_mul]
    --> ⊢ … ≤ ind (… ∧ ∀ (i_1 i_2 : Fin 2), ↑(y i_1 i_2) < q + 1 - ↑(x n i))
    refine ind_mono fun h => ⟨fun a b => Nat.lt_succ_of_le (m (a, b)), fun a b => ?_⟩
    --> h : ∀ (i : Fin 2), (∀ (i_1 : Fin 2), ↑(x i i_1) + ↑(y i i_1) ≤ q ∧ ↑(x i ((finRotate 2) i_1)) + ↑(y i i_1) ≤ q) ∧ ∀ (i_1 : Fin 2), ↑(x ((finRotate 2) i) i_1) + ↑(y i i_1) ≤ q ∧ ↑(x ((finRotate 2) i) ((finRotate 2) i_1)) + ↑(y i i_1) ≤ q
    --> a b : Fin 2  ⊢ ↑(y a b) < q + 1 - ↑(x n i)
    have k : ∀ a b : Fin 2, a = b ∨ a = finRotate 2 b := by decide
    have := (h a).1 b; have := (h a).2 b
    --> this✝ : ↑(x a b) + ↑(y a b) ≤ q ∧ ↑(x a ((finRotate 2) b)) + ↑(y a b) ≤ q
    --> this : ↑(x ((finRotate 2) a) b) + ↑(y a b) ≤ q ∧ ↑(x ((finRotate 2) a) ((finRotate 2) b)) + ↑(y a b) ≤ q
    rcases k n a with rfl | rfl <;> rcases k i b with rfl | rfl <;> omega
  have s (Q : ℝ) (n : ℕ) : ∑ t ∈ range n, ((t + 1) ^ 4 - t ^ 4) * (Q - t) ^ 4 = (210*Q^4*n^4 + Q^3*(-672*n^5 + 420*n^4 + 280*n^3 - 28*n) +
      Q^2*(840*n^6 - 1008*n^5 - 420*n^4 + 420*n^3 + 210*n^2 - 42*n) + Q*(-480*n^7 + 840*n^6 + 168*n^5 - 630*n^4 - 140*n^3 + 210*n^2 + 32*n) +
      105*n^8 - 240*n^7 + 252*n^5 - 140*n^3 + 23*n) / 210 := by
    induction n with
    --> ⊢ ∑ t ∈ range 0, … = (210 * Q ^ 4 * ↑0 ^ 4 + Q ^ 3 * (-672 * ↑0 ^ 5 + 420 * ↑0 ^ 4 + 280 * ↑0 ^ 3 - 28 * ↑0) + Q ^ 2 * (840 * ↑0 ^ 6 - 1008 * ↑0 ^ 5 - 420 * ↑0 ^ 4 + 420 * ↑0 ^ 3 + 210 * ↑0 ^ 2 - 42 * ↑0) + Q * (-480 * ↑0 ^ 7 + 840 * ↑0 ^ 6 + 168 * ↑0 ^ 5 - 630 * ↑0 ^ 4 - 140 * ↑0 ^ 3 + 210 * ↑0 ^ 2 + 32 * ↑0) + 105 * ↑0 ^ 8 - 240 * ↑0 ^ 7 + 252 * ↑0 ^ 5 - 140 * ↑0 ^ 3 + 23 * ↑0) / 210
    | zero => simp
    | succ n ih => rw [sum_range_succ, ih]; push_cast; ring
  have : ∑ x : Fin 2 → Fin 2 → _, ∑ y, zig (zig (hard q)) x y ≤ ∑ t ∈ range (q + 1), ((t + 1) ^ 4 - t ^ 4) * (q + 1 - t : ℝ) ^ 4 := by
    refine (sum_le_sum fun x _ => sum_le_sum fun y _ => b x y).trans ?_
    --> ⊢ ∑ i, ∑ i_1, ∑ t ∈ range (q + 1), (B (t + 1) i - B t i) * B (q + 1 - t) i_1 ≤ …
    rw [sum_comm_cycle]
    --> ⊢ ∑ z ∈ range (q + 1), ∑ x, ∑ y, (B (z + 1) x - B z x) * B (q + 1 - z) y ≤ …
    refine sum_le_sum fun t h => ?_
    --> t : ℕ;  h : t ∈ range (q + 1)
    --> ⊢ ∑ x, ∑ y, (B (t + 1) x - B t x) * B (q + 1 - t) y ≤ ((↑t + 1) ^ 4 - ↑t ^ 4) * (↑q + 1 - ↑t) ^ 4
    rw [mem_range] at h
    --> h : t < q + 1
    rw [← sum_mul_sum, sum_sub_distrib, e _ h, e _ h.le, e _ (by omega)]; /-> ⊢ (↑t.succ ^ 4 - ↑t ^ 4) * ↑(q + 1 - t) ^ 4 ≤ ((↑t + 1) ^ 4 - ↑t ^ 4) * (↑q + 1 - ↑t) ^ 4 -/ simp [h.le]
  --> this : ∑ x, ∑ y, zig (zig (hard q)) x y ≤ ∑ t ∈ range (q + 1), ((↑t + 1) ^ 4 - ↑t ^ 4) * (↑q + 1 - ↑t) ^ 4
  simp only [tor, Fintype.expect_eq_sum_div_card, ← sum_div]
  --> ⊢ (∑ i, ∑ y, zig (zig (hard q)) i y) / ↑(Fintype.card (Fin 2 → Fin 2 → Fin (q + 1))) / ↑(Fintype.card (Fin 2 → Fin 2 → Fin (q + 1))) ≤ 14287e-6
  grw [this, s]
  obtain ⟨k, rfl⟩ := Nat.exists_eq_add_of_le h
  --> k : ℕ;  h : 100000 ≤ 100000 + k;  B : ℕ → (Fin 2 → Fin 2 → Fin (100000 + k + 1)) → ℝ
  --> e : ∀ t ≤ 100000 + k + 1, ∑ x, B t x = ↑t ^ 4
  --> b : ∀ (x y : Fin 2 → Fin 2 → Fin (100000 + k + 1)), zig (zig (hard (100000 + k))) x y ≤ ∑ t ∈ range (100000 + k + 1), (B (t + 1) x - B t x) * B (100000 + k + 1 - t) y
  --> this : ∑ x, ∑ y, zig (zig (hard (100000 + k))) x y ≤ ∑ t ∈ range (100000 + k + 1), ((↑t + 1) ^ 4 - ↑t ^ 4) * (↑(100000 + k) + 1 - ↑t) ^ 4
  --> ⊢ (long)
  simp only [Fintype.card_fun, Fintype.card_fin, div_div]
  push_cast
  rw [div_le_iff₀ (by positivity), ← sub_nonneg]
  ring_nf; /-> ⊢ 0 ≤ 150010400294004200029400051999550000900027 / 100000 + ↑k * (1650105002782539900346502020008887527 / 12500) + ↑k ^ 2 * (126007140168002142016380076900189 / 25000) + ↑k ^ 3 * (1365066501312513440074550189 / 12500) + ↑k ^ 4 * (14700588009030064680189 / 10000) + ↑k ^ 5 * (157504830050925189 / 12500) + ↑k ^ 6 * (1680035000189 / 25000) + ↑k ^ 7 * (2550027 / 12500) + ↑k ^ 8 * (27 / 100000) -/ positivity

variable {F : ℕ → ℝ → ℝ → ℝ → ℝ}

theorem Cont.mom (h : Cont F) (q w : ℕ) : Mom (tor q w) (chan (dis F q) 4 w) (chan (dis F q) 5 w) (chan (dis F q) 6 w) := by
  have := (h.model q).mom_ring w
  --> this : Mom (fun m => 𝔼 x, 𝔼 y, zig (zig fun a b => dis F q 0 a b b) x y) (chan (dis F q) 4 w) (chan (dis F q) 5 w) (chan (dis F q) 6 w)
  rwa [h.hard] at this

def two (U b : ℝ) (p : ℕ) : ℝ := U ^ (2 * 2 ^ p) + b ^ (2 * 2 ^ p)

theorem Cont.upper (h : Cont F) {q m : ℕ} (hq : 100000 ≤ q) {U4 b4 U6 b6 L : ℝ} {p : ℕ → ℕ} {U b : ℕ → ℝ}
    (h4 : Bd (chan (dis F q) 4) 1 U4 b4) (h5 : ∀ w, 0 < w → L ^ (2 * w) ≤ chan (dis F q) 5 w) (h6 : Bd (chan (dis F q) 6) 1 U6 b6)
    (h0 : p 0 = 1 ∧ 0.014287 ≤ U 0 ^ 4 ∧ 0 < b m ∧ b m ≤ U m)
    (hs : ∀ i < m, p i ≤ p (i + 1) ∧ 1 ≤ p (i + 1) ∧ 0 ≤ b (i + 1) ∧ b (i + 1) ≤ U (i + 1) ∧
      two U6 b6 (p (i + 1)) + U (i + 1) * b (i + 1) * two U4 b4 (p (i + 1)) < (U (i + 1) + b (i + 1)) * L ^ (2 * 2 ^ p (i + 1)) ∧
      two (U i) (b i) (p (i + 1)) ≤ two (U (i + 1)) (b (i + 1)) (p i)) : value ≤ Real.log (U m) / (2 ^ p m : ℕ) := by
  obtain ⟨p0, u0, b0, bU⟩ := h0
  --> p0 : p 0 = 1;  u0 : 14287e-6 ≤ U 0 ^ 4;  b0 : 0 < b m;  bU : b m ≤ U m
  have (i) (hi : i ≤ m) : Bd (tor q (2 ^ p i)) (p i) (U i) (b i) := by
    induction i with
    | zero =>
      --> hi : 0 ≤ m  ⊢ Bd (tor q (2 ^ p 0)) (p 0) (U 0) (b 0)
      exact p0 ▸ fun n hn => le_add_of_le_of_nonneg ((h.mom q 2).submul (p := 1) ((tor_two hq).trans u0) n hn)
        ((even_two_mul _).pow_nonneg _)
    | succ i ih =>
      --> ih : i ≤ m → Bd (tor q (2 ^ p i)) (p i) (U i) (b i);  hi : i + 1 ≤ m
      --> ⊢ Bd (tor q (2 ^ p (i + 1))) (p (i + 1)) (U (i + 1)) (b (i + 1))
      obtain ⟨a1, a2, a3, a4, a5, a6⟩ := hs i hi
      --> a1 : p i ≤ p (i + 1);  a2 : 1 ≤ p (i + 1);  a3 : 0 ≤ b (i + 1);  a4 : b (i + 1) ≤ U (i + 1)
      --> a5 : two U6 b6 (p (i + 1)) + U (i + 1) * b (i + 1) * two U4 b4 (p (i + 1)) < (U (i + 1) + b (i + 1)) * L ^ (2 * 2 ^ p (i + 1))
      --> a6 : two (U i) (b i) (p (i + 1)) ≤ two (U (i + 1)) (b (i + 1)) (p i)
      have := a3.trans a4
      --> this : 0 ≤ U (i + 1)
      refine fun n hn => (h.mom q _).temple a3 a4 ?_ (tor_comm .. ▸ (ih (by omega) _ a1).trans a6) n (a1.trans hn)
      --> n : ℕ;  hn : p (i + 1) ≤ n
      --> ⊢ chan (dis F q) 6 (2 ^ p (i + 1)) + U (i + 1) * b (i + 1) * chan (dis F q) 4 (2 ^ p (i + 1)) < (U (i + 1) + b (i + 1)) * chan (dis F q) 5 (2 ^ p (i + 1))
      grw [h4 _ a2, h6 _ a2, ← h5 _ (by positivity)]; /-> ⊢ U6 ^ (2 * 2 ^ p (i + 1)) + b6 ^ (2 * 2 ^ p (i + 1)) + U (i + 1) * b (i + 1) * (U4 ^ (2 * 2 ^ p (i + 1)) + b4 ^ (2 * 2 ^ p (i + 1))) < (U (i + 1) + b (i + 1)) * L ^ (2 * 2 ^ p (i + 1)) -/ exact a5
  refine value_le (q := q) ((eventually_ge_atTop (p m)).mono fun n hn => ?_)
  --> n : ℕ;  hn : p m ≤ n
  --> ⊢ tor q (2 ^ n) (2 ^ n) ≤ Real.exp (2 * (Real.log (U m) / ↑(2 ^ p m)) * ↑(2 ^ n) ^ 2 + ↑(2 ^ n))
  refine ((h.mom q _).submul (U := Real.exp ((Real.log (U m) * 2 ^ n + 1 / 2) / 2 ^ p m)) ?_ n hn).trans ?_
  --> ⊢ tor q (2 ^ n) (2 ^ p m) ≤ Real.exp ((Real.log (U m) * 2 ^ n + 1 / 2) / 2 ^ p m) ^ (2 * 2 ^ p m)
  · grw [tor_comm, this m le_rfl n hn, bU, ← two_mul]
    --> ⊢ 2 * U m ^ (2 * 2 ^ n) ≤ Real.exp ((Real.log (U m) * 2 ^ n + 1 / 2) / 2 ^ p m) ^ (2 * 2 ^ p m)
    refine (mul_le_mul_of_nonneg_right Real.exp_one_gt_two.le (pow_pos (b0.trans_le bU) _).le).trans ?_
    --> ⊢ Real.exp 1 * U m ^ (2 * 2 ^ n) ≤ Real.exp ((Real.log (U m) * 2 ^ n + 1 / 2) / 2 ^ p m) ^ (2 * 2 ^ p m)
    nth_rw 1 [← Real.exp_log (b0.trans_le bU)]
    --> ⊢ Real.exp 1 * Real.exp (Real.log (U m)) ^ (2 * 2 ^ n) ≤ …
    simp only [← Real.exp_nat_mul, ← Real.exp_add]
    --> ⊢ Real.exp (1 + ↑(2 * 2 ^ n) * Real.log (U m)) ≤ Real.exp (↑(2 * 2 ^ p m) * …)
    gcongr 1; push_cast; field_simp; /-> ⊢ 1 + 2 * 2 ^ n * Real.log (U m) ≤ 2 * 2 ^ n * Real.log (U m) + 1 -/ linarith
  --> ⊢ Real.exp ((Real.log (U m) * 2 ^ n + 1 / 2) / 2 ^ p m) ^ (2 * 2 ^ n) ≤ …
  · rw [← Real.exp_nat_mul]
    --> ⊢ Real.exp (↑(2 * 2 ^ n) * …) ≤ …
    gcongr 1; push_cast; field_simp
    --> ⊢ 2 * 2 ^ n * Real.log (U m) + 1 ≤ 2 * 2 ^ n * Real.log (U m) + 2 ^ p m
    linarith [one_le_pow₀ (n := p m) (one_le_two (α := ℝ))]

theorem Cont.lower (h : Cont F) {U b L : ℝ} (b0 : 0 < b) (bU : b ≤ U) (L0 : 0 < L)
    (H : ∀ᶠ q in atTop, Bd (chan (dis F q) 4) 1 U b ∧ ∀ w, 0 < w → L ^ (2 * w) ≤ chan (dis F q) 5 w) :
    2 * Real.log (L / U) ≤ value := by
  have U0 := b0.trans_le bU
  --> U0 : 0 < U
  refine le_value (C := 2 * Real.log 3) (H.mono fun q ⟨h4, h5⟩ => (eventually_ge_atTop 1).mono fun n hn => ?_)
  --> q : ℕ;  x✝ : Bd (chan (dis F q) 4) 1 U b ∧ ∀ (w : ℕ), 0 < w → L ^ (2 * w) ≤ chan (dis F q) 5 w
  --> h4 : Bd (chan (dis F q) 4) 1 U b;  h5 : ∀ (w : ℕ), 0 < w → L ^ (2 * w) ≤ chan (dis F q) 5 w;  n : ℕ
  --> hn : 1 ≤ n
  --> ⊢ Real.exp (2 * (2 * Real.log (L / U)) * ↑(2 ^ n) ^ 2 - 2 * Real.log 3 * ↑(2 ^ n)) ≤ tor q (2 ^ n) (2 ^ n)
  refine le_trans ?_ ((h.mom q _).rayleigh (L := (L / U) ^ (2 * 2 ^ n) / 3) (by positivity) ?_ (by positivity))
  --> ⊢ … ≤ ((L / U) ^ (2 * 2 ^ n) / 3) ^ (2 * 2 ^ n)
  · rw [← Real.le_log_iff_exp_le (by positivity), Real.log_pow, Real.log_div (by positivity) three_ne_zero, Real.log_pow]
    --> ⊢ … - 2 * Real.log 3 * ↑(2 ^ n) ≤ ↑(2 * 2 ^ n) * (↑(2 * 2 ^ n) * Real.log (L / U) - Real.log 3)
    push_cast; /-> ⊢ 2 * (2 * Real.log (L / U)) * (2 ^ n) ^ 2 - 2 * Real.log 3 * 2 ^ n ≤ 2 * 2 ^ n * (2 * 2 ^ n * Real.log (L / U) - Real.log 3) -/ linarith
  --> ⊢ (L / U) ^ (2 * 2 ^ n) / 3 * chan (dis F q) 4 (2 ^ n) < chan (dis F q) 5 (2 ^ n)
  · grw [h4 n hn, bU, ← h5 _ (by positivity), div_pow]
    --> ⊢ L ^ (2 * 2 ^ n) / U ^ (2 * 2 ^ n) / 3 * (U ^ (2 * 2 ^ n) + U ^ (2 * 2 ^ n)) < L ^ (2 * 2 ^ n)
    field_simp; /-> ⊢ 1 + 1 < 3 -/ norm_num

def Temple (lo hi : ℕ → ℝ) (o : ℕ) (γ U b : ℝ) : Prop := 0 ≤ γ ∧ 0 < b ∧ b ≤ U ∧
  hi (o + 3) + γ ^ 2 * hi (o + 4) + U * b * (hi o + γ ^ 2 * hi (o + 1)) < (U + b) * (2 * γ * lo (o + 2)) ∧ hi (o + 5) ≤ two U b 1

set_option synthInstance.maxSize 2000 in
theorem Temple.bd {lo hi : ℕ → ℝ} {o n q : ℕ} {γ U b : ℝ} {ι : Type} [Fintype ι] [DecidableEq ι] (t : Temple lo hi o γ U b) (h : Cont F)
    {l l' : Net (Half n ι)} (h0 : Zd (dis F q) (ipN 1 l l) ≤ hi o) (h1 : Zd (dis F q) (ipN 0 l' l') ≤ hi (o + 1))
    (h2 : lo (o + 2) ≤ Zd (dis F q) (ipN 0 (stN 1 l) l')) (h3 : Zd (dis F q) (ipN 0 (stN 1 l) (stN 1 l)) ≤ hi (o + 3))
    (h4 : Zd (dis F q) (ipN 1 (stN 0 l') (stN 0 l')) ≤ hi (o + 4)) (h5 : Zd (dis F q) (cyN n) ≤ hi (o + 5)) :
    Bd (chan (dis F q) n) 1 U b := by
  obtain ⟨a1, a2, a3, a4, a5⟩ := t
  --> a1 : 0 ≤ γ;  a2 : 0 < b;  a3 : b ≤ U
  --> a4 : hi (o + 3) + γ ^ 2 * hi (o + 4) + U * b * (hi o + γ ^ 2 * hi (o + 1)) < (U + b) * (2 * γ * lo (o + 2))
  --> a5 : hi (o + 5) ≤ two U b 1
  have := a2.trans_le a3
  --> this : 0 < U
  refine ((h.model q).mom l l' γ).temple a2.le a3 ?_ ((Zd_cyN _).ge.trans (h5.trans a5))
  --> ⊢ Zd (dis F q) (ipN 0 (stN 1 l) (stN 1 l)) + γ ^ 2 * Zd (dis F q) (ipN 1 (stN 0 l') (stN 0 l')) + U * b * (Zd (dis F q) (ipN 1 l l) + γ ^ 2 * Zd (dis F q) (ipN 0 l' l')) < (U + b) * (2 * γ * Zd (dis F q) (ipN 0 (stN 1 l) l'))
  grw [h0, h1, ← h2, h3, h4]; /-> ⊢ hi (o + 3) + γ ^ 2 * hi (o + 4) + U * b * (hi o + γ ^ 2 * hi (o + 1)) < (U + b) * (2 * γ * lo (o + 2)) -/ exact a4

end AP

end

section -- AP.Blocks



/-! The networks of the channels are those of the numerics. The lists come from src/nets.py. -/
namespace AP
open Numerics Filter Topology
set_option synthInstance.maxSize 2000

noncomputable def net (b : ℕ) : Net ℕ := (List.range (edges b)).map (fun e => (0, edge b e % 40, edge b e / 40 % 40, edge b e / 40 % 40)) ++
  ((List.range 40).filter (kind (2 * b) · ≠ 0)).map fun u => (kind (2 * b) u, u, bl (2 * b) u, br (2 * b) u)

def number (L : List ℕ) (k : ℕ) : ℕ := if k ∈ L then L.idxOf k else L.length + k

def Same {ι : Type} [Encodable ι] (l : Net ι) (b : ℕ) : Prop := ∃ L, (ren (number L ∘ Encodable.encode) l).isPerm (net b)

theorem Same.tendsto {ι : Type} [Encodable ι] [Fintype ι] [DecidableEq ι] {l : Net ι} {b : ℕ} (s : Same l b) {F} (h : Cont F) :
    Tendsto (fun q => Zd (dis F q) l) atTop (𝓝 (Zc F (net b))) := by
  obtain ⟨L, p⟩ := s
  --> L : List ℕ;  p : List.isPerm (ren (number L ∘ Encodable.encode) l) (net b) = true
  refine h.tendsto (.comp (Function.LeftInverse.injective (g := fun i => L.getD i (i - L.length)) fun k => ?_)
    Encodable.encode_injective) (List.isPerm_iff.1 p)
  --> k : ℕ  ⊢ (fun i => L.getD i (i - L.length)) (number L k) = k
  by_cases c : k ∈ L <;> simp [number, c]

def halfVar {n : ℕ} (k : ℕ) : Half n (Fin 26) :=
  if k < 9 then .inl (.ofNat _ k) else .inr (if k < 11 then .inl (k == 10) else .inr (.ofNat _ (k - 11)))

def half41 : Net (Half 4 (Fin 26)) := ren halfVar [(3, 11, 20, 25), (2, 12, 20, 9), (2, 13, 10, 21), (3, 14, 21, 22), (2, 15, 22, 23), (1, 16, 23, 24), (2, 17, 24, 25), (0, 11, 12, 12), (0, 11, 18, 18), (0, 12, 1, 1), (0, 13, 5, 5), (0, 14, 13, 13), (0, 14, 19, 19), (0, 15, 14, 14), (0, 15, 16, 16), (0, 16, 18, 18), (0, 16, 19, 19), (0, 17, 11, 11), (0, 17, 16, 16), (0, 18, 1, 1), (0, 18, 3, 3), (0, 19, 5, 5), (0, 19, 3, 3)]
def half40 : Net (Half 4 (Fin 26)) := ren halfVar [(4, 11, 21, 28), (2, 12, 21, 22), (1, 13, 22, 9), (1, 14, 10, 23), (2, 15, 23, 24), (4, 16, 24, 25), (1, 17, 25, 26), (2, 18, 26, 27), (1, 19, 27, 28), (0, 11, 12, 12), (0, 11, 19, 19), (0, 12, 13, 13), (0, 13, 0, 0), (0, 13, 2, 2), (0, 14, 6, 6), (0, 14, 4, 4), (0, 15, 14, 14), (0, 16, 15, 15), (0, 16, 17, 17), (0, 17, 14, 14), (0, 17, 20, 20), (0, 18, 17, 17), (0, 18, 19, 19), (0, 19, 13, 13), (0, 19, 20, 20), (0, 20, 2, 2), (0, 20, 4, 4)]
def half51 : Net (Half 5 (Fin 26)) := ren halfVar [(3, 11, 22, 29), (2, 12, 22, 9), (1, 13, 10, 23), (2, 14, 23, 24), (4, 15, 24, 25), (1, 16, 25, 26), (2, 17, 26, 27), (1, 18, 27, 28), (2, 19, 28, 29), (0, 11, 12, 12), (0, 11, 20, 20), (0, 12, 1, 1), (0, 13, 7, 7), (0, 13, 5, 5), (0, 14, 13, 13), (0, 15, 14, 14), (0, 15, 16, 16), (0, 16, 13, 13), (0, 16, 21, 21), (0, 17, 16, 16), (0, 17, 18, 18), (0, 18, 20, 20), (0, 18, 21, 21), (0, 19, 11, 11), (0, 19, 18, 18), (0, 20, 1, 1), (0, 20, 3, 3), (0, 21, 3, 3), (0, 21, 5, 5)]
def half50 : Net (Half 5 (Fin 26)) := ren halfVar [(4, 11, 22, 29), (2, 12, 22, 23), (1, 13, 23, 9), (2, 14, 10, 24), (3, 15, 24, 25), (2, 16, 25, 26), (1, 17, 26, 27), (2, 18, 27, 28), (1, 19, 28, 29), (0, 11, 12, 12), (0, 11, 19, 19), (0, 12, 13, 13), (0, 13, 0, 0), (0, 13, 2, 2), (0, 14, 6, 6), (0, 15, 14, 14), (0, 15, 21, 21), (0, 16, 15, 15), (0, 16, 17, 17), (0, 17, 20, 20), (0, 17, 21, 21), (0, 18, 17, 17), (0, 18, 19, 19), (0, 19, 13, 13), (0, 19, 20, 20), (0, 20, 2, 2), (0, 20, 4, 4), (0, 21, 6, 6), (0, 21, 4, 4)]
def half61 : Net (Half 6 (Fin 26)) := ren halfVar [(3, 11, 23, 30), (2, 12, 23, 9), (2, 13, 10, 24), (3, 14, 24, 25), (2, 15, 25, 26), (1, 16, 26, 27), (2, 17, 27, 28), (1, 18, 28, 29), (2, 19, 29, 30), (0, 11, 12, 12), (0, 11, 20, 20), (0, 12, 1, 1), (0, 13, 7, 7), (0, 14, 13, 13), (0, 14, 22, 22), (0, 15, 14, 14), (0, 15, 16, 16), (0, 16, 21, 21), (0, 16, 22, 22), (0, 17, 16, 16), (0, 17, 18, 18), (0, 18, 20, 20), (0, 18, 21, 21), (0, 19, 11, 11), (0, 19, 18, 18), (0, 20, 1, 1), (0, 20, 3, 3), (0, 21, 3, 3), (0, 21, 5, 5), (0, 22, 7, 7), (0, 22, 5, 5)]
def half60 : Net (Half 6 (Fin 26)) := ren halfVar [(4, 11, 24, 33), (2, 12, 24, 25), (1, 13, 25, 9), (1, 14, 10, 26), (2, 15, 26, 27), (4, 16, 27, 28), (1, 17, 28, 29), (2, 18, 29, 30), (1, 19, 30, 31), (2, 20, 31, 32), (1, 21, 32, 33), (0, 11, 12, 12), (0, 11, 21, 21), (0, 12, 13, 13), (0, 13, 0, 0), (0, 13, 2, 2), (0, 14, 8, 8), (0, 14, 6, 6), (0, 15, 14, 14), (0, 16, 15, 15), (0, 16, 17, 17), (0, 17, 14, 14), (0, 17, 23, 23), (0, 18, 17, 17), (0, 18, 19, 19), (0, 19, 22, 22), (0, 19, 23, 23), (0, 20, 19, 19), (0, 20, 21, 21), (0, 21, 13, 13), (0, 21, 22, 22), (0, 22, 2, 2), (0, 22, 4, 4), (0, 23, 4, 4), (0, 23, 6, 6)]
theorem same0 : Same (ipN 1 half41 half41) 0 :=
  ⟨[7, 23, 2, 31, 15, 111, 95, 79, 63, 47, 10, 39, 55, 71, 87, 103, 119, 127, 6, 135, 143, 9999, 9999, 9999, 9999, 9999, 9999, 9999, 9999, 9999, 9999, 9999, 9999, 9999, 9999, 9999, 9999, 9999, 9999, 9999, 151, 1, 3, 159, 239, 223, 207, 191, 175, 11, 5, 167, 183, 199, 215, 231, 9999, 9999, 9999, 9999, 9999, 9999, 9999, 9999, 9999, 9999, 9999, 9999], by decide +kernel⟩
theorem same1 : Same (ipN 0 half40 half40) 1 := …  -- left out, as it's much like another proof
theorem same2 : Same (ipN 0 (stN 1 half41) half40) 2 :=
  ⟨[55, 119, 39, 0, 47, 31, 15, 143, 127, 111, 95, 79, 63, 12, 167, 183, 247, 311, 375, 439, 503, 4, 103, 159, 567, 8, 9999, 9999, 9999, 9999, 9999, 9999, 9999, 9999, 9999, 9999, 9999, 9999, 9999, 9999, 631, 23, 1, 3, 191, 175, 287, 271, 255, 239, 223, 207, 11, 5, 87, 695, 759, 823, 887, 951, 9999, 9999, 9999, 9999, 9999, 9999, 9999, 9999], by decide +kernel⟩
theorem same3 : Same (ipN 0 (stN 1 half41) (stN 1 half41)) 3 :=
  ⟨[55, 119, 39, 0, 47, 127, 63, 447, 383, 319, 255, 191, 175, 12, 167, 183, 247, 311, 375, 439, 503, 4, 511, 103, 111, 567, 8, 575, 9999, 9999, 9999, 9999, 9999, 9999, 9999, 9999, 9999, 9999, 9999, 9999, 631, 23, 1, 3, 31, 639, 959, 895, 831, 767, 703, 95, 11, 5, 87, 695, 759, 823, 887, 951, 9999, 9999, 9999, 9999, 9999, 9999, 9999, 9999], by decide +kernel⟩
theorem same4 : Same (ipN 1 (stN 0 half40) (stN 0 half40)) 4 := …  -- left out, as it's much like another proof
theorem same5 : Same (cyN 4) 5 :=
  ⟨[1, 9, 2, 6, 17, 21, 18, 20, 65, 69, 50, 52, 145, 149, 9999, 9999, 9999, 9999, 9999, 9999, 9999, 9999, 9999, 9999, 9999, 9999, 9999, 9999, 9999, 9999, 9999, 9999, 9999, 9999, 9999, 9999, 9999, 9999, 9999, 9999, 3, 7, 19, 23, 11, 15, 27, 31, 9999, 9999, 9999, 9999, 9999, 9999, 9999, 9999, 9999, 9999, 9999, 9999, 9999, 9999, 9999, 9999, 9999, 9999, 9999, 9999], by decide +kernel⟩
theorem same6 : Same (ipN 1 half51 half51) 6 := …  -- left out, as it's much like another proof
theorem same7 : Same (ipN 0 half50 half50) 7 := …  -- left out, as it's much like another proof
theorem same8 : Same (ipN 0 (stN 1 half51) half50) 8 := …  -- left out, as it's much like another proof
theorem same9 : Same (ipN 1 half61 half61) 9 := …  -- left out, as it's much like another proof
theorem same10 : Same (ipN 0 half60 half60) 10 := …  -- left out, as it's much like another proof
theorem same11 : Same (ipN 0 (stN 1 half61) half60) 11 := …  -- left out, as it's much like another proof
theorem same12 : Same (ipN 0 (stN 1 half61) (stN 1 half61)) 12 := …  -- left out, as it's much like another proof
theorem same13 : Same (ipN 1 (stN 0 half60) (stN 0 half60)) 13 := …  -- left out, as it's much like another proof
theorem same14 : Same (cyN 6) 14 := …  -- left out, as it's much like another proof

end AP

end

section -- AP.Calculus



/-! Soundness of the certificate: each block is the integral of a node of the circuit. -/
namespace AP
open Numerics Finset MeasureTheory Function
set_option maxHeartbeats 200000
noncomputable section
variable (F K : ℕ → ℝ → ℝ → ℝ → ℝ) (T : ℝ → Prop)

def kref (r : ℕ) (t y z : ℝ) : ℝ := if r % 2 = 0 then K (r / 4) (mir (r / 2 % 2) t) y z else K (r / 4) (mir (r / 2 % 2) t) z y
def kterm (m A B : ℕ) (t y z : ℝ) : ℝ := if m = 0 then 1 else if m = 1 then kref K A t y z else
  if m = 2 then ∫ w, kref K A t y w * kref K B t w z ∂μ1 else ∫ y, ∫ w, kref K A t y w * kref K B t w y ∂μ1 ∂μ1
def coef (p : ℕ) (t : ℝ) : ℝ := poly p t / den
def ksum (i : ℕ) (t y z : ℝ) : ℝ :=
  ∑ j ∈ range (nt i), coef (tp (t0 i + j)) t * kterm K (tm (t0 i + j)) (tA (t0 i + j)) (tB (t0 i + j)) t y z

/-- The kernels `K` satisfy the equations of the circuit at the levels `T`. -/
structure Sem : Prop extends Cont F where
  ae : ∀ᵐ t ∂μ1, T t
  mem : ∀ t, T t → 0 ≤ t ∧ t < 1 ∧ T (1 - t)
  bmK : ∀ i, BM3 (K i)
  leaf : ∀ i < nn, op i = 0 → K i = F (leaf i + 1)
  sum : ∀ i < nn, op i = 1 → ∀ t, T t → ∀ y z, K i t y z = ksum K i t y z
  int : ∀ i, i + 1 < nn → op (i + 1) = 2 → ∀ t, T t → ∀ y z, K (i + 1) t y z = ∫ s, ind (s ≤ t) * K i s y z ∂μ1
  scalar : ∀ i, tl i = 4 → tr i = 4 → ∀ t y z, K i t y z = K i t 0 0
  symm : ∀ k, k ≠ 0 → k < 3 → ∀ t y z, F k t y z = F k t z y

def val (c : ℕ) (t : ℝ) (x : ℕ → ℝ) : ℝ := coef (fp (c / 2)) t * kterm K (fm (c / 2)) (oA c) (fB (c / 2)) t (x (oa c)) (x (oz c))
def Holds (c : ℕ) : Prop := ∀ t, T t → Mg (Live (c / 2)) (dia F (c / 2) t) (val K c t)

variable {F K T}

theorem val_even (f t x) : val K (2 * f) t x = coef (fp f) t * kterm K (fm f) (fA f) (fB f) t (x (fa f)) (x (fz f)) := by
  simp [val, oa, oz, oA, Nat.div_add_mod']

theorem Holds.of {c} (h : Holds F K T (2 * (c / 2))) (k : c % 2 = 0 ∨ fm (c / 2) < 2) : Holds F K T c := fun t p => by
  --> ⊢ Mg (Live (c / 2)) (dia F (c / 2) t) (val K c t)
  refine .trans (by simpa using h t p) (.of_eq fun x => ?_)
  --> x : ℕ → ℝ  ⊢ val K (2 * (c / 2)) t x = val K c t x
  by_cases e : c % 2 = 0
  --> e : c % 2 = 0
  · congr 1; /-> ⊢ 2 * (c / 2) = c -/ omega
  --> e : ¬c % 2 = 0
  have : oA c / 4 = fA (c / 2) / 4 ∧ oA c / 2 = fA (c / 2) / 2 ∧ (oA c % 2 = 0 ↔ ¬fA (c / 2) % 2 = 0) := by unfold oA; /-> ⊢ (fA (c / 2) / 2 * 2 + (fA (c / 2) + c) % 2) / 4 = fA (c / 2) / 4 ∧ (fA (c / 2) / 2 * 2 + (fA (c / 2) + c) % 2) / 2 = fA (c / 2) / 2 ∧ ((fA (c / 2) / 2 * 2 + (fA (c / 2) + c) % 2) % 2 = 0 ↔ ¬fA (c / 2) % 2 = 0) -/ omega
  rw [val_even, val]
  --> ⊢ coef (fp (c / 2)) t * kterm K (fm (c / 2)) (fA (c / 2)) (fB (c / 2)) t (x (fa (c / 2))) (x (fz (c / 2))) = coef (fp (c / 2)) t * kterm K (fm (c / 2)) (oA c) (fB (c / 2)) t (x (oa c)) (x (oz c))
  obtain m | m : fm (c / 2) = 0 ∨ fm (c / 2) = 1 := by omega
  all_goals simp only [kterm, m, kref, this, oa, oz, e, ite_not, if_true, if_false]

theorem kref_turn (r m t) : kref K (turn r m) t = kref K r (mir m t) := by
  by_cases e : m = 0
  --> e : m = 0
  · simp [turn, e]
  --> e : ¬m = 0
  have : turn r m / 4 = r / 4 ∧ turn r m % 2 = r % 2 ∧ (turn r m / 2 % 2 = 0 ↔ ¬r / 2 % 2 = 0) := by rw [turn, if_neg e]; /-> ⊢ (r / 4 * 4 + (r + 2) % 4) / 4 = r / 4 ∧ (r / 4 * 4 + (r + 2) % 4) % 2 = r % 2 ∧ ((r / 4 * 4 + (r + 2) % 4) / 2 % 2 = 0 ↔ ¬r / 2 % 2 = 0) -/ omega
  ext; /-> ⊢ kref K (turn r m) t x✝¹ x✝ = kref K r (mir m t) x✝¹ x✝ -/ simp only [kref, mir, this, e, ite_not, if_false, sub_sub_cancel]

theorem Sem.bm_kref (h : Sem F K T) (r t) {X : Type} [MeasurableSpace X] {y z : X → ℝ} (a : Measurable y := by fun_prop)
    (b : Measurable z := by fun_prop) : BM fun x => kref K r t (y x) (z x) := .ite _ (h.bmK _).app (h.bmK _).app

theorem Sem.bm_kterm (h : Sem F K T) (m A B t) (a z : ℕ) : BM fun x : ℕ → ℝ => kterm K m A B t (x a) (x z) :=
  .ite _ (.const _) (.ite _ (h.bm_kref _ _) (.ite _ (.integral (f := fun (x : ℕ → ℝ) w => kref K A t (x a) w * kref K B t w (x z))
    (.mul (h.bm_kref _ _) (h.bm_kref _ _))) (.const _)))

def Deg (n : ℕ) (f : ℝ → ℝ) : Prop := ∃ p : Polynomial ℝ, p.natDegree ≤ n ∧ ∀ t, f t = p.eval t

theorem Deg.const {n} (c : ℝ) : Deg n fun _ => c := ⟨.C c, by simp⟩
theorem Deg.mul {n m f g} : Deg n f → Deg m g → Deg (n + m) fun t => f t * g t
  | ⟨p, a, b⟩, ⟨q, c, d⟩ => ⟨p * q, Polynomial.natDegree_mul_le_of_le a c, by simp [*]⟩
theorem Deg.sum {n} {s : Finset ℕ} {f : ℕ → ℝ → ℝ} (h : ∀ i ∈ s, Deg n (f i)) : Deg n fun t => ∑ i ∈ s, f i t := by
  choose! p a b using h
  exact ⟨_, Polynomial.natDegree_sum_le_of_forall_le s p a, by simp +contextual [Polynomial.eval_finsetSum, b]⟩
theorem Deg.poly (n p m) (h : 13 ≤ n := by omega) : Deg n fun t => poly p (mir m t) := .sum fun k l =>
  ⟨.C (pc p k) * (if m = 0 then .X else 1 - .X) ^ k, by split <;> compute_degree <;> grind, by unfold mir; /-> ⊢ ∀ (t : ℝ), (fun t => pc p k * (if m = 0 then t else 1 - t) ^ k) t = Polynomial.eval t (Polynomial.C (pc p k) * (if m = 0 then Polynomial.X else 1 - Polynomial.X) ^ k) -/ split <;> simp⟩
theorem Deg.eq {f g} : Deg 26 f → Deg 26 g → (∀ k : ℕ, k < 27 → f k = g k) → ∀ t, f t = g t
  | ⟨p, a, b⟩, ⟨q, c, d⟩, h, t => by
    --> ⊢ f t = g t
    rw [b, d, p.eq_of_natDegree_lt_card_of_eval_eq q (Nat.cast_injective.comp (Fin.val_injective (n := 27)))
      (fun i => by simpa [b, d] using h i i.2) (by rw [Fintype.card_fin]; /-> ⊢ max p.natDegree q.natDegree < 27 -/ omega)]

theorem four (i : ℕ) : 4 * i % 2 = 0 ∧ 4 * i / 2 % 2 = 0 ∧ 4 * i / 4 = i := by omega
theorem den_pos : 0 < den := by norm_num [den]

variable [Ok] {f : ℕ} {t : ℝ}

@[simp] theorem coef_zero (t) : coef 0 t = 1 :=
  (div_eq_one_iff_eq den_pos.ne').2 ((Deg.poly 26 0 0).eq (.const _) Ok.one t)

theorem Sem.atom (h : Sem F K T) (hf : f < nf) (r : rule f = 0) (x) : dia F f t x = val K (2 * f) t x := by
  obtain ⟨a, p, l, k⟩ := (Ok.atom f hf).resolve_left (by omega)
  --> a : f1 f < 40;  p : fp f = 0;  l : ∀ u < 40, lab f u = if u = f1 f then 4 else 0
  --> k : kind (fb f) (f1 f) = 0 ∧ fm f = 0 ∨ kind (fb f) (f1 f) ≠ 0 ∧ fm f = 1 ∧ f2 f < nn ∧ op (f2 f) = 0 ∧ Numerics.leaf (f2 f) + 1 = kind (fb f) (f1 f) ∧ fA f = turn (4 * f2 f) (col (fb f) (f1 f)) ∧ fa f = bl (fb f) (f1 f) ∧ fz f = br (fb f) (f1 f)
  rw [dia, bare, val_even, prod_eq_single_of_mem _ (mem_range.2 a) fun u m n => by simp [tenAt, l u (mem_range.1 m), n],
    prod_eq_one fun u m => by rw [lit, l u (mem_range.1 m)]; /-> u : ℕ;  m : u ∈ range 40  ⊢ ind (((if u = f1 f then 4 else 0) = 2 → x u ≤ mir (col (fb f) u) t) ∧ ((if u = f1 f then 4 else 0) = 3 → mir (col (fb f) u) t < x u)) = 1 -/ split <;> simp,
    eq_true (p := Edges f x) fun u m _ _ _ e => (e (by rw [l u m]; split <;> rfl)).elim]
  --> ⊢ ind True * tenAt F f (f1 f) t x * 1 = coef (fp f) t * kterm K (fm f) (fA f) (fB f) t (x (fa f)) (x (fz f))
  rcases k with k | ⟨k, m, n, o, e, A, b⟩
  --> k : kind (fb f) (f1 f) = 0 ∧ fm f = 0
  · simp [tenAt, kterm, k, p]
  --> k : kind (fb f) (f1 f) ≠ 0;  m : fm f = 1;  n : f2 f < nn;  o : op (f2 f) = 0
  --> e : Numerics.leaf (f2 f) + 1 = kind (fb f) (f1 f);  A : fA f = turn (4 * f2 f) (col (fb f) (f1 f))
  --> b : fa f = bl (fb f) (f1 f) ∧ fz f = br (fb f) (f1 f)
  · simp only [kterm, A, kref_turn]; /-> ⊢ ind True * tenAt F f (f1 f) t x * 1 = coef (fp f) t * if fm f = 0 then 1 else if fm f = 1 then kref K (4 * f2 f) (mir (col (fb f) (f1 f)) t) (x (fa f)) (x (fz f)) else if fm f = 2 then ∫ (w : ℝ), kref K (4 * f2 f) (mir (col (fb f) (f1 f)) t) (x (fa f)) w * kref K (fB f) t w (x (fz f)) ∂μ1 else ∫ (y : ℝ), ∫ (w : ℝ), kref K (4 * f2 f) (mir (col (fb f) (f1 f)) t) y w * kref K (fB f) t w y ∂μ1 ∂μ1 -/ simp [tenAt, kref, k, p, m, b, l _ a, h.leaf _ n o, e, four]

theorem Sem.iso (h : Sem F K T) (hf : f < nf) (r : rule f = 1) (ht : T t) (H : Holds F K T (f1 f)) (m : fm (f1 f / 2) < 2) :
    Mg (Live f) (dia F f t) (val K (2 * f) t) := by
  obtain ⟨p, k, e1, e2, e3, e4, e5⟩ := (Ok.iso f hf).resolve_left (by omega)
  --> p : ∀ u < 68, perm (f2 f / 2) u < 68 ∧ perminv (f2 f / 2) u < 68 ∧ perm (f2 f / 2) (perminv (f2 f / 2) u) = u ∧ perminv (f2 f / 2) (perm (f2 f / 2) u) = u ∧ perm (f2 f / 2) u / 40 = u / 40 ∧ lab f (perm (f2 f / 2) u) = lab (f1 f / 2) u
  --> e1 : fm f = fm (f1 f / 2);  e2 : fA f = turn (oA (f1 f)) (f2 f % 2)
  --> e3 : fa f = if oa (f1 f) < 68 then perm (f2 f / 2) (oa (f1 f)) else oa (f1 f)
  --> e4 : fz f = if oz (f1 f) < 68 then perm (f2 f / 2) (oz (f1 f)) else oz (f1 f)
  --> e5 : ∀ k < 27, pv (fp f) 0 k = pv (fp (f1 f / 2)) (f2 f % 2) k
  obtain ⟨e, E⟩ : ∃ e : ℕ ≃ ℕ, ∀ u, e u = if u < 68 then perm (f2 f / 2) u else u :=
    ⟨⟨fun u => if u < 68 then perm (f2 f / 2) u else u, fun u => if u < 68 then perminv (f2 f / 2) u else u, fun u => by by_cases c : u < 68 <;> simp [c, p u],
      fun u => by by_cases c : u < 68 <;> simp [c, p u]⟩, fun _ => rfl⟩
  have E1 (u) (c : u < 68) : perm (f2 f / 2) u = e u := by simp [E, c]
  have E2 (u) : u < 40 ↔ e u < 40 := by have := p u; rw [E]; clear * - this; /-> this : u < 68 → perm (f2 f / 2) u < 68 ∧ perminv (f2 f / 2) u < 68 ∧ perm (f2 f / 2) (perminv (f2 f / 2) u) = u ∧ perminv (f2 f / 2) (perm (f2 f / 2) u) = u ∧ perm (f2 f / 2) u / 40 = u / 40 ∧ lab f (perm (f2 f / 2) u) = lab (f1 f / 2) u  ⊢ u < 40 ↔ (if u < 68 then perm (f2 f / 2) u else u) < 40 -/ grind
  have E3 (u) (c : u < 68) : lab f (e u) = lab (f1 f / 2) u := by simp [E, c, p u]
  refine .trans (.of_eq fun x => ?_) (.trans ((H (mir (f2 f % 2) t) (by unfold mir; split; exacts [ht, (h.mem t ht).2.2])).perm h.bm_dia
    (.mul (.const _) (h.bm_kterm ..)) e fun u l => ⟨by simp [E, l.1, p u], E3 u l.1 ▸ l.2⟩) (.of_eq fun x => ?_))
  --> x : ℕ → ℝ  ⊢ dia F f t x = dia F (f1 f / 2) (mir (f2 f % 2) t) fun u => x (e u)
  · simp only [dia, bare, mul_assoc, ← prod_mul_distrib]
    --> ⊢ ind (Edges f x) * ∏ x_1 ∈ range 40, tenAt F f x_1 t x * lit f x_1 t (x x_1) = ind (Edges (f1 f / 2) fun u => x (e u)) * ∏ x_1 ∈ range 40, (tenAt F (f1 f / 2) x_1 (mir (f2 f % 2) t) fun u => x (e u)) * lit (f1 f / 2) x_1 (mir (f2 f % 2) t) (x (e x_1))
    symm
    --> ⊢ … = ind (Edges f x) * ∏ x_1 ∈ range 40, tenAt F f x_1 t x * lit f x_1 t (x x_1)
    refine congr_arg₂ _ (congrArg _ (propext (e.forall_congr fun u => imp_congr_ctx (E2 u) fun a =>
      e.forall_congr fun v => imp_congr_ctx (E2 v) fun b => ?_))) (prod_equiv e (by simpa using E2) fun u a => ?_)
    --> u : ℕ;  a : e u < 40;  v : ℕ;  b : e v < 40
    --> ⊢ adj (fb (f1 f / 2)) u v ≠ 0 → lab (f1 f / 2) u % 4 ≠ 0 → lab (f1 f / 2) v % 4 ≠ 0 → (fun u => x (e u)) u + (fun u => x (e u)) v ≤ 1 ↔ adj (fb f) (e u) (e v) ≠ 0 → lab f (e u) % 4 ≠ 0 → lab f (e v) % 4 ≠ 0 → x (e u) + x (e v) ≤ 1
    · rw [← E2] at a b
      --> a : u < 40;  b : v < 40
      have := (k u a).imp_right (·.2.2.1 v b)
      --> this : lab (f1 f / 2) u = 0 ∨ lab (f1 f / 2) v = 0 ∨ adj (fb f) (perm (f2 f / 2) u) (perm (f2 f / 2) v) = adj (fb (f1 f / 2)) u v
      simp (disch := omega) only [E1, E3] at this ⊢
      --> this : lab (f1 f / 2) u = 0 ∨ lab (f1 f / 2) v = 0 ∨ adj (fb f) (e u) (e v) = adj (fb (f1 f / 2)) u v
      --> ⊢ adj (fb (f1 f / 2)) u v ≠ 0 → lab (f1 f / 2) u % 4 ≠ 0 → lab (f1 f / 2) v % 4 ≠ 0 → x (e u) + x (e v) ≤ 1 ↔ adj (fb f) (e u) (e v) ≠ 0 → lab (f1 f / 2) u % 4 ≠ 0 → lab (f1 f / 2) v % 4 ≠ 0 → x (e u) + x (e v) ≤ 1
      clear * - this; grind
    --> u : ℕ;  a : u ∈ range 40
    --> ⊢ (tenAt F (f1 f / 2) u (mir (f2 f % 2) t) fun u => x (e u)) * lit (f1 f / 2) u (mir (f2 f % 2) t) (x (e u)) = tenAt F f (e u) t x * lit f (e u) t (x (e u))
    · rw [mem_range] at a
      --> a : u < 40
      simp only [tenAt, lit, E3 u (by omega)]
      rw [← E1 u (by omega)]
      rcases k u a with l | ⟨c, d, -, l⟩
      --> l : lab (f1 f / 2) u = 0  ⊢ (long)
      · simp [l]
      --> c : col (fb f) (perm (f2 f / 2) u) = (col (fb (f1 f / 2)) u + f2 f) % 2
      --> d : kind (fb f) (perm (f2 f / 2) u) = kind (fb (f1 f / 2)) u
      --> l : kind (fb (f1 f / 2)) u = 0 ∨ bl (fb (f1 f / 2)) u < 68 ∧ br (fb (f1 f / 2)) u < 68 ∧ (bl (fb f) (perm (f2 f / 2) u) = perm (f2 f / 2) (bl (fb (f1 f / 2)) u) ∧ br (fb f) (perm (f2 f / 2) u) = perm (f2 f / 2) (br (fb (f1 f / 2)) u) ∨ kind (fb (f1 f / 2)) u < 3 ∧ bl (fb f) (perm (f2 f / 2) u) = perm (f2 f / 2) (br (fb (f1 f / 2)) u) ∧ br (fb f) (perm (f2 f / 2) u) = perm (f2 f / 2) (bl (fb (f1 f / 2)) u))
      --> ⊢ (long)
      have := (Ok.block _ (Ok.diagram (f1 f / 2) (by have := Ok.count; have := Ok.rules f hf; omega)) u a).1
      --> this : col (fb (f1 f / 2)) u < 2  ⊢ (long)
      rw [c, d, show mir (col (fb (f1 f / 2)) u) (mir (f2 f % 2) t) = mir ((col (fb (f1 f / 2)) u + f2 f) % 2) t by
        clear * - this; unfold mir; /-> ⊢ (if col (fb (f1 f / 2)) u = 0 then if f2 f % 2 = 0 then t else 1 - t else 1 - if f2 f % 2 = 0 then t else 1 - t) = if (col (fb (f1 f / 2)) u + f2 f) % 2 = 0 then t else 1 - t -/ grind]
      refine congrArg (· * _) (ite_congr rfl (fun _ => rfl) fun n => ?_)
      --> n : ¬(lab (f1 f / 2) u = 0 ∨ kind (fb (f1 f / 2)) u = 0)
      --> ⊢ F (kind (fb (f1 f / 2)) u) (if lab (f1 f / 2) u = 4 then mir ((col (fb (f1 f / 2)) u + f2 f) % 2) t else x (perm (f2 f / 2) u)) (x (e (bl (fb (f1 f / 2)) u))) (x (e (br (fb (f1 f / 2)) u))) = F (kind (fb (f1 f / 2)) u) (if lab (f1 f / 2) u = 4 then mir ((col (fb (f1 f / 2)) u + f2 f) % 2) t else x (perm (f2 f / 2) u)) (x (bl (fb f) (perm (f2 f / 2) u))) (x (br (fb f) (perm (f2 f / 2) u)))
      obtain ⟨a, b, l | ⟨s, l⟩⟩ := l.resolve_left (by omega) <;> rw [l.1, l.2, E1 _ a, E1 _ b]
      --> a : bl (fb (f1 f / 2)) u < 68;  b : br (fb (f1 f / 2)) u < 68;  s : kind (fb (f1 f / 2)) u < 3
      --> l : bl (fb f) (perm (f2 f / 2) u) = perm (f2 f / 2) (br (fb (f1 f / 2)) u) ∧ br (fb f) (perm (f2 f / 2) u) = perm (f2 f / 2) (bl (fb (f1 f / 2)) u)
      --> ⊢ … = F (kind (fb (f1 f / 2)) u) … (x (e (br (fb (f1 f / 2)) u))) (x (e (bl (fb (f1 f / 2)) u)))
      exact h.symm _ (by omega) s ..
  --> x : ℕ → ℝ  ⊢ (val K (f1 f) (mir (f2 f % 2) t) fun u => x (e u)) = val K (2 * f) t x
  · rw [val_even, val, e1, e2, e3, e4, ← E, ← E]
    --> ⊢ coef (fp (f1 f / 2)) (mir (f2 f % 2) t) * kterm K (fm (f1 f / 2)) (oA (f1 f)) (fB (f1 f / 2)) (mir (f2 f % 2) t) (x (e (oa (f1 f)))) (x (e (oz (f1 f)))) = coef (fp f) t * kterm K (fm (f1 f / 2)) (turn (oA (f1 f)) (f2 f % 2)) (fB f) t (x (e (oa (f1 f)))) (x (e (oz (f1 f))))
    refine congr_arg₂ _ (congrArg (· / den) ((Deg.poly 26 _ 0).eq (.poly 26 _ _) e5 t).symm) ?_
    --> ⊢ kterm K (fm (f1 f / 2)) (oA (f1 f)) (fB (f1 f / 2)) (mir (f2 f % 2) t) (x (e (oa (f1 f)))) (x (e (oz (f1 f)))) = kterm K (fm (f1 f / 2)) (turn (oA (f1 f)) (f2 f % 2)) (fB f) t (x (e (oa (f1 f)))) (x (e (oz (f1 f))))
    interval_cases fm (f1 f / 2) <;> simp [kterm, kref_turn]

theorem Sem.product (h : Sem F K T) (hf : f < nf) (r : rule f = 2) (ht : T t) (H : Holds F K T (f1 f)) (H' : Holds F K T (f2 f)) :
    Mg (Live f) (dia F f t) (val K (2 * f) t) := by
  obtain ⟨-, -, b1, b2, l, k, o1, o2, p, v⟩ := (Ok.product f hf).resolve_left (by omega)
  --> b1 : fb (f1 f / 2) = fb f;  b2 : fb (f2 f / 2) = fb f
  --> l : ∀ u < 68, lab (f1 f / 2) u = 0 ∧ lab f u = lab (f2 f / 2) u ∨ lab (f2 f / 2) u = 0 ∧ lab f u = lab (f1 f / 2) u ∨ 40 ≤ u ∧ lab f u = 1
  --> k : ∀ u < 40, lab (f2 f / 2) u = 0 ∨ (kind (fb f) u = 0 ∨ lab (f1 f / 2) (bl (fb f) u) = 0 ∧ lab (f1 f / 2) (br (fb f) u) = 0) ∧ ∀ v < 40, adj (fb f) u v = 0 ∨ lab (f2 f / 2) u = 4 ∨ lab (f1 f / 2) v % 4 = 0 ∨ lab (f2 f / 2) u = 2 ∧ lab (f1 f / 2) v = 2
  --> o1 : lab (f2 f / 2) (oa (f1 f)) = 0;  o2 : lab (f2 f / 2) (oz (f1 f)) = 0
  --> p : ∀ k < 27, den * pv (fp f) 0 k = pv (fp (f1 f / 2)) 0 k * pv (fp (f2 f / 2)) 0 k
  generalize f1 f = c, f2 f = d at *
  --> c d : ℕ;  H : Holds F K T c;  H' : Holds F K T d;  b1 : fb (c / 2) = fb f;  b2 : fb (d / 2) = fb f
  --> l : ∀ u < 68, lab (c / 2) u = 0 ∧ lab f u = lab (d / 2) u ∨ lab (d / 2) u = 0 ∧ lab f u = lab (c / 2) u ∨ 40 ≤ u ∧ lab f u = 1
  --> k : ∀ u < 40, lab (d / 2) u = 0 ∨ (kind (fb f) u = 0 ∨ lab (c / 2) (bl (fb f) u) = 0 ∧ lab (c / 2) (br (fb f) u) = 0) ∧ ∀ v < 40, adj (fb f) u v = 0 ∨ lab (d / 2) u = 4 ∨ lab (c / 2) v % 4 = 0 ∨ lab (d / 2) u = 2 ∧ lab (c / 2) v = 2
  --> o1 : lab (d / 2) (oa c) = 0;  o2 : lab (d / 2) (oz c) = 0
  --> p : ∀ k < 27, den * pv (fp f) 0 k = pv (fp (c / 2)) 0 k * pv (fp (d / 2)) 0 k
  refine .trans (.of_eq fun x => ?_) <| .trans (((H t ht).mul (g := dia F (d / 2) t) h.bm_dia fun u a x y => ?_).mono fun u a => ?_) <|
    .trans (.of_eq fun x => mul_comm ..) <| .trans (((H' t ht).mul (.mul (.const _) (h.bm_kterm ..)) fun u a x y => ?_).mono fun u a => ?_) ?_
  --> x : ℕ → ℝ  ⊢ dia F f t x = dia F (c / 2) t x * dia F (d / 2) t x
  · clear * - b1 b2 l k hf
    have e (u) (a : u ∈ range 40) : tenAt F f u t x = tenAt F (c / 2) u t x * tenAt F (d / 2) u t x ∧
        lit f u t (x u) = lit (c / 2) u t (x u) * lit (d / 2) u t (x u) := by
      rw [mem_range] at a
      --> a : u < 40
      rcases l u (by omega) with l | l | l <;> first | omega | simp [tenAt, lit, l, b1, b2]
    simp only [dia, bare, prod_congr rfl fun u a => (e u a).1, prod_congr rfl fun u a => (e u a).2, prod_mul_distrib]
    rw [mul_mul_mul_comm (ind (Edges (c / 2) x) * _), mul_mul_mul_comm (ind (Edges (c / 2) x)), mul_right_comm, mul_right_comm (ind _ * ind _)]
    simp only [lit, prod_ind, ind_mul, Edges, b1, b2, mem_range]
    congr 2
    refine propext (and_congr_left fun ⟨s, s'⟩ => ?_)
    --> x✝ : (∀ i < 40, (lab (c / 2) i = 2 → x i ≤ mir (col (fb f) i) t) ∧ (lab (c / 2) i = 3 → mir (col (fb f) i) t < x i)) ∧ ∀ i < 40, (lab (d / 2) i = 2 → x i ≤ mir (col (fb f) i) t) ∧ (lab (d / 2) i = 3 → mir (col (fb f) i) t < x i)
    --> s : ∀ i < 40, (lab (c / 2) i = 2 → x i ≤ mir (col (fb f) i) t) ∧ (lab (c / 2) i = 3 → mir (col (fb f) i) t < x i)
    --> s' : ∀ i < 40, (lab (d / 2) i = 2 → x i ≤ mir (col (fb f) i) t) ∧ (lab (d / 2) i = 3 → mir (col (fb f) i) t < x i)
    --> ⊢ (∀ u < 40, ∀ v < 40, adj (fb f) u v ≠ 0 → lab f u % 4 ≠ 0 → lab f v % 4 ≠ 0 → x u + x v ≤ 1) ↔ (∀ u < 40, ∀ v < 40, adj (fb f) u v ≠ 0 → lab (c / 2) u % 4 ≠ 0 → lab (c / 2) v % 4 ≠ 0 → x u + x v ≤ 1) ∧ ∀ u < 40, ∀ v < 40, adj (fb f) u v ≠ 0 → lab (d / 2) u % 4 ≠ 0 → lab (d / 2) v % 4 ≠ 0 → x u + x v ≤ 1
    simp only [← forall_and]
    --> ⊢ … ↔ ∀ x_1 < 40, ∀ x_3 < 40, adj (fb f) x_1 x_3 ≠ 0 → (lab (c / 2) x_1 % 4 ≠ 0 → lab (c / 2) x_3 % 4 ≠ 0 → x x_1 + x x_3 ≤ 1) ∧ (lab (d / 2) x_1 % 4 ≠ 0 → lab (d / 2) x_3 % 4 ≠ 0 → x x_1 + x x_3 ≤ 1)
    refine forall₅_congr fun u a v b n => ?_
    --> u : ℕ;  a : u < 40;  v : ℕ;  b : v < 40;  n : adj (fb f) u v ≠ 0
    --> ⊢ … ↔ (lab (c / 2) u % 4 ≠ 0 → lab (c / 2) v % 4 ≠ 0 → x u + x v ≤ 1) ∧ (lab (d / 2) u % 4 ≠ 0 → lab (d / 2) v % 4 ≠ 0 → x u + x v ≤ 1)
    have := (Ok.block _ (Ok.diagram f (Nat.lt_of_lt_of_le ‹_› Ok.count)) u a).2 v b
    --> this : adj (fb f) u v = 0 ∨ col (fb f) u + col (fb f) v = 1
    have := (s u a).1; have := (s v b).1; have := (s' u a).1; have := (s' v b).1; have := l u (by omega); have := l v (by omega)
    --> this✝⁴ : lab (c / 2) u = 2 → x u ≤ mir (col (fb f) u) t
    --> this✝³ : lab (c / 2) v = 2 → x v ≤ mir (col (fb f) v) t
    --> this✝² : lab (d / 2) u = 2 → x u ≤ mir (col (fb f) u) t
    --> this✝¹ : lab (d / 2) v = 2 → x v ≤ mir (col (fb f) v) t
    --> this✝ : lab (c / 2) u = 0 ∧ lab f u = lab (d / 2) u ∨ lab (d / 2) u = 0 ∧ lab f u = lab (c / 2) u ∨ 40 ≤ u ∧ lab f u = 1
    --> this : lab (c / 2) v = 0 ∧ lab f v = lab (d / 2) v ∨ lab (d / 2) v = 0 ∧ lab f v = lab (c / 2) v ∨ 40 ≤ v ∧ lab f v = 1
    have := (k u a).imp_right (·.2 v b); have := (k v b).imp_right (·.2 u a); have := adj_comm (fb f) u v
    --> this✝¹ : lab (d / 2) u = 0 ∨ adj (fb f) u v = 0 ∨ lab (d / 2) u = 4 ∨ lab (c / 2) v % 4 = 0 ∨ lab (d / 2) u = 2 ∧ lab (c / 2) v = 2
    --> this✝ : lab (d / 2) v = 0 ∨ adj (fb f) v u = 0 ∨ lab (d / 2) v = 4 ∨ lab (c / 2) u % 4 = 0 ∨ lab (d / 2) v = 2 ∧ lab (c / 2) u = 2
    --> this : adj (fb f) u v = adj (fb f) v u
    clear s s' l k e; unfold mir at *; grind (splits := 40)
  --> u : ℕ;  a : Live (c / 2) u;  x : ℕ → ℝ;  y : ℝ  ⊢ dia F (d / 2) t (update x u y) = dia F (d / 2) t x
  · clear * - b2 l k a
    have e (v) (b : v < 40) (n : lab (d / 2) v ≠ 0) : update x u y v = x v := update_of_ne (by have := l u a.1; have := a.2; grind) ..
    simp only [dia, bare, mul_assoc, ← prod_mul_distrib]
    --> ⊢ ind (Edges (d / 2) (update x u y)) * ∏ x_1 ∈ range 40, tenAt F (d / 2) x_1 t (update x u y) * lit (d / 2) x_1 t (update x u y x_1) = ind (Edges (d / 2) x) * ∏ x_1 ∈ range 40, tenAt F (d / 2) x_1 t x * lit (d / 2) x_1 t (x x_1)
    refine congr_arg₂ _ (congrArg _ (propext (forall₅_congr fun u a v b n => forall₂_congr fun _ _ => by
      --> a✝ : Live (c / 2) u✝;  e : ∀ v < 40, lab (d / 2) v ≠ 0 → update x u✝ y v = x v;  a : u < 40;  v : ℕ
      --> b : v < 40;  n : adj (fb (d / 2)) u v ≠ 0;  x✝¹ : lab (d / 2) u % 4 ≠ 0;  x✝ : lab (d / 2) v % 4 ≠ 0
      --> ⊢ update x u✝ y u + update x u✝ y v ≤ 1 ↔ x u + x v ≤ 1
      rw [e u a (by omega), e v b (by omega)]))) (prod_congr rfl fun v b => ?_)
    --> v : ℕ;  b : v ∈ range 40
    --> ⊢ tenAt F (d / 2) v t (update x u y) * lit (d / 2) v t (update x u y v) = tenAt F (d / 2) v t x * lit (d / 2) v t (x v)
    rw [mem_range] at b
    --> b : v < 40
    by_cases n : lab (d / 2) v = 0
    --> n : lab (d / 2) v = 0
    · simp [tenAt, lit, n]
    --> n : ¬lab (d / 2) v = 0
    simp only [tenAt, e v b n, b2]
    --> ⊢ (if lab (d / 2) v = 0 ∨ kind (fb f) v = 0 then 1 else F (kind (fb f) v) (if lab (d / 2) v = 4 then mir (col (fb f) v) t else x v) (update x u y (bl (fb f) v)) (update x u y (br (fb f) v))) * lit (d / 2) v t (x v) = (if lab (d / 2) v = 0 ∨ kind (fb f) v = 0 then 1 else F (kind (fb f) v) (if lab (d / 2) v = 4 then mir (col (fb f) v) t else x v) (x (bl (fb f) v)) (x (br (fb f) v))) * lit (d / 2) v t (x v)
    have := (k v b).imp_right (·.1); have := a.2
    --> this✝ : lab (d / 2) v = 0 ∨ kind (fb f) v = 0 ∨ lab (c / 2) (bl (fb f) v) = 0 ∧ lab (c / 2) (br (fb f) v) = 0
    --> this : lab (c / 2) u % 4 ≠ 0
    clear l k e; grind
  --> u : ℕ;  a : Live (c / 2) u  ⊢ Live f u
  · have := l u a.1; clear * - this a; unfold Live at *; /-> a : u < 68 ∧ lab (c / 2) u % 4 ≠ 0;  this : lab (c / 2) u = 0 ∧ lab f u = lab (d / 2) u ∨ lab (d / 2) u = 0 ∧ lab f u = lab (c / 2) u ∨ 40 ≤ u ∧ lab f u = 1  ⊢ u < 68 ∧ lab f u % 4 ≠ 0 -/ omega
  --> u : ℕ;  a : Live (d / 2) u;  x : ℕ → ℝ;  y : ℝ
  --> ⊢ coef (fp (c / 2)) t * kterm K (fm (c / 2)) (oA c) (fB (c / 2)) t (update x u y (oa c)) (update x u y (oz c)) = coef (fp (c / 2)) t * kterm K (fm (c / 2)) (oA c) (fB (c / 2)) t (x (oa c)) (x (oz c))
  · have := a.2; /-> this : lab (d / 2) u % 4 ≠ 0 -/ rw [update_of_ne (by rintro rfl; omega), update_of_ne (by rintro rfl; /-> a : Live (d / 2) (oz c);  this : lab (d / 2) (oz c) % 4 ≠ 0  ⊢ False -/ omega)]
  --> u : ℕ;  a : Live (d / 2) u  ⊢ Live f u
  · have := l u a.1; clear * - this a; unfold Live at *; /-> a : u < 68 ∧ lab (d / 2) u % 4 ≠ 0;  this : lab (c / 2) u = 0 ∧ lab f u = lab (d / 2) u ∨ lab (d / 2) u = 0 ∧ lab f u = lab (c / 2) u ∨ 40 ≤ u ∧ lab f u = 1  ⊢ u < 68 ∧ lab f u % 4 ≠ 0 -/ omega
  --> ⊢ Mg (Live f) (fun x => val K d t x * (coef (fp (c / 2)) t * kterm K (fm (c / 2)) (oA c) (fB (c / 2)) t (x (oa c)) (x (oz c)))) (val K (2 * f) t)
  suffices s : Mg (Live f) (fun x => kterm K (fm (c / 2)) (oA c) (fB (c / 2)) t (x (oa c)) (x (oz c)) *
      kterm K (fm (d / 2)) (oA d) (fB (d / 2)) t (x (oa d)) (x (oz d))) fun x => kterm K (fm f) (fA f) (fB f) t (x (fa f)) (x (fz f)) by
    --> s : Mg (Live f) (fun x => kterm K (fm (c / 2)) (oA c) (fB (c / 2)) t (x (oa c)) (x (oz c)) * kterm K (fm (d / 2)) (oA d) (fB (d / 2)) t (x (oa d)) (x (oz d))) fun x => kterm K (fm f) (fA f) (fB f) t (x (fa f)) (x (fz f))
    have e : coef (fp f) t = coef (fp (c / 2)) t * coef (fp (d / 2)) t := by
      have := ((Deg.const (n := 13) den).mul (.poly 13 _ 0)).eq ((Deg.poly 13 _ 0).mul (.poly 13 _ 0)) p t
      --> this : den * poly (fp f) (mir 0 t) = poly (fp (c / 2)) (mir 0 t) * poly (fp (d / 2)) (mir 0 t)
      simp only [mir_zero, coef, div_mul_div_comm] at this ⊢
      --> this : den * poly (fp f) t = poly (fp (c / 2)) t * poly (fp (d / 2)) t
      --> ⊢ poly (fp f) t / den = poly (fp (c / 2)) t * poly (fp (d / 2)) t / (den * den)
      rw [← this, mul_div_mul_left _ _ den_pos.ne']
    refine .trans (.of_eq fun x => ?_) (.trans (s.mul (.const (coef (fp f) t)) fun _ _ _ _ => rfl) (.of_eq fun x => ?_))
    --> x : ℕ → ℝ
    --> ⊢ … = kterm K (fm (c / 2)) (oA c) (fB (c / 2)) t (x (oa c)) (x (oz c)) * kterm K (fm (d / 2)) (oA d) (fB (d / 2)) t (x (oa d)) (x (oz d)) * coef (fp f) t
    · simp only [val, e]; /-> ⊢ coef (fp (d / 2)) t * … * (coef (fp (c / 2)) t * kterm K (fm (c / 2)) (oA c) (fB (c / 2)) t (x (oa c)) (x (oz c))) = kterm K (fm (c / 2)) (oA c) (fB (c / 2)) t (x (oa c)) (x (oz c)) * kterm K (fm (d / 2)) (oA d) (fB (d / 2)) t (x (oa d)) (x (oz d)) * (coef (fp (c / 2)) t * coef (fp (d / 2)) t) -/ ring
    --> x : ℕ → ℝ  ⊢ kterm K (fm f) (fA f) (fB f) t (x (fa f)) (x (fz f)) * coef (fp f) t = val K (2 * f) t x
    · rw [val_even, mul_comm]
  rcases v with v | ⟨m, m', ⟨v, A, B, a, b, a', b'⟩ | ⟨w, a, b, n, n', v⟩⟩
  --> v : fm (c / 2) = 0 ∧ fm f = fm (d / 2) ∧ fA f = oA d ∧ fB f = fB (d / 2) ∧ fa f = oa d ∧ fz f = oz d
  · exact .of_eq fun x => by simp [v, kterm]
  --> m : fm (c / 2) = 1;  m' : fm (d / 2) = 1;  v : fm f = 3;  A : fA f = oA c;  B : fB f = oA d
  --> a : tl (fA f / 4) = 4;  b : tr (fA f / 4) = 4;  a' : tl (fB f / 4) = 4;  b' : tr (fB f / 4) = 4
  · have s {r} (a : tl (r / 4) = 4) (b : tr (r / 4) = 4) : kref K r t = fun _ _ => K (r / 4) (mir (r / 2 % 2) t) 0 0 := by
      ext; unfold kref; /-> ⊢ (if r % 2 = 0 then K (r / 4) (mir (r / 2 % 2) t) x✝¹ x✝ else K (r / 4) (mir (r / 2 % 2) t) x✝ x✝¹) = K (r / 4) (mir (r / 2 % 2) t) 0 0 -/ split <;> exact h.scalar _ a b ..
    --> s : ∀ {r : ℕ}, tl (r / 4) = 4 → tr (r / 4) = 4 → kref K r t = fun x x_1 => K (r / 4) (mir (r / 2 % 2) t) 0 0
    exact .of_eq fun x => by simp [v, m, m', kterm, ← A, ← B, s a b, s a' b']
  --> m : fm (c / 2) = 1;  m' : fm (d / 2) = 1;  w : oa d = oz c;  a : oz c < 68;  b : lab f (oz c) = 1
  --> n : oa c ≠ oz c;  n' : oz d ≠ oz c
  --> v : fm f = 3 ∧ fA f = oA c ∧ fB f = oA d ∧ oz d = oa c ∧ oa c < 68 ∧ lab f (oa c) = 1 ∨ fa f = oa c ∧ fz f = oz d ∧ (fm f = 2 ∧ fA f = oA c ∧ fB f = oA d ∨ fm f = 1 ∧ fA f = turn (4 * (fB f / 2)) (fB f % 2) ∧ fB f / 2 < nn ∧ op (fB f / 2) = 1 ∧ nt (fB f / 2) = 1 ∧ tp (t0 (fB f / 2)) = 0 ∧ tm (t0 (fB f / 2)) = 2 ∧ oA c = turn (tA (t0 (fB f / 2))) (fB f % 2) ∧ oA d = turn (tB (t0 (fB f / 2))) (fB f % 2))
  refine (Mg.elim (.mul (h.bm_kterm ..) (h.bm_kterm ..)) (S := Live f) ⟨a, by simp [b]⟩).trans <|
    .trans (g := fun x => kterm K 2 (oA c) (oA d) t (x (oa c)) (x (oz d))) (.of_eq fun x => by simp [kterm, m, m', w, n, n']) ?_
  --> ⊢ Mg (Live f) (fun x => kterm K 2 (oA c) (oA d) t (x (oa c)) (x (oz d))) …
  rcases v with ⟨v, A, B, w, a, b⟩ | ⟨a, b, v | ⟨v, A, i, o, e⟩⟩
  --> v : fm f = 3;  A : fA f = oA c;  B : fB f = oA d;  w : oz d = oa c;  a : oa c < 68
  --> b : lab f (oa c) = 1
  · exact (Mg.elim (h.bm_kterm ..) (S := Live f) ⟨a, by simp [b]⟩).trans (.of_eq fun x => by simp [kterm, v, A, B, w])
  --> a : fa f = oa c;  b : fz f = oz d;  v : fm f = 2 ∧ fA f = oA c ∧ fB f = oA d
  · exact .of_eq fun x => by simp [v, a, b]
  --> a : fa f = oa c;  b : fz f = oz d;  v : fm f = 1;  A : fA f = turn (4 * (fB f / 2)) (fB f % 2)
  --> i : fB f / 2 < nn;  o : op (fB f / 2) = 1
  --> e : nt (fB f / 2) = 1 ∧ tp (t0 (fB f / 2)) = 0 ∧ tm (t0 (fB f / 2)) = 2 ∧ oA c = turn (tA (t0 (fB f / 2))) (fB f % 2) ∧ oA d = turn (tB (t0 (fB f / 2))) (fB f % 2)
  · refine .of_eq fun x => ?_
    --> x : ℕ → ℝ
    --> ⊢ kterm K 2 (oA c) (oA d) t (x (oa c)) (x (oz d)) = kterm K (fm f) (fA f) (fB f) t (x (fa f)) (x (fz f))
    simp only [kterm, A, e, kref_turn]
    rw [kref.eq_1 K (4 * _)]
    simp [v, a, b, h.sum _ i o (mir (fB f % 2) t) (by unfold mir; split; exacts [ht, (h.mem t ht).2.2]), ksum, e, kterm, four]

theorem Sem.integrand (h : Sem F K T) {w g} (hw : w < nw) (c : c0 w ≠ 0) (m : BM g) (fr : Free (Live (top w)) g) (ht : top w < nf ∨ t = 1)
    (H : ∀ f < min nf (top w), Holds F K T (2 * f)) :
    ∑ j ∈ range (nt w), ∑ i ∈ Ico (seg w (j + 1)) (seg w (j + 2)), ∫ s, ind (s ≤ t) * ∫ x, dia F (item i) s x * g x ∂Ω ∂μ1 =
      ∫ s, ind (s ≤ t) * ∫ x, ksum K w s (x (fa (top w))) (x (fz (top w))) * g x ∂Ω ∂μ1 := by
  have L (j) (k : j ∈ range (nt w)) := ((Ok.leaves w hw).resolve_left c j (mem_range.1 k)).2
  have b (i) : BM fun s => ind (s ≤ t) * ∫ x, dia F (item i) (mir (flipped i) s) x * g x ∂Ω :=
    .mul (.ind (by fun_prop)) (.integral (f := fun s x => dia F (item i) (mir (flipped i) s) x * g x) (.mul h.bm_dia m.comp))
  trans ∫ s, ∑ j ∈ range (nt w), ∑ i ∈ Ico (seg w (j + 1)) (seg w (j + 2)), ind (s ≤ t) * ∫ x, dia F (item i) (mir (flipped i) s) x * g x ∂Ω ∂μ1
  --> ⊢ … = ∫ (s : ℝ), ∑ j ∈ range (nt w), ∑ i ∈ Ico (seg w (j + 1)) (seg w (j + 2)), ind (s ≤ t) * ∫ (x : ℕ → ℝ), dia F (item i) (mir (flipped i) s) x * g x ∂Ω ∂μ1
  · rw [integral_finsetSum _ fun _ _ => (BM.sum b).int]
    --> ⊢ … = ∑ i ∈ range (nt w), ∫ (a : ℝ), ∑ i ∈ Ico (seg w (i + 1)) (seg w (i + 2)), ind (a ≤ t) * ∫ (x : ℕ → ℝ), dia F (item i) (mir (flipped i) a) x * g x ∂Ω ∂μ1
    refine sum_congr rfl fun j k => ?_
    --> j : ℕ;  k : j ∈ range (nt w)  ⊢ … = ∫ (a : ℝ), ∑ i ∈ Ico (seg w (j + 1)) (seg w (j + 2)), … ∂μ1
    rw [integral_finsetSum _ fun _ _ => (b _).int, sum_Ico_eq_sum_range, sum_Ico_eq_sum_range]
    --> ⊢ ∑ k ∈ range (seg w (j + 2) - seg w (j + 1)), ∫ (s : ℝ), ind (s ≤ t) * ∫ (x : ℕ → ℝ), dia F (item (seg w (j + 1) + k)) s x * g x ∂Ω ∂μ1 = ∑ k ∈ range (seg w (j + 2) - seg w (j + 1)), ∫ (a : ℝ), ind (a ≤ t) * ∫ (x : ℕ → ℝ), dia F (item (seg w (j + 1) + k)) (mir (flipped (seg w (j + 1) + k)) a) x * g x ∂Ω ∂μ1
    refine sum_congr rfl fun i l => ?_
    --> i : ℕ;  l : i ∈ range (seg w (j + 2) - seg w (j + 1))
    --> ⊢ ∫ (s : ℝ), ind (s ≤ t) * ∫ (x : ℕ → ℝ), dia F (item (seg w (j + 1) + i)) s x * g x ∂Ω ∂μ1 = ∫ (a : ℝ), ind (a ≤ t) * ∫ (x : ℕ → ℝ), dia F (item (seg w (j + 1) + i)) (mir (flipped (seg w (j + 1) + i)) a) x * g x ∂Ω ∂μ1
    rcases ((L j k).2 i (mem_range.1 l)).2.2.1 with e | e
    --> e : flipped (seg w (j + 1) + i) = 0
    · simp [e]
    --> e : nf ≤ top w
    obtain rfl := ht.resolve_left e.not_gt
    --> ht : top w < nf ∨ 1 = 1
    --> b : ∀ (i : ℕ), BM fun s => ind (s ≤ 1) * ∫ (x : ℕ → ℝ), dia F (item i) (mir (flipped i) s) x * g x ∂Ω
    --> ⊢ ∫ (s : ℝ), ind (s ≤ 1) * … ∂μ1 = ∫ (a : ℝ), ind (a ≤ 1) * … ∂μ1
    have (f : ℝ → ℝ) : ∫ s, ind (s ≤ 1) * f s ∂μ1 = ∫ s, f s ∂μ1 := setIntegral_congr_fun measurableSet_Ico fun s k => by simp [k.2.le]
    rw [this, this, ← integral_mir]
  --> ⊢ ∫ (s : ℝ), ∑ j ∈ range (nt w), ∑ i ∈ Ico (seg w (j + 1)) (seg w (j + 2)), ind (s ≤ t) * ∫ (x : ℕ → ℝ), dia F (item i) (mir (flipped i) s) x * g x ∂Ω ∂μ1 = …
  refine integral_congr_ae (h.ae.mono fun s hs => ?_)
  --> s : ℝ;  hs : T s  ⊢ (fun s => …) s = (fun s => …) s
  simp only [← mul_sum, ksum, sum_mul]
  --> ⊢ ind (s ≤ t) * ∑ i ∈ range (nt w), ∑ i ∈ Ico (seg w (i + 1)) (seg w (i + 2)), … = ind (s ≤ t) * ∫ (x : ℕ → ℝ), ∑ i ∈ range (nt w), coef (tp (t0 w + i)) s * kterm K (tm (t0 w + i)) (tA (t0 w + i)) (tB (t0 w + i)) s (x (fa (top w))) (x (fz (top w))) * g x ∂Ω
  rw [integral_finsetSum _ fun _ _ => (BM.mul (.mul (.const _) (h.bm_kterm ..)) m).int]
  --> ⊢ … = ind (s ≤ t) * ∑ i ∈ range (nt w), ∫ (a : ℕ → ℝ), coef (tp (t0 w + i)) s * kterm K (tm (t0 w + i)) (tA (t0 w + i)) (tB (t0 w + i)) s (a (fa (top w))) (a (fz (top w))) * g a ∂Ω
  refine congrArg _ (sum_congr rfl fun j k => ?_)
  --> j : ℕ;  k : j ∈ range (nt w)
  --> ⊢ ∑ i ∈ Ico (seg w (j + 1)) (seg w (j + 2)), … = ∫ (a : ℕ → ℝ), coef (tp (t0 w + j)) s * kterm K (tm (t0 w + j)) (tA (t0 w + j)) (tB (t0 w + j)) s (a (fa (top w))) (a (fz (top w))) * g a ∂Ω
  have := (Deg.poly 26 _ 0).eq (.sum fun _ _ => .poly 26 _ _) (L j k).1 s
  --> this : poly (tp (t0 w + j)) (mir 0 s) = ∑ i ∈ range (seg w (j + 2) - seg w (j + 1)), poly (fp (item (seg w (j + 1) + i))) (mir (flipped (seg w (j + 1) + i)) s)
  rw [mir_zero] at this
  --> this : poly (tp (t0 w + j)) s = …
  simp only [mul_assoc, integral_const_mul]
  --> ⊢ … = coef (tp (t0 w + j)) s * ∫ (a : ℕ → ℝ), … * g a ∂Ω
  rw [coef, this, sum_div, sum_mul, sum_Ico_eq_sum_range]
  --> ⊢ ∑ k ∈ range (seg w (j + 2) - seg w (j + 1)), ∫ (x : ℕ → ℝ), dia F (item (seg w (j + 1) + k)) (mir (flipped (seg w (j + 1) + k)) s) x * g x ∂Ω = ∑ i ∈ range (seg w (j + 2) - seg w (j + 1)), poly (fp (item (seg w (j + 1) + i))) (mir (flipped (seg w (j + 1) + i)) s) / den * …
  refine sum_congr rfl fun i l => ?_
  --> i : ℕ;  l : i ∈ range (seg w (j + 2) - seg w (j + 1))
  --> ⊢ ∫ (x : ℕ → ℝ), dia F (item (seg w (j + 1) + i)) … x * g x ∂Ω = poly (fp (item (seg w (j + 1) + i))) (mir (flipped (seg w (j + 1) + i)) s) / den * …
  obtain ⟨-, a, -, -, e, -, l, v⟩ := (L j k).2 i (mem_range.1 l)
  --> a : item (seg w (j + 1) + i) < min nf (top w)
  --> e : lab (item (seg w (j + 1) + i)) (site (seg w (j + 1) + i)) = 4
  --> l : ∀ u < 68, u = site (seg w (j + 1) + i) ∨ lab (item (seg w (j + 1) + i)) u < 4 ∧ lab (top w) u < 4 ∧ min (lab (item (seg w (j + 1) + i)) u) 1 = min (lab (top w) u) 1 ∧ (40 ≤ u ∨ adj (fb (top w)) (site (seg w (j + 1) + i)) u = 0 ∨ lab (item (seg w (j + 1) + i)) u % 2 = 0)
  --> v : fa (item (seg w (j + 1) + i)) = fa (top w) ∧ fz (item (seg w (j + 1) + i)) = fz (top w) ∧ fm (item (seg w (j + 1) + i)) = tm (t0 w + j) ∧ tA (t0 w + j) = turn (fA (item (seg w (j + 1) + i))) (flipped (seg w (j + 1) + i)) ∧ tB (t0 w + j) = turn (fB (item (seg w (j + 1) + i))) (flipped (seg w (j + 1) + i))
  generalize seg w (j + 1) + i = i at *
  --> l✝ : i✝ ∈ range (seg w (j + 2) - seg w (j + 1));  a : item i < min nf (top w)
  --> e : lab (item i) (site i) = 4
  --> l : ∀ u < 68, u = site i ∨ lab (item i) u < 4 ∧ lab (top w) u < 4 ∧ min (lab (item i) u) 1 = min (lab (top w) u) 1 ∧ (40 ≤ u ∨ adj (fb (top w)) (site i) u = 0 ∨ lab (item i) u % 2 = 0)
  --> v : fa (item i) = fa (top w) ∧ fz (item i) = fz (top w) ∧ fm (item i) = tm (t0 w + j) ∧ tA (t0 w + j) = turn (fA (item i)) (flipped i) ∧ tB (t0 w + j) = turn (fB (item i)) (flipped i)
  --> ⊢ ∫ (x : ℕ → ℝ), dia F (item i) (mir (flipped i) s) x * g x ∂Ω = poly (fp (item i)) (mir (flipped i) s) / den * …
  have := H _ a (mir (flipped i) s) (by unfold mir; split; /-> h✝ : flipped i = 0  ⊢ T s -/ exacts [hs, (h.mem s hs).2.2])
  --> this : Mg (Live (2 * item i / 2)) (dia F (2 * item i / 2) (mir (flipped i) s)) (val K (2 * item i) (mir (flipped i) s))
  rw [Nat.mul_div_right _ two_pos] at this
  --> this : Mg (Live (item i)) (dia F (item i) (mir (flipped i) s)) (val K (2 * item i) (mir (flipped i) s))
  rw [this g m fun u ⟨a, b⟩ => fr u ⟨a, by have := l u a; clear * - this b e; /-> u : ℕ;  b : lab (item i) u % 4 ≠ 0;  this : u = site i ∨ lab (item i) u < 4 ∧ lab (top w) u < 4 ∧ min (lab (item i) u) 1 = min (lab (top w) u) 1 ∧ (40 ≤ u ∨ adj (fb (top w)) (site i) u = 0 ∨ lab (item i) u % 2 = 0)  ⊢ lab (top w) u % 4 ≠ 0 -/ grind⟩]
  --> ⊢ ∫ (x : ℕ → ℝ), val K (2 * item i) (mir (flipped i) s) x * g x ∂Ω = …
  simp only [val_even, mul_assoc, integral_const_mul, v, kterm, kref_turn, coef]

theorem integral_ind (a : 0 ≤ t) (b : t < 1) (f : ℝ → ℝ) : ∫ s, ind (s ≤ t) * f s ∂μ1 = ∫ s in 0..t, f s := by
  rw [integral_μ1, ← intervalIntegral.integral_indicator ⟨a, b.le⟩]; /-> ⊢ ∫ (s : ℝ) in 0..1, ind (s ≤ t) * f s = ∫ (x : ℝ) in 0..1, {x | x ≤ t}.indicator f x -/ simp [ind_eq, Set.indicator]

theorem Sem.word (h : Sem F K T) (hf : f < nf) (r : rule f = 3) (ht : T t) (H : ∀ g < f, Holds F K T (2 * g)) :
    Mg (Live f) (dia F f t) (val K (2 * f) t) := fun g m fr => by
  --> ⊢ ∫ (x : ℕ → ℝ), dia F f t x * g x ∂Ω = ∫ (x : ℕ → ℝ), val K (2 * f) t x * g x ∂Ω
  obtain ⟨w, c, e, s, i, z, v⟩ := (Ok.word f hf).resolve_left (by omega)
  --> w : f1 f < nw;  c : c0 (f1 f) ≠ 0;  e : top (f1 f) = f;  s : seg (f1 f) 1 = seg (f1 f) 0 + 1
  --> i : site (seg (f1 f) 0) = 40;  z : ∏ u ∈ range 40, ends f u 0 = 0
  --> v : fm f = 1 ∧ fp f = 0 ∧ fA f = 4 * (f1 f + 1) ∧ f1 f + 1 < nn ∧ op (f1 f) = 1 ∧ op (f1 f + 1) = 2 ∨ fm f = 0 ∧ nt (f1 f) = 1 ∧ tm (t0 (f1 f)) = 0 ∧ pc (fp f) 0 = 0 ∧ pc (tp (t0 (f1 f))) 13 = 0 ∧ ∀ k < 13, pc (tp (t0 (f1 f))) k = ↑(k + 1) * pc (fp f) (k + 1)
  rw [← e] at fr
  --> fr : Free (Live (top (f1 f))) g
  have := (h.integrate w c m fr t).trans (h.integrand w c m fr (.inl (by omega)) fun g k => H g (by omega))
  --> this : ∑ i ∈ Ico (seg (f1 f) 0) (seg (f1 f) 1), (-1) ^ site i * (∫ (x : ℕ → ℝ), dia F (item i) t x * g x ∂Ω - (∏ u ∈ range 40, ↑(ends (item i) u 0)) * ∫ (x : ℕ → ℝ), bare F (top (f1 f)) 0 x * g x ∂Ω) = ∫ (s : ℝ), ind (s ≤ t) * ∫ (x : ℕ → ℝ), ksum K (f1 f) s (x (fa (top (f1 f)))) (x (fz (top (f1 f)))) * g x ∂Ω ∂μ1
  rw [s, Nat.Ico_succ_singleton, sum_singleton, ← top, e, i, ← Nat.cast_prod, z] at this
  --> this : (-1) ^ 40 * (∫ (x : ℕ → ℝ), dia F f t x * g x ∂Ω - ↑0 * ∫ (x : ℕ → ℝ), bare F f 0 x * g x ∂Ω) = ∫ (s : ℝ), ind (s ≤ t) * ∫ (x : ℕ → ℝ), ksum K (f1 f) s (x (fa f)) (x (fz f)) * g x ∂Ω ∂μ1
  norm_num at this
  --> this : ∫ (x : ℕ → ℝ), dia F f t x * g x ∂Ω = …
  simp only [this, val_even]
  --> ⊢ ∫ (s : ℝ), ind (s ≤ t) * ∫ (x : ℕ → ℝ), ksum K (f1 f) s (x (fa f)) (x (fz f)) * g x ∂Ω ∂μ1 = ∫ (x : ℕ → ℝ), coef (fp f) t * kterm K (fm f) (fA f) (fB f) t (x (fa f)) (x (fz f)) * g x ∂Ω
  rcases v with ⟨a, b, A, n, o, o'⟩ | ⟨a, n, b, p, q, k⟩
  --> a : fm f = 1;  b : fp f = 0;  A : fA f = 4 * (f1 f + 1);  n : f1 f + 1 < nn;  o : op (f1 f) = 1
  --> o' : op (f1 f + 1) = 2
  · trans ∫ s, ∫ x, ind (s ≤ t) * K (f1 f) s (x (fa f)) (x (fz f)) * g x ∂Ω ∂μ1
    --> ⊢ … = ∫ (s : ℝ), ∫ (x : ℕ → ℝ), ind (s ≤ t) * K (f1 f) s (x (fa f)) (x (fz f)) * g x ∂Ω ∂μ1
    · exact integral_congr_ae (h.ae.mono fun s k => by simp only [h.sum _ (by omega) o s k, mul_assoc, integral_const_mul])
    --> ⊢ ∫ (s : ℝ), ∫ (x : ℕ → ℝ), ind (s ≤ t) * K (f1 f) s (x (fa f)) (x (fz f)) * g x ∂Ω ∂μ1 = …
    rw [integral_integral_swap (BM.mul (.mul (.ind (by fun_prop)) (h.bmK _).app) m.comp).int]
    --> ⊢ ∫ (y : ℕ → ℝ), ∫ (x : ℝ), ind (x ≤ t) * K (f1 f) x (y (fa f)) (y (fz f)) * g y ∂μ1 ∂Ω = …
    simp [a, b, A, kterm, kref, integral_mul_const, four, h.int _ n o' t ht]
  --> a : fm f = 0;  n : nt (f1 f) = 1;  b : tm (t0 (f1 f)) = 0;  p : pc (fp f) 0 = 0
  --> q : pc (tp (t0 (f1 f))) 13 = 0;  k : ∀ k < 13, pc (tp (t0 (f1 f))) k = ↑(k + 1) * pc (fp f) (k + 1)
  · simp only [ksum, n, sum_range_one, add_zero, kterm, a, b, if_true, mul_one, integral_const_mul]
    --> ⊢ ∫ (s : ℝ), ind (s ≤ t) * (coef (tp (t0 (f1 f))) s * ∫ (a : ℕ → ℝ), g a ∂Ω) ∂μ1 = coef (fp f) t * ∫ (a : ℕ → ℝ), g a ∂Ω
    rw [integral_ind (h.mem t ht).1 (h.mem t ht).2.1, intervalIntegral.integral_mul_const]
    --> ⊢ (∫ (x : ℝ) in 0..t, coef (tp (t0 (f1 f))) x) * ∫ (a : ℕ → ℝ), g a ∂Ω = coef (fp f) t * ∫ (a : ℕ → ℝ), g a ∂Ω
    simp only [coef, poly, intervalIntegral.integral_div]
    --> ⊢ (∫ (x : ℝ) in 0..t, ∑ k ∈ range 14, pc (tp (t0 (f1 f))) k * x ^ k) / den * ∫ (a : ℕ → ℝ), g a ∂Ω = (∑ k ∈ range 14, pc (fp f) k * t ^ k) / den * ∫ (a : ℕ → ℝ), g a ∂Ω
    rw [intervalIntegral.integral_finsetSum fun _ _ => Continuous.intervalIntegrable (by fun_prop) _ _, sum_range_succ, sum_range_succ' _ 13]
    --> ⊢ ((∑ x ∈ range 13, ∫ (x_1 : ℝ) in 0..t, pc (tp (t0 (f1 f))) x * x_1 ^ x) + ∫ (x : ℝ) in 0..t, pc (tp (t0 (f1 f))) 13 * x ^ 13) / den * ∫ (a : ℕ → ℝ), g a ∂Ω = (∑ k ∈ range 13, pc (fp f) (k + 1) * t ^ (k + 1) + pc (fp f) 0 * t ^ 0) / den * ∫ (a : ℕ → ℝ), g a ∂Ω
    refine congrArg (· / den * _) (congr_arg₂ _ ?_ ?_)
    --> ⊢ ∑ x ∈ range 13, … = …
    · exact sum_congr rfl fun i l => by simp [k i (mem_range.1 l)]; /-> i : ℕ;  l : i ∈ range 13  ⊢ (↑i + 1) * pc (fp f) (i + 1) * (t ^ (i + 1) / (↑i + 1)) = pc (fp f) (i + 1) * t ^ (i + 1) -/ field_simp
    --> ⊢ ∫ (x : ℝ) in 0..t, pc (tp (t0 (f1 f))) 13 * x ^ 13 = pc (fp f) 0 * t ^ 0
    · simp [p, q]

theorem Sem.holds (h : Sem F K T) (hf : f < nf) : Holds F K T (2 * f) := by
  induction f using Nat.strong_induction_on with | _ f ih
  --> ih : ∀ m < f, m < nf → Holds F K T (2 * m)
  have H (g) (k : g < f) := ih g k (k.trans hf)
  --> H : ∀ g < f, Holds F K T (2 * g)
  intro t ht
  --> t : ℝ;  ht : T t  ⊢ Mg (Live (2 * f / 2)) (dia F (2 * f / 2) t) (val K (2 * f) t)
  have := Ok.rules f hf
  --> this : rule f < 4 ∧ (rule f % 3 = 0 ∨ f1 f < 2 * f ∧ fm (f1 f / 2) < 2)
  rw [Nat.mul_div_right _ two_pos]
  --> ⊢ Mg (Live f) (dia F f t) (val K (2 * f) t)
  obtain r | r | r | r : rule f = 0 ∨ rule f = 1 ∨ rule f = 2 ∨ rule f = 3 := by omega
  · exact .of_eq (h.atom hf r)
  · exact h.iso hf r ht ((H _ (by omega)).of (by omega)) (by omega)
  · obtain ⟨a, b, -⟩ := (Ok.product f hf).resolve_left (by omega)
    --> a : f2 f < 2 * f;  b : f2 f % 2 = 0 ∨ fm (f2 f / 2) < 2
    exact h.product hf r ht ((H _ (by omega)).of (by omega)) ((H _ (by omega)).of b)
  · exact h.word hf r ht H

theorem Sem.root (h : Sem F K T) {b} (hb : b < NB) : Zc F (net b) = ∫ s, K (root b) s 0 0 ∂μ1 := by
  obtain ⟨w, c, e, n, o, s, s', l, z⟩ := Ok.root b hb
  --> w : Numerics.root b < nw;  c : c0 (Numerics.root b) ≠ 0;  e : fb (top (Numerics.root b)) = 2 * b
  --> n : Numerics.root b < nn;  o : op (Numerics.root b) = 1;  s : tl (Numerics.root b) = 4
  --> s' : tr (Numerics.root b) = 4
  --> l : ∀ u < 40, lab (top (Numerics.root b)) u ≠ 0 ∨ kind (2 * b) u = 0 ∧ ∀ v < 40, adj (2 * b) u v = 0
  --> z : ∑ i ∈ range (seg (Numerics.root b) 1 - seg (Numerics.root b) 0), (-1) ^ site (seg (Numerics.root b) 0 + i) * (↑(∏ u ∈ range 40, ends (item (seg (Numerics.root b) 0 + i)) u 1) - ↑(∏ u ∈ range 40, ends (item (seg (Numerics.root b) 0 + i)) u 0)) = 1
  generalize Numerics.root b = r at *
  --> r : ℕ;  w : r < nw;  c : c0 r ≠ 0;  e : fb (top r) = 2 * b;  n : r < nn;  o : op r = 1;  s : tl r = 4
  --> s' : tr r = 4;  l : ∀ u < 40, lab (top r) u ≠ 0 ∨ kind (2 * b) u = 0 ∧ ∀ v < 40, adj (2 * b) u v = 0
  --> z : ∑ i ∈ range (seg r 1 - seg r 0), (-1) ^ site (seg r 0 + i) * (↑(∏ u ∈ range 40, ends (item (seg r 0 + i)) u 1) - ↑(∏ u ∈ range 40, ends (item (seg r 0 + i)) u 0)) = 1
  --> ⊢ Zc F (net b) = ∫ (s : ℝ), K r s 0 0 ∂μ1
  have fr : Free (Live (top r)) fun _ => 1 := fun _ _ _ _ => rfl
  --> fr : Free (Live (top r)) fun x => 1
  refine .trans ?_ (((h.integrate w c (.const 1) fr 1).trans (h.integrand w c (.const 1) fr (.inr rfl) fun g k => h.holds (by omega))).trans ?_)
  swap
  --> ⊢ ∫ (s : ℝ), ind (s ≤ 1) * ∫ (x : ℕ → ℝ), ksum K r s (x (fa (top r))) (x (fz (top r))) * 1 ∂Ω ∂μ1 = ∫ (s : ℝ), K r s 0 0 ∂μ1
  · refine integral_congr_ae (h.ae.mono fun t k => ?_)
    --> t : ℝ;  k : T t  ⊢ (fun s => …) t = (fun s => K r s 0 0) t
    have (y z : ℝ) : ksum K r t y z = K r t 0 0 := by rw [← h.sum _ n o t k, h.scalar _ s s']
    simp [this, (h.mem t k).2.1.le]
  --> ⊢ Zc F (net b) = ∑ i ∈ Ico (seg r 0) (seg r 1), (-1) ^ site i * (∫ (x : ℕ → ℝ), dia F (item i) 1 x * 1 ∂Ω - (∏ u ∈ range 40, ↑(ends (item i) u 0)) * ∫ (x : ℕ → ℝ), bare F (top r) 0 x * 1 ∂Ω)
  trans ∫ x, bare F (top r) 0 x ∂Ω
  --> ⊢ Zc F (net b) = ∫ (x : ℕ → ℝ), bare F (top r) 0 x ∂Ω
  · obtain ⟨-, p, k⟩ := (Ok.cubes r w).resolve_left c
    --> p : seg r 0 < seg r 1
    --> k : ∀ i < seg r 1 - seg r 0, 40 ≤ site (seg r 0 + i) ∧ fb (item (seg r 0 + i)) = fb (top r) ∧ ∀ u < 40, lab (item (seg r 0 + i)) u < 4 ∧ min (lab (item (seg r 0 + i)) u) 1 = min (lab (top r) u) 1
    replace k (u h) : lab (top r) u < 4 := ((k 0 (by omega)).2.2 u h).1
    clear * - k l e h
    refine congrArg _ (funext fun x => ?_)
    --> x : ℕ → ℝ  ⊢ ev F (ren x (net b)) = bare F (top r) 0 x
    simp only [net, ev, ren, List.map_append, List.prod_append, List.map_map, comp_def, h.edge]
    --> ⊢ (List.map (fun x_1 => ind (x (edge b x_1 % 40) + x (edge b x_1 / 40 % 40) ≤ 1)) (List.range (edges b))).prod * (List.map (fun x_1 => F (kind (2 * b) x_1) (x x_1) (x (bl (2 * b) x_1)) (x (br (2 * b) x_1))) (List.filter (fun x => decide (kind (2 * b) x ≠ 0)) (List.range 40))).prod = bare F (top r) 0 x
    rw [← List.prod_toFinset _ List.nodup_range, ← List.prod_toFinset _ (List.nodup_range.filter _), List.toFinset_filter, prod_filter, prod_ind]
    --> ⊢ (ind (∀ i ∈ (List.range (edges b)).toFinset, x (edge b i % 40) + x (edge b i / 40 % 40) ≤ 1) * ∏ a ∈ (List.range 40).toFinset, if decide (kind (2 * b) a ≠ 0) = true then F (kind (2 * b) a) (x a) (x (bl (2 * b) a)) (x (br (2 * b) a)) else 1) = bare F (top r) 0 x
    refine congr_arg₂ _ (congrArg _ (propext ?_)) (prod_congr (List.toFinset_range _) fun u a => ?_)
    --> ⊢ (∀ i ∈ (List.range (edges b)).toFinset, x (edge b i % 40) + x (edge b i / 40 % 40) ≤ 1) ↔ Edges (top r) x
    · have A (u v : ℕ) : arc (2 * b) u v ≠ 0 ↔ ∃ e < edges b, edge b e % 40 = u ∧ edge b e / 40 % 40 = v := by simp [arc]
      have L (u) (a : u < 40) (v) (c : v < 40) (n : adj (2 * b) u v ≠ 0) : lab (top r) u % 4 ≠ 0 := by clear A; grind
      simp only [Edges, e, List.mem_toFinset, List.mem_range]
      --> ⊢ (∀ i < edges b, …) ↔ ∀ u < 40, ∀ v < 40, adj (2 * b) u v ≠ 0 → lab (top r) u % 4 ≠ 0 → lab (top r) v % 4 ≠ 0 → x u + x v ≤ 1
      unfold adj at L ⊢
      --> L : ∀ u < 40, ∀ v < 40, arc (2 * b) u v + arc (2 * b) v u ≠ 0 → lab (top r) u % 4 ≠ 0
      --> ⊢ … ↔ ∀ u < 40, ∀ v < 40, arc (2 * b) u v + arc (2 * b) v u ≠ 0 → …
      refine ⟨fun H u _ v _ a _ _ => ?_, fun H i a => ?_⟩
      --> H : ∀ i < edges b, x (edge b i % 40) + x (edge b i / 40 % 40) ≤ 1;  u : ℕ;  x✝³ : u < 40;  v : ℕ
      --> x✝² : v < 40;  a : arc (2 * b) u v + arc (2 * b) v u ≠ 0;  x✝¹ : lab (top r) u % 4 ≠ 0
      --> x✝ : lab (top r) v % 4 ≠ 0
      · obtain a | a : arc (2 * b) u v ≠ 0 ∨ arc (2 * b) v u ≠ 0 := by omega
        all_goals obtain ⟨i, c, rfl, rfl⟩ := (A _ _).1 a; linarith [H i c]
      --> H : ∀ u < 40, ∀ v < 40, arc (2 * b) u v + arc (2 * b) v u ≠ 0 → lab (top r) u % 4 ≠ 0 → lab (top r) v % 4 ≠ 0 → x u + x v ≤ 1
      --> i : ℕ;  a : i < edges b  ⊢ x (edge b i % 40) + x (edge b i / 40 % 40) ≤ 1
      · have := (A _ _).2 ⟨i, a, rfl, rfl⟩
        --> this : arc (2 * b) (edge b i % 40) (edge b i / 40 % 40) ≠ 0
        have m (n) : n % 40 < 40 := by omega
        exact H _ (m _) _ (m _) (by omega) (L _ (m _) _ (m (edge b i / 40)) (by omega)) (L _ (m _) _ (m (edge b i)) (by omega))
    --> u : ℕ;  a : u ∈ range 40
    --> ⊢ (if decide (kind (2 * b) u ≠ 0) = true then F (kind (2 * b) u) (x u) (x (bl (2 * b) u)) (x (br (2 * b) u)) else 1) = tenAt F (top r) u 0 x
    · rw [mem_range] at a
      --> a : u < 40
      have := k u a; have := (l u a).imp_right (·.1)
      --> this✝ : lab (top r) u < 4;  this : lab (top r) u ≠ 0 ∨ kind (2 * b) u = 0
      rw [tenAt, e]; clear k l; /-> ⊢ … = if lab (top r) u = 0 ∨ kind (2 * b) u = 0 then 1 else F (kind (2 * b) u) (if lab (top r) u = 4 then mir (col (2 * b) u) 0 else x u) (x (bl (2 * b) u)) (x (br (2 * b) u)) -/ grind
  --> ⊢ ∫ (x : ℕ → ℝ), bare F (top r) 0 x ∂Ω = …
  rw [← one_mul (∫ _, _ ∂Ω)]
  --> ⊢ 1 * ∫ (x : ℕ → ℝ), bare F (top r) 0 x ∂Ω = ∑ i ∈ Ico (seg r 0) (seg r 1), (-1) ^ site i * (∫ (x : ℕ → ℝ), dia F (item i) 1 x * 1 ∂Ω - (∏ u ∈ range 40, ↑(ends (item i) u 0)) * ∫ (x : ℕ → ℝ), bare F (top r) 0 x * 1 ∂Ω)
  nth_rw 1 [← z]
  --> ⊢ (∑ i ∈ range (seg r 1 - seg r 0), (-1) ^ site (seg r 0 + i) * (↑(∏ u ∈ range 40, ends (item (seg r 0 + i)) u 1) - ↑(∏ u ∈ range 40, ends (item (seg r 0 + i)) u 0))) * … = …
  rw [sum_mul, sum_Ico_eq_sum_range]
  --> ⊢ ∑ i ∈ range (seg r 1 - seg r 0), … * … = ∑ k ∈ range (seg r 1 - seg r 0), (-1) ^ site (seg r 0 + k) * (∫ (x : ℕ → ℝ), dia F (item (seg r 0 + k)) 1 x * 1 ∂Ω - (∏ u ∈ range 40, ↑(ends (item (seg r 0 + k)) u 0)) * …)
  refine sum_congr rfl fun i k => ?_
  --> i : ℕ;  k : i ∈ range (seg r 1 - seg r 0)
  --> ⊢ … = (-1) ^ site (seg r 0 + i) * (∫ (x : ℕ → ℝ), dia F (item (seg r 0 + i)) 1 x * 1 ∂Ω - (∏ u ∈ range 40, ↑(ends (item (seg r 0 + i)) u 0)) * …)
  obtain ⟨-, -, e, l⟩ := dia_cube (F := F) w c (i := seg r 0 + i) (by clear * - k; /-> ⊢ seg r 0 + i ∈ Ico (seg r 0) (seg r 1) -/ grind)
  --> e : ∀ (t : ℝ), bare F (item (seg r 0 + i)) t = bare F (top r) 0
  --> l : ∀ u < 40, col (fb (item (seg r 0 + i))) u < 2 ∧ (lab (item (seg r 0 + i)) u = 0 ∨ Live (top r) u)
  simp only [mul_one, mul_assoc, sub_mul, Nat.cast_prod]
  --> ⊢ (-1) ^ site (seg r 0 + i) * ((∏ i_1 ∈ range 40, ↑(ends (item (seg r 0 + i)) i_1 1)) * … - (∏ i_1 ∈ range 40, ↑(ends (item (seg r 0 + i)) i_1 0)) * ∫ (x : ℕ → ℝ), bare F (top r) 0 x ∂Ω) = (-1) ^ site (seg r 0 + i) * (∫ (x : ℕ → ℝ), dia F (item (seg r 0 + i)) 1 x ∂Ω - … * ∫ (x : ℕ → ℝ), bare F (top r) 0 x ∂Ω)
  rw [← integral_const_mul]
  --> ⊢ (-1) ^ site (seg r 0 + i) * (∫ (a : ℕ → ℝ), … * bare F (top r) 0 a ∂Ω - …) = …
  congr 2
  --> ⊢ ∫ (a : ℕ → ℝ), (∏ i_1 ∈ range 40, ↑(ends (item (seg r 0 + i)) i_1 1)) * bare F (top r) 0 a ∂Ω = ∫ (x : ℕ → ℝ), dia F (item (seg r 0 + i)) 1 x ∂Ω
  refine integral_congr_ae ((ae_coord (h.ae.mono fun t k => And.intro (h.mem t k) (h.mem _ (h.mem t k).2.2))).mono fun x k => ?_)
  --> x : ℕ → ℝ
  --> k : ∀ (u : ℕ), (0 ≤ x u ∧ x u < 1 ∧ T (1 - x u)) ∧ 0 ≤ 1 - x u ∧ 1 - x u < 1 ∧ T (1 - (1 - x u))
  --> ⊢ (fun a => …) x = dia F (item (seg r 0 + i)) 1 x
  have (c u : ℕ) : mir c (x u) < 1 := by unfold mir; split; /-> h✝ : c = 0  ⊢ x u < 1 -/ exacts [(k u).1.2.1, (k u).2.2.1]
  simp only [dia, e, mul_comm (bare ..)]
  --> ⊢ … * bare F (top r) 0 x = (∏ u ∈ range 40, lit (item (seg r 0 + i)) u 1 (x u)) * bare F (top r) 0 x
  exact congrArg (· * _) (prod_congr rfl fun u a => by simp [lit_eq _ _ (l u (mem_range.1 a)).1 (this _ _).ne, (this _ _).le])

end
end AP

end

section -- AP.Kernel



/-! With trivial transitions, the matrices of the cells glue to kernels that solve the circuit. -/
namespace AP
open Numerics Finset Matrix Matrix.Norms.L2Operator MeasureTheory Topology
set_option maxHeartbeats 200000
noncomputable section

def InCell (c : ℕ) (t : ℝ) : Prop := c < nc ∧ tb c < t ∧ t < tb (c + 1)
def loc (c : ℕ) (t : ℝ) : ℝ := (t - mid c) / hw c
def glue (X : ℕ → ℝ → Mat) (t : ℝ) : Mat := ∑ c ∈ range nc, ind (InCell c t) • X c (loc c t)
def kern (τ : ℕ) (y z : ℝ) : Mat →ₗ[ℝ] ℝ :=
  if τ = 4 then entryLinearMap ℝ ℝ 0 0 else (128 : ℝ) • entryLinearMap ℝ ℝ (digit 127 y) (digit 127 z)
def factors (A : Tens) (k : ℕ) (t y z : ℝ) : ℝ := if k = 0 then ind (t + y ≤ 1) else kern 0 y z (glue (smooth.ten A (k - 1)) t)
def kernels (A : Tens) (i : ℕ) (t y z : ℝ) : ℝ := kern (tl i) y z (glue (smooth.X A i) t)

variable {A : Tens} {X : ℕ → ℝ → Mat} {i c : ℕ} {t : ℝ}

@[fun_prop] theorem continuous_loc (c) : Continuous (loc c) := by unfold loc; /-> ⊢ Continuous fun t => (t - mid c) / hw c -/ fun_prop
@[fun_prop] theorem continuous_ten (k c) : Continuous (smooth.ten A k c) := by unfold Scheme.ten smooth; /-> ⊢ Continuous fun s => ∑ d ∈ range (dg k c), { neg := fun m x s => if m = 0 then s else -s, last := fun x => 1, ch := fun x s d => ch d s, coef := fun p c s => poly p (hw c * s + mid c) / den, int := fun x s F => ∫ (x : ℝ) in -1..s, F x, map := smooth._proof_1 }.ch c s d • A k c d -/ fun_prop

theorem bm_glue (h : ∀ c, Continuous (X c)) (τ) : BM3 fun t y z => kern τ y z (glue X t) := by
  have (a b : Fin 128) : BM (glue X · a b) := by
    simp only [glue, Matrix.sum_apply, Matrix.smul_apply, smul_eq_mul]
    --> ⊢ BM fun x => ∑ x_1 ∈ range nc, ind (InCell x_1 x) * X x_1 (loc x_1 x) a b
    refine .sum fun c => ?_
    --> c : ℕ  ⊢ BM fun x => ind (InCell c x) * X c (loc c x) a b
    have k := ((h c).comp (continuous_loc c)).matrix_elem a b
    --> k : Continuous fun x => (X c ∘ loc c) x a b
    obtain ⟨C, l⟩ := (isCompact_Icc (a := tb c) (b := tb (c + 1))).exists_bound_of_continuousOn k.continuousOn
    --> C : ℝ;  l : ∀ x ∈ Set.Icc (tb c) (tb (c + 1)), ‖(X c ∘ loc c) x a b‖ ≤ C
    refine ⟨(BM.ind (by unfold InCell; fun_prop)).1.mul k.measurable, max C 0, fun t => ?_⟩
    --> t : ℝ  ⊢ |(fun x => ind (InCell c x) * X c (loc c x) a b) t| ≤ max C 0
    by_cases p : InCell c t <;> simp [p]
    --> p : InCell c t  ⊢ |X c (loc c t) a b| ≤ C ∨ X c (loc c t) a b = 0
    exact .inl (l t ⟨p.2.1.le, p.2.2.le⟩)
  unfold kern; split
  --> h✝ : τ = 4  ⊢ BM3 fun t y z => (entryLinearMap ℝ ℝ 0 0) (glue X t)
  · exact (this 0 0).comp (φ := Prod.fst)
  --> h✝ : ¬τ = 4  ⊢ BM3 fun t y z => (128 • entryLinearMap ℝ ℝ (digit 127 y) (digit 127 z)) (glue X t)
  simpa [ind_eq, BM3, ite_and] using (BM.const 128).mul (.sum (s := univ) fun a => .sum (s := univ) fun b =>
    .mul (.ind (p := fun p : ℝ × ℝ × ℝ => digit 127 p.2.1 = a ∧ digit 127 p.2.2 = b) (by fun_prop)) ((this a b).comp (φ := Prod.fst)))

theorem integral_digit (f : Fin 128 → ℝ) : ∫ y, 128 * f (digit 127 y) ∂μ1 = ∑ a, f a := by
  simp [integral_const_mul, integral_uniform (μ := μ1) (measurable_digit 127) (by norm_num [μ1_digit]), Fintype.expect_eq_sum_div_card]; /-> ⊢ 128 * ((∑ a, f a) / 128) = ∑ a, f a -/ ring

theorem kern_mul {a b c} (h : a ≠ 4 ∧ b ≠ 4 ∧ c ≠ 4) (M N y z) : ∫ w, kern a y w M * kern b w z N ∂μ1 = kern c y z (M * N) := by
  simp [kern, h, mul_apply, ← integral_digit, ← integral_const_mul, mul_assoc, mul_left_comm _ (128 : ℝ)]

theorem map_integral (L : Mat →ₗ[ℝ] ℝ) {f : ℝ → Mat} (h : Continuous f) (a b) : L (∫ x in a..b, f x) = ∫ x in a..b, L (f x) :=
  (L.toContinuousLinearMap.intervalIntegral_comp_comm (h.intervalIntegrable a b)).symm

variable [Ok]

theorem tb_mono {a b} (h : a ≤ b) (k : b ≤ nc) : tb a ≤ tb b := by
  induction h with
  --> k : a ≤ nc  ⊢ tb a ≤ tb a
  | refl => rfl
  --> a✝ : a.le m✝;  ih : m✝ ≤ nc → tb a ≤ tb m✝;  k : m✝.succ ≤ nc  ⊢ tb a ≤ tb m✝.succ
  | step _ ih => exact (ih (by omega)).trans (Ok.cells _ k).1.le

theorem InCell.glue (h : InCell c t) : glue X t = X c (loc c t) := by
  rw [AP.glue, sum_eq_single_of_mem c (mem_range.2 h.1) fun d _ n => ?_]
  --> ⊢ ind (InCell c t) • X c (loc c t) = X c (loc c t)
  · simp [h]
  --> d : ℕ;  x✝ : d ∈ range nc;  n : d ≠ c  ⊢ ind (InCell d t) • X d (loc d t) = 0
  have := @tb_mono _ (c + 1) d; have := @tb_mono _ (d + 1) c
  --> this✝ : c + 1 ≤ d → d ≤ nc → tb (c + 1) ≤ tb d;  this : d + 1 ≤ c → c ≤ nc → tb (d + 1) ≤ tb c
  simp [show ¬InCell d t by grind [InCell]]

theorem InCell.mir (h : InCell c t) (m) : InCell (opp m nc c) (mir m t) ∧ loc (opp m nc c) (mir m t) = smooth.neg m c (loc c t) := by
  obtain ⟨-, a, b, -⟩ := Ok.cells c h.1
  --> a : tb c + tb (nc - c) = 1;  b : tb (c + 1) + tb (nc - 1 - c) = 1
  simp only [opp, Numerics.mir, smooth]; split; /-> h✝ : m = 0  ⊢ InCell c t ∧ loc c t = loc c t -/ simpa
  --> h✝ : ¬m = 0  ⊢ InCell (nc - 1 - c) (1 - t) ∧ loc (nc - 1 - c) (1 - t) = -loc c t
  simp only [InCell, loc, mid, hw, show nc - 1 - c + 1 = nc - c by have := h.1; omega, eq_sub_of_add_eq' a, eq_sub_of_add_eq' b] at h ⊢
  --> h : c < nc ∧ tb c < t ∧ t < tb (c + 1)
  --> ⊢ (nc - 1 - c < nc ∧ 1 - tb (c + 1) < 1 - t ∧ 1 - t < 1 - tb c) ∧ (1 - t - (1 - tb c + (1 - tb (c + 1))) / 2) / ((1 - tb c - (1 - tb (c + 1))) / 2) = -((t - (tb (c + 1) + tb c) / 2) / ((tb (c + 1) - tb c) / 2))
  exact ⟨by grind, by ring⟩

theorem loc_ends (h : c < nc) : loc c (tb c) = -1 ∧ loc c (tb (c + 1)) = 1 ∧ Monotone (loc c) ∧ ∀ t, hw c * loc c t + mid c = t := by
  have := hw_pos h
  --> this : 0 < hw c
  simp only [loc, div_eq_iff this.ne', Monotone]
  --> ⊢ tb c - mid c = -1 * hw c ∧ tb (c + 1) - mid c = 1 * hw c ∧ (∀ ⦃a b : ℝ⦄, a ≤ b → (a - mid c) / hw c ≤ (b - mid c) / hw c) ∧ ∀ (t : ℝ), hw c * ((t - mid c) / hw c) + mid c = t
  exact ⟨by rw [mid, hw]; ring, by rw [mid, hw]; ring, fun _ _ _ => by gcongr, fun _ => by field_simp; /-> x✝ : ℝ  ⊢ x✝ - mid c + mid c = x✝ -/ ring⟩

theorem ae_inCell : ∀ᵐ t ∂μ1, ∃ c, InCell c t := by
  filter_upwards [ae_restrict_mem measurableSet_Ico, ae_all_iff.2 fun c => μ1.ae_ne (tb c)] with t ⟨a, b⟩ n
  --> t : ℝ;  a : 0 ≤ t;  b : t < 1;  n : ∀ (i : ℕ), t ≠ tb i
  by_contra! H
  --> H : ∀ (c : ℕ), ¬InCell c t  ⊢ False
  have (c) (k : c ≤ nc) : tb c < t := by
    refine (n c).lt_of_le' ?_
    --> ⊢ tb c ≤ t
    induction c with
    --> k : 0 ≤ nc  ⊢ tb 0 ≤ t
    | zero => rwa [Ok.tb0.1]
    --> ih : c ≤ nc → tb c ≤ t;  k : c + 1 ≤ nc  ⊢ tb (c + 1) ≤ t
    | succ c ih => exact not_lt.1 fun l => H c ⟨k, (n c).lt_of_le' (ih (by omega)), l⟩
  linarith [this nc le_rfl, Ok.tb0.2]

omit [Ok] in
theorem continuous_X (i c) : Continuous (smooth.X A i c) := by
  induction i using Nat.strong_induction_on generalizing c with | _ i ih
  --> ih : ∀ m < i, ∀ (c : ℕ), Continuous (smooth.X A m c)
  rw [Scheme.X]
  --> ⊢ Continuous (smooth.step A (fun j => if j < i then smooth.X A j else 0) i c)
  generalize e : (fun j => if j < i then smooth.X A j else 0) = X
  --> X : ℕ → ℕ → ℝ → Mat;  e : (fun j => if j < i then smooth.X A j else 0) = X
  --> ⊢ Continuous (smooth.step A X i c)
  replace ih (j c : ℕ) : Continuous (X j c) := by subst e; dsimp only; split; /-> h✝ : j < i  ⊢ Continuous (smooth.X A j c) -/ exacts [ih j ‹_› c, continuous_const]
  have R (r : ℕ) : Continuous (smooth.ref X r c) := by
    have := (ih (r / 4) (opp (r / 2 % 2) nc c)).comp (continuous_id.if_const (r / 2 % 2 = 0) continuous_neg)
    --> this : Continuous (X (r / 4) (opp (r / 2 % 2) nc c) ∘ fun a => if r / 2 % 2 = 0 then id a else -a)
    exact this.if_const _ this.matrix_transpose
  have C (p : ℕ) : Continuous (smooth.coef p c) := by unfold smooth poly; /-> ⊢ Continuous ({ neg := fun m x s => if m = 0 then s else -s, last := fun x => 1, ch := fun x s d => ch d s, coef := fun p c s => (∑ k ∈ range 14, pc p k * (hw c * s + mid c) ^ k) / den, int := fun x s F => ∫ (x : ℝ) in -1..s, F x, map := smooth._proof_1 }.coef p c) -/ fun_prop
  refine (continuous_ten ..).if_const _ (.if_const _ (continuous_finsetSum _ fun j _ => .smul (C _) ?_)
    (continuous_const.add ((intervalIntegral.continuous_primitive (ih _ c).intervalIntegrable _).const_smul (hw c))))
  --> j : ℕ;  x✝ : j ∈ range (nt i)  ⊢ Continuous (smooth.term X (t0 i + j) c)
  have := (R (tA (t0 i + j))).mul (R (tB (t0 i + j)))
  --> this : Continuous (smooth.ref X (tA (t0 i + j)) c * smooth.ref X (tB (t0 i + j)) c)
  exact (R _).if_const _ (this.if_const _ (this.matrix_trace.smul continuous_const))

theorem ty_four {r} (h : r / 4 < nn) : ty r 0 = 4 ↔ tl (r / 4) = 4 := by have := (Ok.node _ h).2.2.1; /-> this : tl (r / 4) < 4 ∧ tr (r / 4) < 4 ∨ tl (r / 4) = 4 ∧ tr (r / 4) = 4 -/ grind [ty, mirror]

theorem X_scalar (h : i < nn) (t : tl i = 4) {a b} (n : a ≠ 0 ∨ b ≠ 0) (c s) : smooth.X A i c s a b = 0 := by
  induction i using Nat.strong_induction_on generalizing a b c s with | _ i ih
  --> ih : ∀ m < i, m < nn → tl m = 4 → ∀ {a b : Fin 128}, a ≠ 0 ∨ b ≠ 0 → ∀ (c : ℕ) (s : ℝ), smooth.X A m c s a b = 0
  obtain ⟨o, -, r, p, q⟩ := Ok.node i h
  --> o : op i < 3;  r : tl i < 4 ∧ tr i < 4 ∨ tl i = 4 ∧ tr i = 4
  --> p : op i ≠ 0 ∨ leaf i < 4 ∧ tl i = sl (leaf i) ∧ tr i = sr (leaf i)
  --> q : op i ≠ 2 ∨ 0 < i ∧ job (i - 1) = job i ∧ tl (i - 1) = tl i ∧ tr (i - 1) = tr i ∧ tl i % 4 < 2 ∧ tr i % 4 < 2
  obtain o | o : op i = 1 ∨ op i = 2 := by unfold sl at p; /-> p : op i ≠ 0 ∨ leaf i < 4 ∧ (tl i = if leaf i = 1 then 1 else 0) ∧ tr i = sr (leaf i) -/ split at p <;> omega
  · simp only [Scheme.X_sum _ _ h o, Matrix.sum_apply]
    --> ⊢ ∑ c_1 ∈ range (nt i), (smooth.coef (tp (t0 i + c_1)) c s • smooth.term (smooth.X A) (t0 i + c_1) c s) a b = 0
    refine sum_eq_zero fun j k => mul_eq_zero_of_right _ ?_
    --> j : ℕ;  k : j ∈ range (nt i)  ⊢ smooth.term (smooth.X A) (t0 i + j) c s a b = 0
    obtain ⟨l, -, -, -, -, ⟨m, k⟩ | k | ⟨m, -⟩⟩ := (Ok.term i h).resolve_left (by omega) j (mem_range.1 k)
    --> l : tA (t0 i + j) / 4 < i;  m : tm (t0 i + j) = 1
    --> k : ty (tA (t0 i + j)) 0 = tl i ∧ ty (tA (t0 i + j)) 1 = tr i
    · have := @ih _ l (l.trans h) ((ty_four (l.trans h)).1 (k.1.trans t))
      --> this : ∀ {a b : Fin 128}, a ≠ 0 ∨ b ≠ 0 → ∀ (c : ℕ) (s : ℝ), smooth.X A (tA (t0 i + j) / 4) c s a b = 0
      simp only [Scheme.term, bil, m, if_true, Scheme.ref, flipM]
      --> ⊢ (if tA (t0 i + j) % 2 = 0 then smooth.X A (tA (t0 i + j) / 4) (opp (tA (t0 i + j) / 2 % 2) nc c) (smooth.neg (tA (t0 i + j) / 2 % 2) c s) else (smooth.X A (tA (t0 i + j) / 4) (opp (tA (t0 i + j) / 2 % 2) nc c) (smooth.neg (tA (t0 i + j) / 2 % 2) c s))ᵀ) a b = 0
      split; /-> h✝ : tA (t0 i + j) % 2 = 0  ⊢ smooth.X A (tA (t0 i + j) / 4) (opp (tA (t0 i + j) / 2 % 2) nc c) … a b = 0 -/ exacts [this n .., this n.symm ..]
    --> l : tA (t0 i + j) / 4 < i
    --> k : tm (t0 i + j) = 2 ∧ tl i < 4 ∧ ty (tA (t0 i + j)) 0 = tl i ∧ ty (tB (t0 i + j)) 1 = tr i ∧ ty (tA (t0 i + j)) 1 + ty (tB (t0 i + j)) 0 = 3
    · omega
    --> l : tA (t0 i + j) / 4 < i;  m : tm (t0 i + j) = 3
    · clear * - m n; simp [Scheme.term, bil, m, Eye_eq, diagonal_apply]; /-> ⊢ a = b → a = 0 → (smooth.ref (smooth.X A) (tA (t0 i + j)) c s * smooth.ref (smooth.X A) (tB (t0 i + j)) c s).trace = 0 -/ omega
  · rw [Scheme.X_int _ _ h o]
    --> ⊢ (fun s => smooth.start A i (smooth.X A (i - 1)) c + hw c • smooth.int c s (smooth.X A (i - 1) c)) s a b = 0
    have := map_integral (entryLinearMap ℝ ℝ a b) (continuous_X (A := A) (i - 1) c) (-1) s
    --> this : (entryLinearMap ℝ ℝ a b) (∫ (x : ℝ) in -1..s, smooth.X A (i - 1) c x) = ∫ (x : ℝ) in -1..s, (entryLinearMap ℝ ℝ a b) (smooth.X A (i - 1) c x)
    simp [ih (i - 1) (by omega) (by omega) (by omega) n] at this
    --> this : (∫ (x : ℝ) in -1..s, smooth.X A (i - 1) c x) a b = 0
    refine (congr_arg₂ (· + ·) ?_ (mul_eq_zero_of_right _ this)).trans (add_zero 0)
    --> ⊢ smooth.start A i (smooth.X A (i - 1)) c a b = 0
    replace r : tr i = 4 := by omega
    clear * - t r n
    cases c <;> simp +contextual [Scheme.start, move, t, r, Eye_eq]; /-> ⊢ b = 0 → a = 0 → smooth.start A i (smooth.X A (i - 1)) n✝ 0 0 + hw n✝ * smooth.int n✝ (smooth.last n✝) (smooth.X A (i - 1) n✝) 0 0 = 0 -/ omega

theorem glue_int (H : ∀ c, 0 < c → A 4 c 0 = 1) (h : i + 1 < nn) (o : op (i + 1) = 2) (hc : c < nc) (a : tb c ≤ t) (b : t ≤ tb (c + 1)) (y z) :
    ∫ s in 0..t, kernels A i s y z = kern (tl (i + 1)) y z (smooth.X A (i + 1) c (loc c t)) := by
  obtain ⟨-, -, e : tl i = _, -, l, r⟩ := (Ok.node _ h).2.2.2.2.resolve_left (by omega)
  --> e : tl i = tl (i + 1);  l : tl (i + 1) % 4 < 2;  r : tr (i + 1) % 4 < 2
  have C := continuous_X (A := A) i
  --> C : ∀ (c : ℕ), Continuous (smooth.X A i c)
  have B : BM (kernels A i · y z) := (bm_glue C _).app
  induction c using Nat.strong_induction_on generalizing t with | _ c ih
  --> ih : ∀ m < c, ∀ {t : ℝ}, m < nc → tb m ≤ t → t ≤ tb (m + 1) → ∫ (s : ℝ) in 0..t, kernels A i s y z = (kern (tl (i + 1)) y z) (smooth.X A (i + 1) m (loc m t))
  rw [← intervalIntegral.integral_add_adjacent_intervals (b := tb c) ⟨B.int, B.int⟩ ⟨B.int, B.int⟩, Scheme.X_int _ _ h o, map_add, map_smul]
  --> ⊢ (∫ (x : ℝ) in 0..tb c, kernels A i x y z) + ∫ (x : ℝ) in tb c..t, kernels A i x y z = (kern (tl (i + 1)) y z) (smooth.start A (i + 1) (smooth.X A (i + 1 - 1)) c) + hw c • (kern (tl (i + 1)) y z) (smooth.int c (loc c t) (smooth.X A (i + 1 - 1) c))
  refine congr_arg₂ _ ?_ ?_
  --> ⊢ ∫ (x : ℝ) in 0..tb c, kernels A i x y z = …
  · rcases c with _ | c
    --> ih : ∀ m < 0, ∀ {t : ℝ}, m < nc → tb m ≤ t → t ≤ tb (m + 1) → ∫ (s : ℝ) in 0..t, kernels A i s y z = (kern (tl (i + 1)) y z) (smooth.X A (i + 1) m (loc m t))
    --> hc : 0 < nc;  a : tb 0 ≤ t;  b : t ≤ tb (0 + 1)
    --> ⊢ ∫ (x : ℝ) in 0..tb 0, kernels A i x y z = (kern (tl (i + 1)) y z) (smooth.start A (i + 1) (smooth.X A (i + 1 - 1)) 0)
    · simp [Scheme.start, Ok.tb0]
    --> ih : ∀ m < c + 1, …;  hc : c + 1 < nc;  a : tb (c + 1) ≤ t;  b : t ≤ tb (c + 1 + 1)
    --> ⊢ ∫ (x : ℝ) in 0..tb (c + 1), kernels A i x y z = (kern (tl (i + 1)) y z) (smooth.start A (i + 1) (smooth.X A (i + 1 - 1)) (c + 1))
    have k : c < nc := by omega
    rw [ih c (by omega) k (Ok.cells c k).1.le le_rfl, (loc_ends k).2.1, Scheme.start_succ _ _ h o]
    --> ⊢ (kern (tl (i + 1)) y z) (smooth.X A (i + 1) c 1) = (kern (tl (i + 1)) y z) (move A (tl (i + 1)) (c + 1) * smooth.X A (i + 1) c (smooth.last c) * (move A (tr (i + 1)) (c + 1))ᵀ)
    have (t) (k : t % 4 < 2) (l : t < 4) : move A t (c + 1) = 1 := by clear * - k l H hc; interval_cases t <;> simp_all [move]
    rcases (Ok.node _ h).2.2.1 with p | p
    --> p : tl (i + 1) < 4 ∧ tr (i + 1) < 4
    · simp [this _ l p.1, this _ r p.2]; /-> ⊢ … = (kern (tl (i + 1)) y z) (smooth.X A (i + 1) c (smooth.last c)) -/ rfl
    --> p : tl (i + 1) = 4 ∧ tr (i + 1) = 4
    · simp [p, move, kern, Eye_eq]; /-> ⊢ smooth.X A (i + 1) c 1 0 0 = smooth.X A (i + 1) c (smooth.last c) 0 0 -/ rfl
  --> ⊢ ∫ (x : ℝ) in tb c..t, kernels A i x y z = hw c • (kern (tl (i + 1)) y z) (smooth.int c (loc c t) (smooth.X A (i + 1 - 1) c))
  · trans hw c • ∫ x in loc c (tb c)..loc c t, kern (tl i) y z (smooth.X A i c x)
    --> ⊢ … = hw c • ∫ (x : ℝ) in loc c (tb c)..loc c t, (kern (tl i) y z) (smooth.X A i c x)
    · rw [loc, loc, ← intervalIntegral.integral_comp_div _ (hw_pos hc).ne', ← intervalIntegral.integral_comp_sub_right]
      --> ⊢ … = ∫ (x : ℝ) in tb c..t, (kern (tl i) y z) (smooth.X A i c ((x - mid c) / hw c))
      simp only [intervalIntegral.integral_of_le a, integral_Ioc_eq_integral_Ioo]
      --> ⊢ ∫ (x : ℝ) in Set.Ioo (tb c) t, kernels A i x y z ∂volume = ∫ (x : ℝ) in Set.Ioo (tb c) t, … ∂volume
      exact setIntegral_congr_fun measurableSet_Ioo fun s k => congrArg _ (InCell.glue ⟨hc, k.1, k.2.trans_le b⟩)
    --> ⊢ hw c • ∫ (x : ℝ) in loc c (tb c)..loc c t, (kern (tl i) y z) (smooth.X A i c x) = …
    · rw [← map_integral _ (C c), (loc_ends hc).1, e]; /-> ⊢ hw c • (kern (tl (i + 1)) y z) (∫ (x : ℝ) in -1..loc c t, smooth.X A i c x) = … -/ rfl

theorem kernels_sum (h : i < nn) (o : op i = 1) (k : InCell c t) (y z) : kernels A i t y z = ksum (kernels A) i t y z := by
  simp only [kernels, k.glue, Scheme.X_sum _ _ h o, map_sum, map_smul]
  --> ⊢ ∑ x ∈ range (nt i), smooth.coef (tp (t0 i + x)) c (loc c t) • (kern (tl i) y z) (smooth.term (smooth.X A) (t0 i + x) c (loc c t)) = ksum (kernels A) i t y z
  refine sum_congr rfl fun j l => congr_arg₂ (· * ·) (congrArg (coef _) ((loc_ends k.1).2.2.2 t)) ?_
  --> j : ℕ;  l : j ∈ range (nt i)
  --> ⊢ (kern (tl i) y z) (smooth.term (smooth.X A) (t0 i + j) c (loc c t)) = kterm (kernels A) (tm (t0 i + j)) (tA (t0 i + j)) (tB (t0 i + j)) t y z
  have R (r) (l : r / 4 < i) (y z) : kref (kernels A) r t y z = kern (ty r 0) y z (smooth.ref (smooth.X A) r c (loc c t)) := by
    simp only [kref, kernels, (k.mir _).1.glue, k.mir, Scheme.ref, flipM, kern, ty_four (l.trans h)]
    split_ifs <;> rfl
  obtain ⟨a, b, -, -, -, m⟩ := (Ok.term i h).resolve_left (by omega) j (mem_range.1 l)
  --> a : tA (t0 i + j) / 4 < i;  b : tB (t0 i + j) / 4 < i
  simp only [kterm, R _ a, R _ b, Scheme.term, bil]
  rcases m with m | m | ⟨m, e, p | p⟩ <;> simp only [m, if_true, if_false, Nat.reduceEqDiff]
  --> m : tm (t0 i + j) = 2 ∧ tl i < 4 ∧ ty (tA (t0 i + j)) 0 = tl i ∧ ty (tB (t0 i + j)) 1 = tr i ∧ ty (tA (t0 i + j)) 1 + ty (tB (t0 i + j)) 0 = 3
  --> ⊢ (kern (tl i) y z) (smooth.ref (smooth.X A) (tA (t0 i + j)) c (loc c t) * smooth.ref (smooth.X A) (tB (t0 i + j)) c (loc c t)) = ∫ (w : ℝ), (kern (tl i) y w) (smooth.ref (smooth.X A) (tA (t0 i + j)) c (loc c t)) * (kern (ty (tB (t0 i + j)) 0) w z) (smooth.ref (smooth.X A) (tB (t0 i + j)) c (loc c t)) ∂μ1
  · rw [kern_mul]; /-> ⊢ tl i ≠ 4 ∧ ty (tB (t0 i + j)) 0 ≠ 4 ∧ tl i ≠ 4 -/ omega
  --> m : tm (t0 i + j) = 3;  e : tl i = 4
  --> p : ty (tA (t0 i + j)) 1 + ty (tB (t0 i + j)) 0 = 3 ∧ ty (tB (t0 i + j)) 1 + ty (tA (t0 i + j)) 0 = 3
  --> ⊢ (kern (tl i) y z) ((smooth.ref (smooth.X A) (tA (t0 i + j)) c (loc c t) * smooth.ref (smooth.X A) (tB (t0 i + j)) c (loc c t)).trace • Eye 1) = ∫ (y : ℝ), ∫ (w : ℝ), (kern (ty (tA (t0 i + j)) 0) y w) (smooth.ref (smooth.X A) (tA (t0 i + j)) c (loc c t)) * (kern (ty (tB (t0 i + j)) 0) w y) (smooth.ref (smooth.X A) (tB (t0 i + j)) c (loc c t)) ∂μ1 ∂μ1
  · simp (disch := omega) only [kern_mul (c := 0)]
    --> ⊢ … = ∫ (y : ℝ), (kern 0 y y) (smooth.ref (smooth.X A) (tA (t0 i + j)) c (loc c t) * smooth.ref (smooth.X A) (tB (t0 i + j)) c (loc c t)) ∂μ1
    simpa [e, kern, Eye_eq, trace] using (integral_digit (Matrix.diag _)).symm
  --> m : tm (t0 i + j) = 3;  e : tl i = 4
  --> p : ty (tA (t0 i + j)) 0 = 4 ∧ ty (tA (t0 i + j)) 1 = 4 ∧ ty (tB (t0 i + j)) 0 = 4 ∧ ty (tB (t0 i + j)) 1 = 4
  --> ⊢ (kern (tl i) y z) ((smooth.ref (smooth.X A) (tA (t0 i + j)) c (loc c t) * smooth.ref (smooth.X A) (tB (t0 i + j)) c (loc c t)).trace • Eye 1) = ∫ (y : ℝ), ∫ (w : ℝ), (kern (ty (tA (t0 i + j)) 0) y w) (smooth.ref (smooth.X A) (tA (t0 i + j)) c (loc c t)) * (kern (ty (tB (t0 i + j)) 0) w y) (smooth.ref (smooth.X A) (tB (t0 i + j)) c (loc c t)) ∂μ1 ∂μ1
  · have : ∀ a b, a ≠ 0 ∨ b ≠ 0 → smooth.ref (smooth.X A) (tA (t0 i + j)) c (loc c t) a b = 0 := fun u v n => by
      --> u v : Fin 128;  n : u ≠ 0 ∨ v ≠ 0  ⊢ smooth.ref (smooth.X A) (tA (t0 i + j)) c (loc c t) u v = 0
      have := @X_scalar A _ _ (a.trans h) ((ty_four (a.trans h)).1 p.1)
      --> this : ∀ {a b : Fin 128}, a ≠ 0 ∨ b ≠ 0 → ∀ (c : ℕ) (s : ℝ), smooth.X A (tA (t0 i + j) / 4) c s a b = 0
      unfold Scheme.ref flipM; split; /-> h✝ : tA (t0 i + j) % 2 = 0  ⊢ smooth.X A (tA (t0 i + j) / 4) (opp (tA (t0 i + j) / 2 % 2) nc c) (smooth.neg (tA (t0 i + j) / 2 % 2) c (loc c t)) u v = 0 -/ exacts [this n .., this n.symm ..]
    rw [trace, Fintype.sum_eq_single 0 (by simp +contextual [mul_apply, this]), diag_apply, mul_apply, Fintype.sum_eq_single 0 (by simp +contextual [this])]
    --> ⊢ (kern (tl i) y z) ((smooth.ref (smooth.X A) (tA (t0 i + j)) c (loc c t) 0 0 * smooth.ref (smooth.X A) (tB (t0 i + j)) c (loc c t) 0 0) • Eye 1) = …
    simp [kern, e, p, Eye_eq]

open MatrixOrder in
theorem factors_cont (P : ∀ k < 2, ∀ t, (glue (smooth.ten A k) t).PosSemidef) : Cont (factors A) where
  edge _ _ _ := rfl
  gram k h := by
    --> ⊢ Gram (factors A k)
    choose L e using fun t => CStarAlgebra.nonneg_iff_eq_star_mul_self.1 ((P (k - 1) (by omega) t).smul (a := (128 : ℝ)) (by simp)).nonneg
    --> L : ℝ → Matrix (Fin 128) (Fin 128) ℝ
    --> e : ∀ (t : ℝ), 128 • glue (smooth.ten A (k - 1)) t = star (L t) * L t
    exact ⟨_, inferInstance, fun t a y => L t a (digit 127 y), fun t y z => (if_neg (by omega)).trans (congrFun₂ (e t) _ _)⟩
  bm _ := .ite _ (.ind (by fun_prop)) (bm_glue (continuous_ten _) _)
  cont := by
    --> ⊢ ∃ s ∈ ae μ1, ∀ (k : ℕ), ∀ a ∈ s, ∀ b ∈ s, ∀ c ∈ s, ContinuousAt (fun p => factors A (k + 1) p.1 p.2.1 p.2.2) (a, b, c)
    refine ⟨_, ae_inCell.and (ae_all_iff.2 fun n : ℤ => μ1.ae_ne (n / 128)), fun k t ⟨⟨c, a⟩, _⟩ y b z b' => ?_⟩
    --> k : ℕ;  t : ℝ;  x✝ : t ∈ {x | (fun x => (∃ c, InCell c x) ∧ ∀ (i : ℤ), x ≠ ↑i / 128) x};  y : ℝ
    --> b : y ∈ {x | (fun x => (∃ c, InCell c x) ∧ ∀ (i : ℤ), x ≠ ↑i / 128) x};  z : ℝ
    --> b' : z ∈ {x | (fun x => (∃ c, InCell c x) ∧ ∀ (i : ℤ), x ≠ ↑i / 128) x};  c : ℕ;  a : InCell c t
    --> right✝ : ∀ (i : ℤ), t ≠ ↑i / 128
    --> ⊢ ContinuousAt (fun p => factors A (k + 1) p.1 p.2.1 p.2.2) (t, y, z)
    have D {y : ℝ} (h : ∀ n : ℤ, y ≠ n / 128) : ∀ᶠ x in 𝓝 y, digit 127 x = digit 127 y := by
      filter_upwards [(continuous_mul_const (128 : ℝ)).tendsto y (Ico_mem_nhds ((Int.floor_le _).lt_of_ne fun e => h _ (by rw [e]; /-> e : ↑⌊y * 128⌋ = y * 128  ⊢ y = y * 128 / 128 -/ ring))
        (Int.lt_floor_add_one _))] with x k
      --> x : ℝ;  k : x ∈ (fun x => x * 128) ⁻¹' Set.Ico (↑⌊y * 128⌋) (↑⌊y * 128⌋ + 1)
      norm_num only [digit, ← Int.floor_toNat, Int.floor_eq_iff.2 k]
    refine (((continuous_ten (A := A) k c).comp ((continuous_loc c).comp continuous_fst)).matrix_elem (digit 127 y) (digit 127 z) |>.const_mul 128).continuousAt.congr ?_
    --> ⊢ (fun x => 128 * (smooth.ten A k c ∘ loc c ∘ Prod.fst) x (digit 127 y) (digit 127 z)) =ᶠ[𝓝 (t, y, z)] fun p => factors A (k + 1) p.1 p.2.1 p.2.2
    filter_upwards [Filter.Eventually.prod_nhds (Ioo_mem_nhds a.2.1 a.2.2) ((D b.2).prod_nhds (D b'.2))] with p ⟨u, v⟩
    --> p : ℝ × ℝ × ℝ;  u : tb c < p.1 ∧ p.1 < tb (c + 1)
    --> v : digit 127 p.2.1 = digit 127 y ∧ digit 127 p.2.2 = digit 127 z
    --> ⊢ 128 * (smooth.ten A k c ∘ loc c ∘ Prod.fst) p (digit 127 y) (digit 127 z) = factors A (k + 1) p.1 p.2.1 p.2.2
    simp [factors, InCell.glue ⟨a.1, u⟩, kern, v]

theorem kernels_sem (H : ∀ c, 0 < c → A 4 c 0 = 1) (P : ∀ k < 2, ∀ c < nc, ∀ s, |s| ≤ 1 → (smooth.ten A k c s).PosSemidef)
    (S : ∀ k < 2, ∀ c s, (smooth.ten A k c s).IsSymm) : Sem (factors A) (kernels A) fun t => ∃ c, InCell c t where
  toCont := factors_cont fun k h t => posSemidef_sum _ fun c _ => by
    --> ⊢ PosSemidef (ind (InCell c t) • smooth.ten A k c (loc c t))
    by_cases p : InCell c t <;> simp [p, PosSemidef.zero]
    --> p : InCell c t  ⊢ PosSemidef (smooth.ten A k c (loc c t))
    obtain ⟨a, b, m, -⟩ := loc_ends p.1
    --> a : loc c (tb c) = -1;  b : loc c (tb (c + 1)) = 1;  m : Monotone (loc c)
    exact P k h c p.1 _ (abs_le.2 ⟨a ▸ m p.2.1.le, b ▸ m p.2.2.le⟩)
  ae := ae_inCell
  mem := fun t ⟨c, h⟩ => ⟨Ok.tb0.1 ▸ (tb_mono c.zero_le h.1.le).trans h.2.1.le, Ok.tb0.2 ▸ h.2.2.trans_le (tb_mono h.1 le_rfl), _, (h.mir 1).1⟩
  bmK i := bm_glue (continuous_X i) _
  leaf i h o := by
    --> ⊢ kernels A i = factors A (leaf i + 1)
    have : tl i ≠ 4 := by have := (Ok.node i h).2.2.2.1; /-> this : op i ≠ 0 ∨ leaf i < 4 ∧ tl i = sl (leaf i) ∧ tr i = sr (leaf i) -/ grind [sl]
    ext; /-> x✝² x✝¹ x✝ : ℝ  ⊢ kernels A i x✝² x✝¹ x✝ = factors A (leaf i + 1) x✝² x✝¹ x✝ -/ simp [kernels, factors, Scheme.X_leaf _ _ o, kern, this]
  sum := fun _ h o _ ⟨_, k⟩ => kernels_sum h o k
  int := fun i h o t ⟨c, k⟩ y z => by
    --> ⊢ kernels A (i + 1) t y z = ∫ (s : ℝ), ind (s ≤ t) * kernels A i s y z ∂μ1
    rw [integral_ind (Ok.tb0.1 ▸ (tb_mono c.zero_le k.1.le).trans k.2.1.le) (Ok.tb0.2 ▸ k.2.2.trans_le (tb_mono k.1 le_rfl)),
      glue_int H h o k.1 k.2.1.le k.2.2.le, kernels, k.glue]
  scalar i h := by simp [kernels, kern, h]
  symm k a b t y z := by simp [factors, a, kern, glue, Matrix.sum_apply, (S (k - 1) (by omega) _ _).apply (digit 127 y)]

end
end AP

end

section -- AP.Tensor


/-! The tensors of the data. Their blocks are close to the values with quadrature. -/
namespace AP
open Numerics Finset Matrix Matrix.Norms.L2Operator
set_option maxHeartbeats 200000
noncomputable section

def Raw : Tens := fun t c d => box (dim (sl t) c) (width t c) fun a b => num (blob t c d) (place t c a b)
def squares (R : Tens) : Tens := fun t c n => if Numerics.sq t = 0 then R t c n else
  ∑ d ∈ range (deg t c), ∑ e ∈ range (deg t c), (twice n d e : ℝ) • (R t c d * (R t c e)ᵀ)
def approx (b : ℕ) : ℝ := nodal.X (squares Raw) (root b + 1) (nc - 1) (pts (nc - 1)) 0 0

variable {t c d : ℕ} {g : ℕ → Matˣ} {A : Tens}

theorem sides (h : t < 3) : sr t = sl t ∧ width t c = dim (sl t) c := by interval_cases t <;> exact ⟨rfl, rfl⟩
theorem sq_lt (h : Numerics.sq t ≠ 0) : t < 3 := by grind [Numerics.sq]
theorem side_lt (t) : sl t < 4 ∧ sr t < 4 := by grind [sl, sr]

theorem squares_symm (h : t < 2) (s) : (smooth.ten (squares Raw) t c s).IsSymm := by
  simp only [IsSymm, Scheme.ten, squares]
  --> ⊢ (∑ d ∈ range (dg t c), smooth.ch c s d • if Numerics.sq t = 0 then Raw t c d else ∑ d_1 ∈ range (deg t c), ∑ e ∈ range (deg t c), ↑(twice d d_1 e) • (Raw t c d_1 * (Raw t c e)ᵀ))ᵀ = ∑ d ∈ range (dg t c), smooth.ch c s d • if Numerics.sq t = 0 then Raw t c d else ∑ d_1 ∈ range (deg t c), ∑ e ∈ range (deg t c), ↑(twice d d_1 e) • (Raw t c d_1 * (Raw t c e)ᵀ)
  split <;> simp only [transpose_sum, transpose_smul, transpose_mul, transpose_transpose]
  --> h✝ : Numerics.sq t = 0
  --> ⊢ ∑ i ∈ range (dg t c), smooth.ch c s i • (Raw t c i)ᵀ = ∑ x ∈ range (dg t c), smooth.ch c s x • Raw t c x
  · simp [Raw, box_tr, sides h.step, place, h, ‹_ = 0›, max_comm, min_comm]
  --> h✝ : ¬Numerics.sq t = 0
  --> ⊢ ∑ i ∈ range (dg t c), smooth.ch c s i • ∑ x ∈ range (deg t c), ∑ i_1 ∈ range (deg t c), ↑(twice i x i_1) • (Raw t c i_1 * (Raw t c x)ᵀ) = ∑ x ∈ range (dg t c), smooth.ch c s x • ∑ d ∈ range (deg t c), ∑ e ∈ range (deg t c), ↑(twice x d e) • (Raw t c d * (Raw t c e)ᵀ)
  · congr! 2; rw [sum_comm]; /-> a✝ : x✝ ∈ range (dg t c)  ⊢ ∑ y ∈ range (deg t c), ∑ x ∈ range (deg t c), ↑(twice x✝ x y) • (Raw t c y * (Raw t c x)ᵀ) = ∑ d ∈ range (deg t c), ∑ e ∈ range (deg t c), ↑(twice x✝ d e) • (Raw t c d * (Raw t c e)ᵀ) -/ simp only [twice, add_comm]

theorem near_unit (M : Mat) {ε : ℝ} (h : 0 < ε) : ∃ U : Matˣ, ‖M - U‖ ≤ ε := by
  obtain ⟨x, a, b⟩ := (Set.Icc_infinite h).exists_notMem_finite M.finite_spectrum
  --> x : ℝ;  a : x ∈ Set.Icc 0 ε;  b : x ∉ spectrum ℝ M
  exact ⟨-(spectrum.notMem_iff.1 b).unit, by simp [abs_of_nonneg a.1, a.2]⟩

variable [Ok]

theorem dim_lt (h : c < nc) (t) : dim t c < 128 := by
  unfold dim; split; /-> h✝ : t < 4  ⊢ rk (home t c) < 128 -/ exacts [(Ok.cells _ (opp_lt h _)).2.2.2.2.2.2, by simp]

theorem raw_box (h : c < nc) (k : d < deg t c) : Raw t c d = box (dim (sl t) c) (width t c) fun a => raw t d (r0 c + a) :=
  box_congr fun a p b q => by simp [raw, Ok.cellOf c h _ (side_lt t).1 a p, *]

theorem squares_psd (h : t < 2) (hc : c < nc) {s} (k : |s| ≤ 1) : (smooth.ten (squares Raw) t c s).PosSemidef := by
  by_cases q : Numerics.sq t = 0
  --> q : Numerics.sq t = 0
  · refine .of_dotProduct_mulVec_nonneg (squares_symm h s) fun x => ?_
    --> x : Fin 128 → ℝ  ⊢ 0 ≤ star x ⬝ᵥ smooth.ten (squares Raw) t c s *ᵥ x
    obtain ⟨p, e, P⟩ := (Ok.positive c hc t h).resolve_left (by omega)
    --> p : 0 < deg t c;  e : ∑ d ∈ range (deg t c - 1), share t c d = 1
    --> P : ∀ i < 26, ∀ d < deg t c - 1, ∀ s < 2, psd (dim t c) fun a b => share t c d * 16 * sample t i (r0 c + a) b + (-1) ^ s * ↑(d + 1) * raw t (d + 1) (r0 c + a) b
    simp only [Scheme.ten, dg, squares, q, if_true, sum_mulVec, dotProduct_sum, smul_mulVec, dotProduct_smul, star_trivial, smul_eq_mul]
    --> ⊢ 0 ≤ ∑ x_1 ∈ range (deg t c), smooth.ch c s x_1 * x ⬝ᵥ Raw t c x_1 *ᵥ x
    obtain ⟨θ, ⟨a, b⟩, rfl⟩ := Real.surjOn_cos (abs_le.1 k)
    --> θ : ℝ;  a : 0 ≤ θ;  b : θ ≤ Real.pi;  k : |Real.cos θ| ≤ 1
    --> ⊢ 0 ≤ ∑ x_1 ∈ range (deg t c), smooth.ch c (Real.cos θ) x_1 * x ⬝ᵥ Raw t c x_1 *ᵥ x
    have u : 0 ≤ 8 * θ + 1 / 2 := by positivity
    obtain ⟨i, hi, near⟩ : ∃ i : ℕ, i < 26 ∧ |θ - i / 8| ≤ 1 / 16 := ⟨_, (Nat.floor_lt u).2 (by push_cast; /-> ⊢ 8 * θ + 1 / 2 < 26 -/ linarith [Real.pi_lt_d2]),
      abs_le.2 ⟨by linarith [Nat.floor_le u], by linarith [Nat.lt_floor_add_one (8 * θ + 1 / 2)]⟩⟩
    let q (d) := x ⬝ᵥ Raw t c d *ᵥ x
    suffices ∀ d ∈ range (deg t c - 1), 0 ≤ share t c d * (∑ d ∈ range (deg t c), probe i d * q d) + (ch (d + 1) θ.cos - probe i (d + 1)) * q (d + 1) by
      --> this : ∀ d ∈ range (deg t c - 1), 0 ≤ share t c d * ∑ d ∈ range (deg t c), probe i d * q d + (ch (d + 1) (Real.cos θ) - probe i (d + 1)) * q (d + 1)
      have := sum_nonneg this
      --> this : 0 ≤ ∑ i_1 ∈ range (deg t c - 1), (share t c i_1 * … + (ch (i_1 + 1) (Real.cos θ) - probe i (i_1 + 1)) * q (i_1 + 1))
      rw [sum_add_distrib, ← sum_mul, e] at this
      --> this : 0 ≤ 1 * … + ∑ x ∈ range (deg t c - 1), (ch (x + 1) (Real.cos θ) - probe i (x + 1)) * q (x + 1)
      rw [← Nat.sub_add_cancel p, sum_range_succ'] at this ⊢
      --> this : 0 ≤ 1 * (∑ k ∈ range (deg t c - Nat.succ 0), probe i (k + 1) * q (k + 1) + probe i 0 * q 0) + ∑ x ∈ range (deg t c - Nat.succ 0 + Nat.succ 0 - 1), …
      --> ⊢ 0 ≤ ∑ k ∈ range (deg t c - Nat.succ 0), smooth.ch c (Real.cos θ) (k + 1) * x ⬝ᵥ Raw t c (k + 1) *ᵥ x + smooth.ch c (Real.cos θ) 0 * x ⬝ᵥ Raw t c 0 *ᵥ x
      simp [sub_mul, show probe i 0 = 1 by simp [probe], smooth, q] at this ⊢; /-> this : 0 ≤ ∑ x_1 ∈ range (deg t c - 1), probe i (x_1 + 1) * x ⬝ᵥ Raw t c (x_1 + 1) *ᵥ x + x ⬝ᵥ Raw t c 0 *ᵥ x + (∑ x_1 ∈ range (deg t c - 1), ch (x_1 + 1) (Real.cos θ) * x ⬝ᵥ Raw t c (x_1 + 1) *ᵥ x - ∑ x_1 ∈ range (deg t c - 1), probe i (x_1 + 1) * x ⬝ᵥ Raw t c (x_1 + 1) *ᵥ x)  ⊢ 0 ≤ ∑ k ∈ range (deg t c - 1), ch (k + 1) (Real.cos θ) * x ⬝ᵥ Raw t c (k + 1) *ᵥ x + x ⬝ᵥ Raw t c 0 *ᵥ x -/ linarith
    intro d l
    --> d : ℕ;  l : d ∈ range (deg t c - 1)
    rw [mem_range] at l
    --> l : d < deg t c - 1
    have (s) (k : s < 2) := psd_box (dim_lt hc t).le (P i hi d l s k) x
    --> this : ∀ s < 2, 0 ≤ x ⬝ᵥ (box (dim t c) (dim t c) fun a b => share t c d * 16 * sample t i (r0 c + a) b + (-1) ^ s * ↑(d + 1) * raw t (d + 1) (r0 c + a) b) *ᵥ x
    have R (d k) := (raw_box (t := t) (d := d) hc k).symm
    --> R : ∀ d < deg t c, (box (dim (sl t) c) (width t c) fun a => raw t d (r0 c + a)) = Raw t c d
    rw [(sides h.step).2, show sl t = t by grind [sl]] at R
    --> R : ∀ d < deg t c, (box (dim t c) (dim t c) fun a => raw t d (r0 c + a)) = Raw t c d
    have S : box (dim t c) (dim t c) (fun a => sample t i (r0 c + a)) = ∑ d ∈ range (deg t c), probe i d • Raw t c d := by
      rw [sum_congr rfl fun d k => by rw [← R d (mem_range.1 k), box_smul], box_sum]
      --> ⊢ … = box (dim t c) (dim t c) fun a b => ∑ i_1 ∈ range (deg t c), probe i i_1 * raw t i_1 (r0 c + a) b
      exact box_congr fun a p b _ => by simp [sample, Ok.cellOf c hc t (by omega) a p, ‹_ = 0›]
    simp only [← box_add, ← box_smul, S, R (d + 1) (by omega), add_mulVec, dotProduct_add, sum_mulVec, dotProduct_sum, smul_mulVec, dotProduct_smul, smul_eq_mul] at this
    --> this : ∀ s < 2, 0 ≤ share t c d * 16 * ∑ x_1 ∈ range (deg t c), probe i x_1 * x ⬝ᵥ Raw t c x_1 *ᵥ x + (-1) ^ s * ↑(d + 1) * x ⬝ᵥ Raw t c (d + 1) *ᵥ x
    obtain ⟨a, b⟩ := abs_le.1 (show |ch (d + 1) θ.cos - probe i (d + 1)| ≤ (d + 1 : ℕ) * (1 / 16) by
      grw [ch, Polynomial.Chebyshev.T_real_cos, probe, Real.abs_cos_sub_cos_le, Int.cast_natCast, ← mul_sub, abs_mul, near, Nat.abs_cast])
    --> a : -(↑(d + 1) * (1 / 16)) ≤ ch (d + 1) (Real.cos θ) - probe i (d + 1)
    --> b : ch (d + 1) (Real.cos θ) - probe i (d + 1) ≤ ↑(d + 1) * (1 / 16)
    simp only [q]; rcases le_total 0 (x ⬝ᵥ Raw t c (d + 1) *ᵥ x) with _ | _
    --> h✝ : 0 ≤ x ⬝ᵥ Raw t c (d + 1) *ᵥ x
    --> ⊢ 0 ≤ share t c d * ∑ x_1 ∈ range (deg t c), probe i x_1 * x ⬝ᵥ Raw t c x_1 *ᵥ x + … * x ⬝ᵥ Raw t c (d + 1) *ᵥ x
    exacts [by nlinarith [this 1 one_lt_two], by nlinarith [this 0 two_pos]]
  --> q : ¬Numerics.sq t = 0
  · convert (posSemidef_self_mul_conjTranspose (∑ d ∈ range (deg t c), ch d s • Raw t c d)).smul (zero_le_two (α := ℝ)) using 1
    --> ⊢ smooth.ten (squares Raw) t c s = 2 • ((∑ d ∈ range (deg t c), ch d s • Raw t c d) * (∑ d ∈ range (deg t c), ch d s • Raw t c d)ᴴ)
    simp only [Scheme.ten, dg, squares, q, if_false, conjTranspose_eq_transpose_of_trivial, transpose_sum, sum_mul_sum, smul_sum]
    --> ⊢ ∑ x ∈ range (2 * deg t c - 1), ∑ x_1 ∈ range (deg t c), ∑ x_2 ∈ range (deg t c), smooth.ch c s x • ↑(twice x x_1 x_2) • (Raw t c x_1 * (Raw t c x_2)ᵀ) = ∑ x ∈ range (deg t c), ∑ x_1 ∈ range (deg t c), 2 • (ch x s • Raw t c x * (ch x_1 s • Raw t c x_1)ᵀ)
    rw [← sum_comm_cycle]
    --> ⊢ ∑ x ∈ range (deg t c), ∑ y ∈ range (deg t c), ∑ z ∈ range (2 * deg t c - 1), smooth.ch c s z • ↑(twice z x y) • (Raw t c x * (Raw t c y)ᵀ) = …
    refine sum_congr rfl fun d a => sum_congr rfl fun e b => ?_
    --> d : ℕ;  a : d ∈ range (deg t c);  e : ℕ;  b : e ∈ range (deg t c)
    --> ⊢ ∑ z ∈ range (2 * deg t c - 1), smooth.ch c s z • ↑(twice z d e) • (Raw t c d * (Raw t c e)ᵀ) = 2 • (ch d s • Raw t c d * (ch e s • Raw t c e)ᵀ)
    rw [mem_range] at a b
    --> a : d < deg t c;  b : e < deg t c
    simp only [transpose_smul, smul_mul_smul_comm, smul_smul, ← sum_smul, ch_mul]
    --> ⊢ (∑ i ∈ range (2 * deg t c - 1), smooth.ch c s i * ↑(twice i d e)) • (Raw t c d * (Raw t c e)ᵀ) = (2 * ((ch (d + e) s + ch (d - e + (e - d)) s) / 2)) • (Raw t c d * (Raw t c e)ᵀ)
    congr 1
    --> ⊢ ∑ i ∈ range (2 * deg t c - 1), smooth.ch c s i * ↑(twice i d e) = 2 * …
    simp [twice, mul_add, sum_add_distrib, smooth, (by omega : d + e < 2 * deg t c - 1 ∧ d - e + (e - d) < 2 * deg t c - 1)]; /-> ⊢ ch (d + e) s + ch (d - e + (e - d)) s = 2 * ((ch (d + e) s + ch (d - e + (e - d)) s) / 2) -/ ring

theorem exists_basis : ∃ g, ∀ c < nc, ∀ t < 4, fam g t c * Eye (dim t c) = box (dim t c) (dim t c) fun a => basis t (r0 c + a) := by
  have (c) (h : c < nc) : ∃ g : Matˣ, g.1 = box (rk c) (rk c) (fun a => frame (r0 c + a)) + (1 - Eye (rk c)) ∧
      g⁻¹.1 = box (rk c) (rk c) (fun a => inverse (r0 c + a)) + (1 - Eye (rk c)) := by
    refine ⟨.mkOfMulEqOne _ _ ?_, rfl, rfl⟩
    --> ⊢ (… + (1 - Eye (rk c))) * (… + (1 - Eye (rk c))) = 1
    suffices box (rk c) (rk c) (fun a => frame (r0 c + a)) * box (rk c) (rk c) (fun a => inverse (r0 c + a)) = Eye (rk c) by
      --> this : ((box (rk c) (rk c) fun a => frame (r0 c + a)) * box (rk c) (rk c) fun a => inverse (r0 c + a)) = Eye (rk c)
      simp [add_mul, mul_add, sub_mul, mul_sub, this, show Eye (rk c) * Eye (rk c) = Eye (rk c) from Eye_mul]
    refine (box_mul (dim_lt h 0).le).trans (box_congr fun a p b _ => ?_)
    --> a : ℕ;  p : a < rk c;  b : ℕ;  x✝ : b < rk c
    --> ⊢ ∑ m ∈ range (dim 0 c), frame (r0 c + a) m * inverse (r0 c + m) b = eye a b
    have e := Ok.cellOf c h 0 four_pos a p
    --> e : cellOf (r0 c + a) = c
    rw [← sum_subset (range_subset_range.2 (show a + 1 ≤ dim 0 c from p)) (by simp +contextual [frame, e, -not_le, -not_lt]), sum_range_succ, inverse.eq_1 (_ + a)]
    --> ⊢ ∑ x ∈ range a, frame (r0 c + a) x * inverse (r0 c + x) b + frame (r0 c + a) a * ((eye (r0 c + a - r0 (cellOf (r0 c + a))) b - ∑ m ∈ range (r0 c + a - r0 (cellOf (r0 c + a))), frame (r0 c + a) m * (fun m => if m < r0 c + a then inverse m b else 0) (r0 (cellOf (r0 c + a)) + m)) / frame (r0 c + a) (r0 c + a - r0 (cellOf (r0 c + a)))) = eye a b
    simp [e, sum_range, mul_div_cancel₀ _ (Ok.frame c h a p)]
  choose! g a b using this
  --> g : ℕ → Matˣ;  a : ∀ c < nc, ↑(g c) = (box (rk c) (rk c) fun a => frame (r0 c + a)) + (1 - Eye (rk c))
  --> b : ∀ c < nc, ↑(g c)⁻¹ = (box (rk c) (rk c) fun a => inverse (r0 c + a)) + (1 - Eye (rk c))
  refine ⟨g, fun c h t k => ?_⟩
  --> c : ℕ;  h : c < nc;  t : ℕ;  k : t < 4
  have E (r) : Eye r * Eye r = Eye r := Eye_mul
  have e := Ok.cellOf c h t k
  --> e : ∀ a < dim t c, cellOf (r0 c + a) = c
  simp only [fam, dim, k, if_true, a (home t c) (opp_lt h _), b (home t c) (opp_lt h _)] at e ⊢
  --> e : ∀ a < rk (home t c), cellOf (r0 c + a) = c
  --> ⊢ (if t % 2 = 0 then (box (rk (home t c)) (rk (home t c)) fun a => inverse (r0 (home t c) + a)) + (1 - Eye (rk (home t c))) else ((box (rk (home t c)) (rk (home t c)) fun a => frame (r0 (home t c) + a)) + (1 - Eye (rk (home t c))))ᵀ) * Eye (rk (home t c)) = box (rk (home t c)) (rk (home t c)) fun a => basis t (r0 c + a)
  split_ifs with m <;> simp [add_mul, sub_mul, E, box_tr] <;> exact box_congr fun a p b q => by simp [basis, e a p, m, dim, k, q, -Nat.mod_two_not_eq_zero]

theorem exists_norms : ∃ g, ∀ c < nc, ∀ t < 5, ∀ d < dg t c, ‖rebase g (squares Raw) t c d‖ ≤ |size t c d| := by
  refine exists_basis.imp fun g G c h t k n l => ?_
  --> g : ℕ → Matˣ
  --> G : ∀ c < nc, ∀ t < 4, fam g t c * Eye (dim t c) = box (dim t c) (dim t c) fun a => basis t (r0 c + a)
  --> c : ℕ;  h : c < nc;  t : ℕ;  k : t < 5;  n : ℕ;  l : n < dg t c
  --> ⊢ ‖rebase g (squares Raw) t c n‖ ≤ |size t c n|
  have h' : c - t / 4 < nc := by omega
  refine le_trans (le_of_eq (congrArg _ ?_)) (norm_box (f := fun a => cheb t n (r0 c + a)) (dim_lt h _).le (dim_lt h' _).le (Ok.size c h t k n l))
  --> ⊢ rebase g (squares Raw) t c n = box (dim (sl t) c) (dim (sr t) (c - t / 4)) fun a => cheb t n (r0 c + a)
  have e := Ok.cellOf c h _ (side_lt t).1
  --> e : ∀ a < dim (sl t) c, cellOf (r0 c + a) = c
  have S (d) (k : d < deg t c) : fam g (sl t) c * Raw t c d = box (dim (sl t) c) (width t c) fun a => semi t d (r0 c + a) := by
    rw [raw_box h k, ← Eye_mul, ← mul_assoc, G c h _ (side_lt t).1, box_mul (dim_lt h _).le]
    --> ⊢ (box (dim (sl t) c) (width t c) fun a b => ∑ m ∈ range (dim (sl t) c), basis (sl t) (r0 c + a) m * raw t d (r0 c + m) b) = …
    exact box_congr fun a p b q => by simp [semi, e a p, p, q, k]
  rw [← width]
  --> ⊢ rebase g (squares Raw) t c n = box (dim (sl t) c) (width t c) fun a => cheb t n (r0 c + a)
  unfold rebase squares; split_ifs with q
  --> q : Numerics.sq t = 0  ⊢ fam g (sl t) c * Raw t c n * (fam g (sr t) (c - t / 4))ᵀ = …
  · rw [S n (by simpa [dg, q] using l), ← mul_Eye, mul_assoc, ← Eye_tr, ← transpose_mul, width, G _ h' _ (side_lt t).2, box_tr, box_mul (dim_lt h' _).le]
    --> ⊢ (box (dim (sl t) c) (dim (sr t) (c - t / 4)) fun a b => ∑ m ∈ range (dim (sr t) (c - t / 4)), semi t n (r0 c + a) m * basis (sr t) (r0 (c - t / 4) + b) m) = box (dim (sl t) c) (dim (sr t) (c - t / 4)) fun a => cheb t n (r0 c + a)
    exact box_congr fun a p b r => by simp [cheb, e a p, p, q, r, l, width]
  --> q : ¬Numerics.sq t = 0
  --> ⊢ (fam g (sl t) c * ∑ d ∈ range (deg t c), ∑ e ∈ range (deg t c), ↑(twice n d e) • (Raw t c d * (Raw t c e)ᵀ)) * (fam g (sr t) (c - t / 4))ᵀ = …
  · have s := sq_lt q
    --> s : t < 3
    simp +contextual only [(sides (c := c) s).1, Nat.div_eq_of_lt s.step, Nat.sub_zero, mul_sum, sum_mul, mul_smul_comm, smul_mul_assoc, ← mul_assoc]
    --> ⊢ ∑ x ∈ range (deg t c), ∑ x_1 ∈ range (deg t c), ↑(twice n x x_1) • (fam g (sl t) c * Raw t c x * (Raw t c x_1)ᵀ * (fam g (sl t) c)ᵀ) = …
    simp +contextual only [mul_assoc (_ * _), ← transpose_mul]
    --> ⊢ ∑ x ∈ range (deg t c), ∑ x_1 ∈ range (deg t c), ↑(twice n x x_1) • (fam g (sl t) c * Raw t c x * (fam g (sl t) c * Raw t c x_1)ᵀ) = …
    rw [sum_congr rfl fun d a => sum_congr rfl fun e b => by rw [S d (mem_range.1 a), S e (mem_range.1 b)]]
    --> ⊢ ∑ d ∈ range (deg t c), ∑ e ∈ range (deg t c), ↑(twice n d e) • ((box (dim (sl t) c) (width t c) fun a => semi t d (r0 c + a)) * (box (dim (sl t) c) (width t c) fun a => semi t e (r0 c + a))ᵀ) = …
    simp only [box_tr, box_mul (s := width t c) (dim_lt h' _).le, box_smul, box_sum]
    --> ⊢ (box (dim (sl t) c) (dim (sl t) c) fun a b => ∑ i ∈ range (deg t c), ∑ i_1 ∈ range (deg t c), ↑(twice n i i_1) * ∑ m ∈ range (width t c), semi t i (r0 c + a) m * semi t i_1 (r0 c + b) m) = …
    rw [(sides s).2]
    --> ⊢ (box (dim (sl t) c) (dim (sl t) c) fun a b => ∑ i ∈ range (deg t c), ∑ i_1 ∈ range (deg t c), ↑(twice n i i_1) * ∑ m ∈ range (dim (sl t) c), …) = box (dim (sl t) c) (dim (sl t) c) fun a => cheb t n (r0 c + a)
    refine box_congr fun a p b r => ?_
    --> a : ℕ;  p : a < dim (sl t) c;  b : ℕ;  r : b < dim (sl t) c  ⊢ … = cheb t n (r0 c + a) b
    simp only [cheb, e a p, Nat.add_sub_cancel_left, p, q, r, l, (sides s).2, and_self, if_true, if_false, link]
    --> ⊢ … = ∑ x ∈ range (deg t c), ∑ x_1 ∈ range (deg t c), if twice n x x_1 = 0 then 0 else ↑(twice n x x_1) * ∑ x_2 ∈ range (dim (sl t) c), semi t x (r0 c + a) x_2 * semi t x_1 (r0 c + b) x_2
    congr! 2; /-> a✝¹ : x✝¹ ∈ range (deg t c);  a✝ : x✝ ∈ range (deg t c)  ⊢ ↑(twice n x✝¹ x✝) * ∑ m ∈ range (dim (sl t) c), semi t x✝¹ (r0 c + a) m * semi t x✝ (r0 c + b) m = if twice n x✝¹ x✝ = 0 then 0 else ↑(twice n x✝¹ x✝) * ∑ x ∈ range (dim (sl t) c), semi t x✝¹ (r0 c + a) x * semi t x✝ (r0 c + b) x -/ split_ifs with z <;> simp [z]

theorem nc_pos : nc - 1 < nc := Nat.sub_one_lt fun e => by have := Ok.tb0; /-> this : tb 0 = 0 ∧ tb nc = 1  ⊢ False -/ grind

theorem exists_model : ∃ F, Cont F ∧ ∀ b < NB, |Zc F (net b)| ≤ bnd (root b + 1) (nc - 1) 3 0 ∧ |approx b - Zc F (net b)| ≤ bnd (root b + 1) (nc - 1) 3 1 := by
  obtain ⟨g, N⟩ := exists_norms
  --> g : ℕ → Matˣ;  N : ∀ c < nc, ∀ t < 5, ∀ d < dg t c, ‖rebase g (squares Raw) t c d‖ ≤ |size t c d|
  choose! U u using fun c h => near_unit (rebase g (squares Raw) 4 c 0) (lt_min ulp_pos (sub_pos.2 (Ok.hop c h).2))
  --> U : ℕ → Matˣ;  u : ∀ c < nc, ‖rebase g (squares Raw) 4 c 0 - ↑(U c)‖ ≤ min ulp (1 - |size 4 c 0|)
  let A : Tens := fun t => if t < 4 then rebase g (squares Raw) t else fun c _ => U c
  have C : Close A (rebase g (squares Raw)) := ⟨N, fun _ h => if_pos h, fun c h =>
    have ⟨a, b⟩ := le_min_iff.1 (u c h)
    ⟨(norm_le_insert _ (U c).1).trans ((add_le_add (N c h 4 (by simp) 0 (Ok.hop c h).1) b).trans (by simp)), a⟩⟩
  let f (c : ℕ) : Matˣ := c.rec 1 fun c x => U (c + 1) * x
  have T (k) (h : k < 3) (c s) : ∃ G : Mat, smooth.ten (rebase f A) k c s = G * smooth.ten (squares Raw) k c s * Gᵀ := by
    rw [ten_rebase h.step, Scheme.ten, C.eq k h.step, ← Scheme.ten, ten_rebase h.step, (sides (c := c) h).1]
    --> ⊢ ∃ G, (conj f (sl k) (sl k) c) ((conj g (sl k) (sl k) c) (smooth.ten (squares Raw) k c s)) = …
    exact ⟨fam f (sl k) c * fam g (sl k) c, by simp [conj, mul_assoc]⟩
  have H : ∀ c, 0 < c → rebase f A 4 c 0 = 1
    | c + 1, _ => (mul_assoc ..).trans (f (c + 1)).inv_mul
  --> H : ∀ (c : ℕ), 0 < c → rebase f A 4 c 0 = 1
  have S := kernels_sem H (fun k h c l s p => (T k h.step c s).elim fun G e => e ▸ (squares_psd h l p).mul_mul_conjTranspose_same G)
    fun k h c s => (T k h.step c s).elim fun G e => by simp [e, IsSymm, (squares_symm h s).eq, mul_assoc]
  --> S : Sem (factors (rebase f A)) (kernels (rebase f A)) fun t => ∃ c, InCell c t
  refine ⟨_, S.1, fun b h => ?_⟩
  --> b : ℕ;  h : b < NB
  --> ⊢ |Zc (factors (rebase f A)) (net b)| ≤ bnd (root b + 1) (nc - 1) 3 0 ∧ |approx b - Zc (factors (rebase f A)) (net b)| ≤ bnd (root b + 1) (nc - 1) 3 1
  obtain ⟨n, o, -⟩ := Ok.total b h
  --> n : root b + 1 < nn;  o : op (root b + 1) = 2
  obtain ⟨-, -, -, -, -, l, r, -⟩ := Ok.root b h
  --> l : tl (root b) = 4;  r : tr (root b) = 4
  obtain ⟨-, -, l', r', -⟩ := (Ok.node _ n).2.2.2.2.resolve_left (by omega)
  --> l' : tl (root b + 1 - 1) = tl (root b + 1);  r' : tr (root b + 1 - 1) = tr (root b + 1)
  have I := glue_int H n o nc_pos (Ok.cells _ nc_pos).1.le le_rfl 0 0
  --> I : ∫ (s : ℝ) in 0..tb (nc - 1 + 1), kernels (rebase f A) (root b) s 0 0 = (kern (tl (root b + 1)) 0 0) (smooth.X (rebase f A) (root b + 1) (nc - 1) (loc (nc - 1) (tb (nc - 1 + 1))))
  rw [(loc_ends nc_pos).2.1, Nat.sub_add_cancel nc_pos.pos, Ok.tb0.2, ← integral_μ1, ← S.root h] at I
  --> I : Zc (factors (rebase f A)) (net b) = (kern (tl (root b + 1)) 0 0) (smooth.X (rebase f A) (root b + 1) (nc - 1) 1)
  obtain ⟨-, p, q⟩ := C.int n o (fun c k => C.err (by omega) k) nc_pos
  --> p : ‖smooth.X A (root b + 1) (nc - 1) 1‖ ≤ bnd (root b + 1) (nc - 1) 3 0
  --> q : ‖nodal.X (rebase g (squares Raw)) (root b + 1) (nc - 1) (pts (nc - 1)) - smooth.X A (root b + 1) (nc - 1) 1‖ ≤ bnd (root b + 1) (nc - 1) 3 1
  simpa [I, X_rebase n nc_pos, ← l', ← r', l, r, conj, fam, kern, approx] using And.intro ((entry_le _ 0 0).trans p) ((entry_le _ 0 0).trans q)

end
end AP

end

section -- AP.Residue



/-! Residues of dyadic numbers and matrices, and what the instructions do to them. -/
namespace AP
open Numerics Finset Matrix
set_option maxHeartbeats 200000
noncomputable section
variable {m e e' r s t j L R i c k : ℕ} {A B : Mat}

def Dy (e : ℕ) (x : ℝ) (n : ZMod m) : Prop := ∃ z : ℤ, x * 2 ^ e = z ∧ n * 2 ^ e = z

namespace Dy
variable {x y : ℝ} {u v : ZMod m}
theorem int (z : ℤ) : Dy e z (z : ZMod m) := ⟨z * 2 ^ e, by simp⟩
theorem nat (z : ℕ) : Dy e z (z : ZMod m) := mod_cast int z
theorem add : Dy e x u → Dy e y v → Dy e (x + y) (u + v)
  | ⟨a, h⟩, ⟨b, k⟩ => ⟨a + b, by simp [add_mul, h, k]⟩
theorem mul {n} (h : Dy e x u) (k : Dy e' y v) (l : e + e' ≤ n := by omega) : Dy n (x * y) (u * v) := by
  obtain ⟨⟨a, h⟩, ⟨b, k⟩, n, rfl⟩ := h, k, Nat.exists_eq_add_of_le l
  --> a : ℤ;  h : x * 2 ^ e = ↑a ∧ u * 2 ^ e = ↑a;  b : ℤ;  k : y * 2 ^ e' = ↑b ∧ v * 2 ^ e' = ↑b
  --> l : e + e' ≤ e + e' + n  ⊢ Dy (e + e' + n) (x * y) (u * v)
  exact ⟨a * b * 2 ^ n, by push_cast [← h.1, ← h.2, ← k.1, ← k.2]; /-> ⊢ x * y * 2 ^ (e + e' + n) = x * 2 ^ e * (y * 2 ^ e') * 2 ^ n ∧ u * v * 2 ^ (e + e' + n) = u * 2 ^ e * (v * 2 ^ e') * 2 ^ n -/ constructor <;> ring⟩
theorem sum {n} {x : ℕ → ℝ} {u : ℕ → ZMod m} (h : ∀ i < n, Dy e (x i) (u i)) : Dy e (∑ i ∈ range n, x i) (∑ i ∈ range n, u i) := by
  choose z a b using fun i : Fin n => h i i.2
  --> z : Fin n → ℤ;  a : ∀ (i : Fin n), x ↑i * 2 ^ e = ↑(z i);  b : ∀ (i : Fin n), u ↑i * 2 ^ e = ↑(z i)
  exact ⟨∑ i, z i, by simp [sum_range, sum_mul, a, b]⟩
theorem num (h : 128 ≤ m) (B x) : Dy 0 (num B x) (numMod m B x : ZMod m) := by
  have (s : ℕ) : Dy 0 (horner B x s) (hornerMod m B x s : ZMod m) := by
    induction s with (rw [horner, hornerMod])
    --> ⊢ Dy 0 (if 0 = 0 then 0 else 256 * horner B x (0 - 1) + ↑(byte B x (0 - 1)) - 128) ↑(if 0 = 0 then 0 else (256 * hornerMod m B x (0 - 1) + byte B x (0 - 1) + (m - 128)) % m)
    | zero => simpa using nat 0
    --> ih : Dy 0 (horner B x s) ↑(hornerMod m B x s)
    --> ⊢ Dy 0 (if s + 1 = 0 then 0 else 256 * horner B x (s + 1 - 1) + ↑(byte B x (s + 1 - 1)) - 128) ↑(if s + 1 = 0 then 0 else (256 * hornerMod m B x (s + 1 - 1) + byte B x (s + 1 - 1) + (m - 128)) % m)
    | succ s ih => simpa [h, ← sub_eq_add_neg] using (((nat (e := 0) 256).mul ih le_rfl).add (nat (byte B x s))).add (int (-128))
  simpa [Numerics.num, numMod, show ∀ e, (twoMod m e : ZMod m) = 2 ^ e from fun e => by
    --> e : ℕ  ⊢ ↑(twoMod m e) = 2 ^ e
    fun_induction twoMod; simp; rw [← pow_mul_pow_sub 2 (not_lt.1 ‹_›)]; norm_num [*]] using (this _).mul (nat (e := 0) (2 ^ bs B)) le_rfl
theorem half (h : m % 2 = 1) (e) : Dy e (1 / 2 ^ e) (halfMod m e : ZMod m) := by
  have := congrArg (Nat.cast (R := ZMod m)) (by omega : (m / 2 + 1) * 2 = m + 1)
  --> this : ↑((m / 2 + 1) * 2) = ↑(m + 1)
  refine ⟨1, by simp, ?_⟩
  --> ⊢ ↑(halfMod m e) * 2 ^ e = ↑1
  induction e <;> rw [halfMod] <;> simp_all [pow_succ, mul_mul_mul_comm _ (_ + 1 : ZMod m)]
end Dy

def DyM (e r s : ℕ) (A : Mat) (v : ℕ → ℕ → ZMod m) : Prop := ∃ f, A = box r s f ∧ ∀ a < r, ∀ b < s, Dy e (f a b) (v a b)

theorem DyM.flip {v : ℕ → ℕ → ZMod m} : DyM e r s A v → DyM e s r Aᵀ fun a b => v b a
  | ⟨_, p, h⟩ => ⟨_, p ▸ box_tr, fun a p b q => h b q a p⟩

theorem DyM.sum {n} {x : ℕ → ℝ} {y : ℕ → ZMod m} {A : ℕ → Mat} {v : ℕ → ℕ → ℕ → ZMod m}
    (h : ∀ u < n, ∃ a b, a + b ≤ e ∧ Dy a (x u) (y u) ∧ DyM b r s (A u) (v u)) :
    DyM e r s (∑ u ∈ range n, x u • A u) fun a b => ∑ u ∈ range n, y u * v u a b := by
  choose! _ _ l p f q h using h
  --> a✝ b✝ : ℕ → ℕ;  l : ∀ u < n, a✝ u + b✝ u ≤ e;  p : ∀ u < n, Dy (a✝ u) (x u) (y u);  f : ℕ → ℕ → ℕ → ℝ
  --> q : ∀ u < n, A u = box r s (f u);  h : ∀ u < n, ∀ a < r, ∀ b < s, Dy (b✝ u) (f u a b) (v u a b)
  exact ⟨_, (sum_congr rfl fun u k => by rw [q u (mem_range.1 k), box_smul]).trans (box_sum ..), fun a i b j => .sum fun u k => (p u k).mul (h u k a i b j) (l u k)⟩

abbrev Y := nodal.X (squares Raw)

namespace Prog
variable (P : Prog) (M : ℕ → ℕ → ℕ → ZMod m)

def Has (L e r s : ℕ) (A : Mat) : Prop := P.origin ≤ L ∧ P.rows L = r ∧ P.cols L = s ∧ DyM e r s A (M L)
def Yields (j L R o e r s : ℕ) (A : Mat) : Prop := ∃ v, DyM e r s A v ∧ ∀ a < r, ∀ b < s, P.Gives M j L R o a b (v a b)
def Shape (j r s n : ℕ) : Prop := (P.origin ≤ j ∧ j < P.origin + P.length) ∧ P.rows j = r ∧ P.cols j = s ∧ P.count j = n
def Is (j L R o : ℕ) : Prop := P.sort j = o ∧ (o = 0 ∨ P.left j = L) ∧ (o % 3 = 1 ∨ P.right j = R)
def HasRef (L r c k : ℕ) : Prop := P.Has M L (ex (r / 4)) (dim (ty r 0) c) (dim (ty r 1) c) (nodal.ref Y r c k)

variable {P M}

theorem Gives.is {o a b v} (h : P.Gives M j L R o a b v) (k : P.Is t L R o) : P.Gives M j (P.left t) (P.right t) (P.sort t) a b v := by
  cases h <;> simp [Is] at k <;> simp only [k] <;> constructor <;> assumption
theorem Yields.is {o} (h : P.Yields M j L R o e r s A) (k : P.Is t L R o) : P.Yields M j (P.left t) (P.right t) (P.sort t) e r s A :=
  h.imp fun _ h => ⟨h.1, fun a p b q => (h.2 a p b q).is k⟩
theorem Yields.input (h : DyM e r s A fun a b => (P.input R a b : ZMod m)) : P.Yields M j 0 R 0 e r s A := ⟨_, h, fun _ _ _ _ => .input⟩
theorem Has.copy (l : L < j) : P.Has M L e r s A → P.Yields M j L R 1 e r s A
  | ⟨o, p, q, h⟩ => ⟨_, h, fun _ a _ b => .copy ⟨o, l, p ▸ a⟩ (q ▸ b)⟩
theorem Has.flip (l : L < j) : P.Has M L e r s A → P.Yields M j L 0 4 e s r Aᵀ
  | ⟨o, p, q, h⟩ => ⟨_, h.flip, fun _ a _ b => .flip ⟨o, l, p ▸ b⟩ (q ▸ a)⟩
theorem Has.mul {n} (l : L < j) (l' : R < j) (n' : s < 128) (h : P.Has M L e r s A) (k : P.Has M R e' t s B) (z : e + e' ≤ n) :
    P.Yields M j L R 2 n r t (A * Bᵀ) := by
  obtain ⟨⟨o, rfl, rfl, f, rfl, h⟩, o', rfl, q, g, rfl, k⟩ := h, k
  --> o : P.origin ≤ L;  n' : P.cols L < 128;  f : ℕ → ℕ → ℝ
  --> h : ∀ a < P.rows L, ∀ b < P.cols L, Dy e (f a b) (M L a b);  o' : P.origin ≤ R
  --> q : P.cols R = P.cols L;  g : ℕ → ℕ → ℝ;  k : ∀ a < P.rows R, ∀ b < P.cols L, Dy e' (g a b) (M R a b)
  --> ⊢ P.Yields M j L R 2 n (P.rows L) (P.rows R) (box (P.rows L) (P.cols L) f * (box (P.rows R) (P.cols L) g)ᵀ)
  refine ⟨_, ?_, fun _ a _ b => .mul ⟨o, l, a⟩ ⟨o', l', b⟩ q⟩
  --> ⊢ DyM n (P.rows L) (P.rows R) … fun x x_1 => ∑ k ∈ range (P.cols L), M L x k * M R x_1 k
  exact ⟨_, by rw [box_tr, box_mul n'.le], fun a p b q => .sum fun c r => (h a p c r).mul (k b q c r)⟩
theorem Has.trace (l : L < j) (l' : R < j) (n : r < 128) (n' : s < 128) (h : P.Has M L e r s A) (k : P.Has M R e' r s B) :
    P.Yields M j L R 3 (e + e') 1 1 ((A * Bᵀ).trace • Eye 1) := by
  obtain ⟨⟨o, rfl, rfl, f, rfl, h⟩, o', p, q, g, rfl, k⟩ := h, k
  --> o : P.origin ≤ L;  n : P.rows L < 128;  n' : P.cols L < 128;  f : ℕ → ℕ → ℝ
  --> h : ∀ a < P.rows L, ∀ b < P.cols L, Dy e (f a b) (M L a b);  o' : P.origin ≤ R
  --> p : P.rows R = P.rows L;  q : P.cols R = P.cols L;  g : ℕ → ℕ → ℝ
  --> k : ∀ a < P.rows L, ∀ b < P.cols L, Dy e' (g a b) (M R a b)
  --> ⊢ P.Yields M j L R 3 (e + e') 1 1 ((box (P.rows L) (P.cols L) f * (box (P.rows L) (P.cols L) g)ᵀ).trace • Eye 1)
  refine ⟨fun _ _ => _, ⟨fun _ _ => _, ?_, fun _ _ _ _ => .sum fun a p => .sum fun b q => (h a p b q).mul (k a p b q)⟩, ?_⟩
  --> ⊢ … • Eye 1 = box 1 1 fun x x_1 => ∑ i ∈ range (P.rows L), ∑ i_1 ∈ range (P.cols L), f i i_1 * g i i_1
  · rw [box_tr, box_mul n'.le, box_trace n.le, Eye, box_smul]; /-> ⊢ (box 1 1 fun a b => (∑ a ∈ range (P.rows L), ∑ m ∈ range (P.cols L), f a m * g a m) * eye a b) = … -/ exact box_congr (by simp [eye])
  --> ⊢ ∀ a < 1, ∀ b < 1, P.Gives M j L R 3 a b ((fun x x_1 => ∑ i ∈ range (P.rows L), ∑ i_1 ∈ range (P.cols L), M L i i_1 * M R i i_1) a b)
  · simpa using Gives.trace (fun _ a => ⟨⟨o, l, a⟩, o', l', p ▸ a⟩) q

namespace Runs
variable (H : P.Runs M)
include H

theorem one {o a b v} (S : P.Shape j r s 0 ∧ P.Is j L R o) (p : a < r) (q : b < s) (h : P.Gives M j L R o a b v) : M j a b = v := by
  obtain ⟨⟨o, rfl, rfl, c⟩, i⟩ := S
  --> h : P.Gives M j L R o✝ a b v;  i : P.Is j L R o✝;  o : P.origin ≤ j ∧ j < P.origin + P.length
  --> p : a < P.rows j;  c : P.count j = 0;  q : b < P.cols j
  simpa [c] using H j a b (fun _ => v) ⟨o.1, o.2, p⟩ q (by simpa [c] using h.is i)

theorem plain {o} : P.Yields M j L R o e r s A → P.Shape j r s 0 ∧ P.Is j L R o → P.Has M j e r s A
  | ⟨_, ⟨f, e, h⟩, k⟩, S => ⟨S.1.1.1, S.1.2.1, S.1.2.2.1, f, e, fun a p b q => H.one S p q (k a p b q) ▸ h a p b q⟩

theorem sum {n} {x : ℕ → ℝ} {A : ℕ → Mat} (S : P.Shape j r s n) (z : 0 < n) (h : ∀ u < n, ∃ a b, a + b ≤ e ∧
    Dy a (x u) (P.factor (j + u * P.step - P.origin) : ZMod m) ∧
    P.Yields M j (P.left (j + u * P.step)) (P.right (j + u * P.step)) (P.sort (j + u * P.step)) b r s (A u)) :
    P.Has M j e r s (∑ u ∈ range n, x u • A u) := by
  obtain ⟨o, rfl, rfl, rfl⟩ := S
  --> o : P.origin ≤ j ∧ j < P.origin + P.length;  z : 0 < P.count j
  --> h : ∀ u < P.count j, ∃ a b, a + b ≤ e ∧ … ∧ P.Yields M j (P.left (j + u * P.step)) (P.right (j + u * P.step)) (P.sort (j + u * P.step)) b (P.rows j) (P.cols j) (A u)
  --> ⊢ P.Has M j e (P.rows j) (P.cols j) (∑ u ∈ range (P.count j), x u • A u)
  choose! _ _ l p v q G using h
  --> a✝ b✝ : ℕ → ℕ;  l : ∀ u < P.count j, a✝ u + b✝ u ≤ e
  --> p : ∀ u < P.count j, Dy (a✝ u) (x u) ↑(P.factor (j + u * P.step - P.origin));  v : ℕ → ℕ → ℕ → ZMod m
  --> q : ∀ u < P.count j, DyM (b✝ u) (P.rows j) (P.cols j) (A u) (v u)
  --> G : ∀ u < P.count j, ∀ a < P.rows j, ∀ b < P.cols j, P.Gives M j (P.left (j + u * P.step)) (P.right (j + u * P.step)) (P.sort (j + u * P.step)) a b (v u a b)
  obtain ⟨f, e, h⟩ := DyM.sum fun u k => ⟨_, _, l u k, p u k, q u k⟩
  --> l : ∀ u < P.count j, a✝ u + b✝ u ≤ e✝;  f : ℕ → ℕ → ℝ
  --> e : ∑ u ∈ range (P.count j), x u • A u = box (P.rows j) (P.cols j) f
  --> h : ∀ a < P.rows j, ∀ b < P.cols j, Dy e✝ (f a b) ((fun a b => ∑ u ∈ range (P.count j), … * v u a b) a b)
  --> ⊢ P.Has M j e✝ (P.rows j) (P.cols j) (∑ u ∈ range (P.count j), x u • A u)
  refine ⟨o.1, rfl, rfl, f, e, fun a p b q => ?_⟩
  --> a : ℕ;  p : a < P.rows j;  b : ℕ;  q : b < P.cols j  ⊢ Dy e✝ (f a b) (M j a b)
  rw [H j a b _ ⟨o.1, o.2, p⟩ q fun u k => G u (by omega) a p b q, max_eq_left z]
  --> ⊢ Dy e✝ (f a b) (∑ u ∈ range (P.count j), ↑(if P.count j = 0 then 1 else P.factor (j - P.origin + u * P.step)) * v u a b)
  simpa [z.ne', Nat.sub_add_comm o.1] using h a p b q

theorem node [Ok] (h : i < nn) (o : op i = 1) (hc : c < nc) (S : P.Shape j (dim (tl i) c) (dim (tr i) c) (terms i)) (f : ℕ → ℕ)
    (I : ∀ u < nt i, tp (t0 i + u) < npc → P.Is (j + u * P.step) (f (operand (t0 i + u) 0)) (f (operand (t0 i + u) 1)) (tm (t0 i + u)) ∧
      Dy (if whole (tp (t0 i + u)) = 0 then prec else 0) (polyNear (tp (t0 i + u)) c k) (P.factor (j + u * P.step - P.origin) : ZMod m))
    (G : ∀ u < nt i, ∀ s < min (tm (t0 i + u)) 2, f (operand (t0 i + u) s) < j ∧ P.HasRef M (f (operand (t0 i + u) s)) (operand (t0 i + u) s) c k) :
    P.Has M j (ex i) (dim (tl i) c) (dim (tr i) c) (Y i c k) := by
  have T (u) (p : u < nt i) : P.Yields M j (f (operand (t0 i + u) 0)) (f (operand (t0 i + u) 1)) (tm (t0 i + u))
      (ex (tA (t0 i + u) / 4) + if tm (t0 i + u) = 1 then 0 else ex (tB (t0 i + u) / 4)) (dim (tl i) c) (dim (tr i) c) (nodal.term Y (t0 i + u) c k) := by
    have T := ((Ok.term i h).resolve_left (by omega) u p).2.2.2.2.2
    replace G := G u p
    --> G : ∀ s < min (tm (t0 i + u)) 2, f (operand (t0 i + u) s) < j ∧ P.HasRef M (f (operand (t0 i + u) s)) (operand (t0 i + u) s) c k
    generalize t0 i + u = l at T G
    --> l : ℕ
    --> T : tm l = 1 ∧ ty (tA l) 0 = tl i ∧ ty (tA l) 1 = tr i ∨ tm l = 2 ∧ tl i < 4 ∧ ty (tA l) 0 = tl i ∧ ty (tB l) 1 = tr i ∧ ty (tA l) 1 + ty (tB l) 0 = 3 ∨ tm l = 3 ∧ tl i = 4 ∧ (ty (tA l) 1 + ty (tB l) 0 = 3 ∧ ty (tB l) 1 + ty (tA l) 0 = 3 ∨ ty (tA l) 0 = 4 ∧ ty (tA l) 1 = 4 ∧ ty (tB l) 0 = 4 ∧ ty (tB l) 1 = 4)
    --> G : ∀ s < min (tm l) 2, f (operand l s) < j ∧ P.HasRef M (f (operand l s)) (operand l s) c k
    --> ⊢ P.Yields M j (f (operand l 0)) (f (operand l 1)) (tm l) (ex (tA l / 4) + if tm l = 1 then 0 else ex (tB l / 4)) (dim (tl i) c) (dim (tr i) c) (nodal.term Y l c k)
    have A := G 0 (by omega); have B := G 1
    --> A : f (operand l 0) < j ∧ P.HasRef M (f (operand l 0)) (operand l 0) c k
    --> B : 1 < min (tm l) 2 → f (operand l 1) < j ∧ P.HasRef M (f (operand l 1)) (operand l 1) c k
    have : operand l 1 / 4 = tB l / 4 ∧ operand l 1 / 2 = tB l / 2 ∧ operand l 1 % 2 = 1 - tB l % 2 := by rw [operand, if_neg one_ne_zero]; /-> ⊢ (tB l / 2 * 2 + (tB l + 1) % 2) / 4 = tB l / 4 ∧ (tB l / 2 * 2 + (tB l + 1) % 2) / 2 = tB l / 2 ∧ (tB l / 2 * 2 + (tB l + 1) % 2) % 2 = 1 - tB l % 2 -/ omega
    replace B (n : tm l ≠ 1) : f (operand l 1) < j ∧ P.Has M (f (operand l 1)) (ex (tB l / 4)) (dim (ty (tB l) 1) c) (dim (ty (tB l) 0) c) (nodal.ref Y (tB l) c k)ᵀ := by
      rcases Nat.mod_two_eq_zero_or_one (tB l) with e | e <;> simpa [HasRef, ty, Scheme.ref, flipM, this, e] using B (by omega)
    have D {a b} (h : a + b = 3 ∨ a = b) : dim a c = dim b c := by clear * - h; unfold dim home opp; /-> ⊢ (if a < 4 then rk (if a % 3 = 0 then c else nc - 1 - c) else 1) = if b < 4 then rk (if b % 3 = 0 then c else nc - 1 - c) else 1 -/ grind
    rcases T with ⟨m, p, q⟩ | ⟨m, -, p, q, d⟩ | ⟨m, p, d⟩ <;> rw [Scheme.term, m]
    --> M : ℕ → ℕ → ℕ → ZMod m✝;  m : tm l = 1;  p : ty (tA l) 0 = tl i;  q : ty (tA l) 1 = tr i
    --> ⊢ P.Yields M j (f (operand l 0)) (f (operand l 1)) 1 (ex (tA l / 4) + if 1 = 1 then 0 else ex (tB l / 4)) (dim (tl i) c) (dim (tr i) c) (bil 1 (nodal.ref Y (tA l) c k) (nodal.ref Y (tB l) c k))
    · exact p ▸ q ▸ A.2.copy A.1
    --> M : ℕ → ℕ → ℕ → ZMod m✝;  m : tm l = 2;  p : ty (tA l) 0 = tl i;  q : ty (tB l) 1 = tr i
    --> d : ty (tA l) 1 + ty (tB l) 0 = 3
    --> ⊢ P.Yields M j (f (operand l 0)) (f (operand l 1)) 2 (ex (tA l / 4) + if 2 = 1 then 0 else ex (tB l / 4)) (dim (tl i) c) (dim (tr i) c) (bil 2 (nodal.ref Y (tA l) c k) (nodal.ref Y (tB l) c k))
    all_goals obtain ⟨b, B⟩ := B (by omega); rw [← D (a := ty (tA l) 1) (b := ty (tB l) 0) (by omega)] at B
    --> b : f (operand l 1) < j
    --> B : P.Has M (f (operand l 1)) (ex (tB l / 4)) (dim (ty (tB l) 1) c) (dim (ty (tA l) 1) c) (nodal.ref Y (tB l) c k)ᵀ
    · exact p ▸ q ▸ A.2.mul A.1 b (dim_lt hc _) B le_rfl
    --> m : tm l = 3;  p : tl i = 4
    --> d : ty (tA l) 1 + ty (tB l) 0 = 3 ∧ ty (tB l) 1 + ty (tA l) 0 = 3 ∨ ty (tA l) 0 = 4 ∧ ty (tA l) 1 = 4 ∧ ty (tB l) 0 = 4 ∧ ty (tB l) 1 = 4
    --> b : f (operand l 1) < j
    --> B : P.Has M (f (operand l 1)) (ex (tB l / 4)) (dim (ty (tB l) 1) c) (dim (ty (tA l) 1) c) (nodal.ref Y (tB l) c k)ᵀ
    --> ⊢ P.Yields M j (f (operand l 0)) (f (operand l 1)) 3 (ex (tA l / 4) + if 3 = 1 then 0 else ex (tB l / 4)) (dim (tl i) c) (dim (tr i) c) (bil 3 (nodal.ref Y (tA l) c k) (nodal.ref Y (tB l) c k))
    rw [D (b := ty (tA l) 0) (by omega)] at B
    --> B : P.Has M (f (operand l 1)) (ex (tB l / 4)) (dim (ty (tA l) 0) c) (dim (ty (tA l) 1) c) (nodal.ref Y (tB l) c k)ᵀ
    rw [p, show tr i = 4 by have := (Ok.node i h).2.2.1; omega]
    --> ⊢ P.Yields M j (f (operand l 0)) (f (operand l 1)) 3 … (dim 4 c) (dim 4 c) …
    exact A.2.trace A.1 b (dim_lt hc _) (dim_lt hc _) B
  obtain ⟨-, -, -, -, z, -, -, -, E⟩ := Ok.lines i h
  --> z : 0 < nt i
  replace E (u) (p : u < nt i) := (E.resolve_left (by omega) u p).1
  --> E : ∀ u < nt i, (if whole (tp (t0 i + u)) = 0 then prec else 0) + (ex (tA (t0 i + u) / 4) + if tm (t0 i + u) = 1 then 0 else ex (tB (t0 i + u) / 4)) ≤ ex i
  replace I (u) (p : u < nt i) := I u p ((Ok.term i h).resolve_left (by omega) u p).2.2.2.2.1
  --> I : ∀ u < nt i, …
  rw [Y, Scheme.X_sum _ _ h o]
  --> ⊢ P.Has M j (ex i) (dim (tl i) c) (dim (tr i) c) ((fun s => ∑ j ∈ range (nt i), nodal.coef (tp (t0 i + j)) c s • nodal.term (nodal.X (squares Raw)) (t0 i + j) c s) k)
  unfold terms at S; split_ifs at S with n
  swap; /-> n : ¬(op i = 0 ∨ nt i = 1 ∧ whole (tp (t0 i)) = 1);  S : P.Shape j (dim (tl i) c) (dim (tr i) c) (nt i) -/ exact H.sum S z fun u p => ⟨_, _, E u p, (I u p).2, (T u p).is (I u p).1⟩
  --> n : op i = 0 ∨ nt i = 1 ∧ whole (tp (t0 i)) = 1;  S : P.Shape j (dim (tl i) c) (dim (tr i) c) 0
  obtain ⟨a, b, d, f, e, h⟩ := H.plain (T 0 z) ⟨S, by simpa using (I 0 z).1⟩
  --> G : ∀ u < nt i, ∀ s < min (tm (t0 i + u)) 2, f✝ (operand (t0 i + u) s) < j ∧ P.HasRef M (f✝ (operand (t0 i + u) s)) (operand (t0 i + u) s) c k
  --> T : ∀ u < nt i, P.Yields M j (f✝ (operand (t0 i + u) 0)) (f✝ (operand (t0 i + u) 1)) (tm (t0 i + u)) … (dim (tl i) c) (dim (tr i) c) (nodal.term Y (t0 i + u) c k)
  --> I : ∀ u < nt i, P.Is (j + u * P.step) (f✝ (operand (t0 i + u) 0)) (f✝ (operand (t0 i + u) 1)) (tm (t0 i + u)) ∧ …
  --> a : P.origin ≤ j;  b : P.rows j = dim (tl i) c;  d : P.cols j = dim (tr i) c;  f : ℕ → ℕ → ℝ
  --> e : nodal.term Y (t0 i + 0) c k = box (dim (tl i) c) (dim (tr i) c) f
  --> h : ∀ a < dim (tl i) c, ∀ b < dim (tr i) c, Dy (ex (tA (t0 i + 0) / 4) + if tm (t0 i + 0) = 1 then 0 else ex (tB (t0 i + 0) / 4)) (f a b) (M j a b)
  refine ⟨a, b, d, f, ?_, fun a p b q => by simpa using (Dy.nat 1).mul (h a p b q) (E 0 z)⟩
  --> ⊢ … k = box (dim (tl i) c) (dim (tr i) c) f
  simp [← e, n.resolve_left (by omega), nodal, polyNear, Y]

end Runs
end Prog
end
end AP

end

section -- AP.Program


/-! The two programs compute the circuit. -/
namespace AP
open Numerics Finset Matrix Prog
set_option maxHeartbeats 400000
noncomputable section
variable {m g l i c k r : ℕ}

structure Inputs (m : ℕ) where
  (raw leaf : ℕ → ℕ → ℕ → ℕ → ℕ) (wt poly : ℕ → ℕ → ℕ → ℕ)
  raw_dy : ∀ c < nc, ∀ t, ∀ d < deg t c, DyM 0 (dim (sl t) c) (width t c) (Raw t c d) fun a b => (raw t d (r0 c + a) b : ZMod m)
  leaf_dy : ∀ c < nc, ∀ t k, DyM prec (dim (sl t) c) (width t c) (nodal.ten (squares Raw) t c k) fun a b => (leaf t (r0 c + a) k b : ZMod m)
  wt_dy : ∀ c < nc, ∀ k x, Dy (41 + prec) (hw c * Numerics.wt (cl c) k x) (wt c k x : ZMod m)
  poly_dy : ∀ p c k, Dy (if whole p = 0 then prec else 0) (polyNear p c k) (poly p c k : ZMod m)

variable (I : Inputs m)

def prog1 (g : ℕ) : Prog := ⟨36, address (line0 g) 0 0, address (line1 g) 0 0 - address (line0 g) 0 0, nc * (nq + 5), rows1, cols1, count1, sort1, left1, right1,
  fun x => let j := address (line0 g) 0 0 + x; let c := cellAt j; let k := pointAt j; let o := role (lineAt j)
    if o % 3 = 1 ∧ 5 ≤ k ∧ k < pts c + 5 then I.poly (tp (lineAt j)) c (k - 5) else if o = 5 ∧ c = 0 then 0 else 1,
  fun j a b => let c := cellAt j; let k := pointAt j
    if role (lineAt j) = 0 then I.leaf (leaf (owner (lineAt j))) (r0 c + a) (k - 5) b else if 5 ≤ k then I.wt c (k - 5) b else
    if k = 0 then I.raw 4 0 (r0 c + a) b else if k = 1 then I.raw 4 0 (r0 (nc - c) + b) a else 1⟩

def prog2 (g c k : ℕ) (base mem : ℕ → ℕ) : Prog := ⟨0, 4 * line0 g, 4 * line0 (g + 1) - 4 * line0 g, 4, rowsAt c, fun j => dim (ty (refAt j) 1) c,
  countAt g, sortAt g, left2, rightAt g c, fun x => I.poly (tp ((4 * line0 g + x) / 4)) c k,
  fun B a b => fetch mem (64 * base (locate (4 * first g + 2 * (B / 256)) 0 c k - address (line0 g) 0 0) +
    if B / 128 % 2 = 0 then a * (2 * (B % 128)) + b else b * (2 * (B % 128)) + a)⟩

theorem address_decode (hc : c < nc) (h : k < nq + 5) (l) : lineAt (address l c k) = l ∧ cellAt (address l c k) = c ∧ pointAt (address l c k) = k := by
  have {a n} (h : a < n) (b) : (b * n + a) / n = b ∧ (b * n + a) % n = a := (Nat.div_mod_unique h.pos).2 ⟨by ring, h⟩
  simp only [lineAt, cellAt, pointAt, address, this h, this hc, and_self]

theorem address_lt {l' c' k'} (hc : c < nc) (h : k < nq + 5 ∧ (l < l' ∨ l = l' ∧ (c < c' ∨ c = c' ∧ k < k')) := by omega) :
    address l c k < address l' c' k' := by
  have {a n b d : ℕ} (e) (h : a < n) (k : b < d) : b * n + a < d * n + e := by nlinarith [e.zero_le]
  rcases h with ⟨h, p | ⟨rfl, p | ⟨rfl, p⟩⟩⟩
  --> h : k < nq + 5;  p : l < l'
  exacts [this _ h (this _ hc p), this _ h (by omega), Nat.add_lt_add_left p _]

theorem address_le (h : l ≤ i) : address l 0 0 ≤ address i c k := by unfold address; /-> ⊢ (l * nc + 0) * (nq + 5) + 0 ≤ (i * nc + c) * (nq + 5) + k -/ gcongr <;> omega
theorem address_step (u) : address l c k + u * (nc * (nq + 5)) = address (l + u) c k := by unfold address; /-> ⊢ (l * nc + c) * (nq + 5) + k + u * (nc * (nq + 5)) = ((l + u) * nc + c) * (nq + 5) + k -/ ring

theorem address_in (hc : c < nc) (h : k < nq + 5 ∧ line0 g ≤ l ∧ l < line1 g) : address (line0 g) 0 0 ≤ address l c k ∧
    address l c k < address (line0 g) 0 0 + (address (line1 g) 0 0 - address (line0 g) 0 0) ∧
    address (line0 g) 0 0 + (address l c k - address (line0 g) 0 0) = address l c k := by
  have := address_le h.2.1 (c := c) (k := k); have : address l c k < address (line1 g) 0 0 := address_lt hc; omega

/-- Reads the fields of an instruction of the first program. -/
macro "decode" hc:term:max "[" l:Lean.Parser.Tactic.simpLemma,* "]" : tactic => `(tactic| (
  simp (disch := omega) only [Shape, Is, Row, prog1, rows1, cols1, count1, sort1, left1, right1, address_step, address_in $hc, address_decode $hc]
  simp [$l,*] <;> omega))

theorem Prog.Has.ref {P : Prog} {M : ℕ → ℕ → ℕ → ZMod m} {L} (hc : c < nc) : P.HasRef M L r c k ↔
    let c' := opp (r / 2 % 2) nc c; let A := Y (r / 4) c' (opp (r / 2 % 2) (pts c) k)
    if r % 2 = 0 then P.Has M L (ex (r / 4)) (dim (tl (r / 4)) c') (dim (tr (r / 4)) c') A
    else P.Has M L (ex (r / 4)) (dim (tr (r / 4)) c') (dim (tl (r / 4)) c') Aᵀ := by
  rcases Nat.mod_two_eq_zero_or_one r with e | e <;> simp [HasRef, ty, e, fam_mirror (g := 1) hc, Scheme.ref, flipM, nodal]

variable [Ok] {I} {M : ℕ → ℕ → ℕ → ZMod m}

theorem pts_lt (hc : c < nc) : pts c < nq := (Ok.cells c hc).2.2.2.2.2.1
theorem opp_pts (hc : c < nc) (h : k < pts c) (m) : opp m (pts c) k < pts (opp m nc c) := by rw [pts.eq_1 (opp ..), cl_opp hc]; /-> ⊢ opp m (pts c) k < nodes (cl c) -/ exact opp_lt h _

theorem operand_lt (h : i < nn) (o : op i = 1) (p : k < nt i) (v) : operand (t0 i + k) v / 4 < i ∧ job (operand (t0 i + k) v / 4) = job i := by
  unfold operand; /-> ⊢ (if v = 0 then tA (t0 i + k) else tB (t0 i + k) / 2 * 2 + (tB (t0 i + k) + 1) % 2) / 4 < i ∧ job ((if v = 0 then tA (t0 i + k) else tB (t0 i + k) / 2 * 2 + (tB (t0 i + k) + 1) % 2) / 4) = job i -/ split <;> simp only [(Ok.term i h).resolve_left (by omega) k p, show ∀ r, (r / 2 * 2 + (r + 1) % 2) / 4 = r / 4 by omega, and_self]

theorem has_move (H : (prog1 I g).Runs M) (a : role (line0 g) = 3) (b : line0 g < line1 g) (hc : c + 1 < nc) (h : l < 2 ∨ l = 4) :
    (prog1 I g).Has M (address (line0 g) (c + 1) l) 0 (dim l (c + 1)) (dim l c) (move (squares Raw) l (c + 1)) := by
  refine H.plain (.input (R := address (line0 g) (c + 1) l) ?_) (by decode hc [a, (by omega : l < 5)])
  --> ⊢ DyM 0 (dim l (c + 1)) (dim l c) (move (squares Raw) l (c + 1)) fun a b => ↑((prog1 I g).input (address (line0 g) (c + 1) l) a b)
  simp (disch := omega) only [prog1, address_decode hc, a]
  --> ⊢ DyM 0 (dim l (c + 1)) (dim l c) (move (squares Raw) l (c + 1)) fun a b => ↑(if 3 = 0 then I.leaf (leaf (owner (line0 g))) (r0 (c + 1) + a) (l - 5) b else if 5 ≤ l then I.wt (c + 1) (l - 5) b else if l = 0 then I.raw 4 0 (r0 (c + 1) + a) b else if l = 1 then I.raw 4 0 (r0 (nc - (c + 1)) + b) a else 1)
  have (c) (h : c < nc) := I.raw_dy c h 4 0 (Ok.hop c h).1
  --> this : ∀ c < nc, DyM 0 (dim (sl 4) c) (width 4 c) (Raw 4 c 0) fun a b => ↑(I.raw 4 0 (r0 c + a) b)
  obtain rfl | rfl | rfl : l = 0 ∨ l = 1 ∨ l = 4 := by omega
  --> ⊢ DyM 0 (dim 0 (c + 1)) (dim 0 c) (move (squares Raw) 0 (c + 1)) fun a b => ↑(if 3 = 0 then I.leaf (leaf (owner (line0 g))) (r0 (c + 1) + a) (0 - 5) b else if 5 ≤ 0 then I.wt (c + 1) (0 - 5) b else if 0 = 0 then I.raw 4 0 (r0 (c + 1) + a) b else if 0 = 1 then I.raw 4 0 (r0 (nc - (c + 1)) + b) a else 1)
  · exact this _ hc
  --> ⊢ DyM 0 (dim 1 (c + 1)) (dim 1 c) (move (squares Raw) 1 (c + 1)) fun a b => ↑(if 3 = 0 then I.leaf (leaf (owner (line0 g))) (r0 (c + 1) + a) (1 - 5) b else if 5 ≤ 1 then I.wt (c + 1) (1 - 5) b else if 1 = 0 then I.raw 4 0 (r0 (c + 1) + a) b else if 1 = 1 then I.raw 4 0 (r0 (nc - (c + 1)) + b) a else 1)
  · simpa [move, squares, Numerics.sq, width, dim, sl, sr, home, opp, Nat.sub_sub, add_comm 1] using (this (nc - (c + 1)) (by omega)).flip
  --> ⊢ DyM 0 (dim 4 (c + 1)) (dim 4 c) (move (squares Raw) 4 (c + 1)) fun a b => ↑(if 3 = 0 then I.leaf (leaf (owner (line0 g))) (r0 (c + 1) + a) (4 - 5) b else if 5 ≤ 4 then I.wt (c + 1) (4 - 5) b else if 4 = 0 then I.raw 4 0 (r0 (c + 1) + a) b else if 4 = 1 then I.raw 4 0 (r0 (nc - (c + 1)) + b) a else 1)
  · exact ⟨eye, rfl, by simpa [dim, eye] using Dy.nat 1⟩

theorem has_int (H : (prog1 I (job i)).Runs M) (h : i < nn) (s : i < split (job i)) (o : op i = 2)
    (ih : ∀ c < nc, ∀ k < pts c, (prog1 I (job i)).Has M (address (t0 (i - 1)) c (k + 5)) (ex (i - 1)) (dim (tl i) c) (dim (tr i) c) (Y (i - 1) c k))
    (hc : c < nc) (hk : k ≤ pts c) : (prog1 I (job i)).Has M (address (t0 i) c (k + 5)) (ex i) (dim (tl i) c) (dim (tr i) c) (Y i c k) := by
  obtain ⟨a, b, -, O, -, R, -, E, -⟩ := Ok.lines i h
  --> a : line0 (job i) < t0 i;  b : role (line0 (job i)) = 3;  O : ∀ j < nt i + 1, owner (t0 i + j) = i
  --> R : if i < split (job i) then t0 i + nt i < line1 (job i) ∧ ∀ j < nt i, role (t0 i + j) = op i + if j = 0 then 0 else 3 else i > root (job i) ∨ op i = 1 ∧ need (4 * i) = 1
  --> E : op i ≠ 2 ∨ nt i = 2 ∧ t0 (i - 1) < t0 i ∧ 41 + prec + ex (i - 1) ≤ ex i
  obtain ⟨n, t, e⟩ := E.resolve_left (by omega)
  --> n : nt i = 2;  t : t0 (i - 1) < t0 i;  e : 41 + prec + ex (i - 1) ≤ ex i
  have ty : (tl i < 2 ∨ tl i = 4) ∧ (tr i < 2 ∨ tr i = 4) := by have := Ok.node i h; clear R; /-> this : op i < 3 ∧ first (job i) ≤ i ∧ (tl i < 4 ∧ tr i < 4 ∨ tl i = 4 ∧ tr i = 4) ∧ (op i ≠ 0 ∨ leaf i < 4 ∧ tl i = sl (leaf i) ∧ tr i = sr (leaf i)) ∧ (op i ≠ 2 ∨ 0 < i ∧ job (i - 1) = job i ∧ tl (i - 1) = tl i ∧ tr (i - 1) = tr i ∧ tl i % 4 < 2 ∧ tr i % 4 < 2) -/ omega
  simp [s, o, n, Nat.forall_lt_succ_right, -Order.lt_two_iff] at O R
  --> O : (owner (t0 i) = i ∧ owner (t0 i + 1) = i) ∧ owner (t0 i + 2) = i
  --> R : t0 i + 2 < line1 (job i) ∧ role (t0 i) = 2 ∧ role (t0 i + 1) = 5
  clear E s
  induction c using Nat.strong_induction_on generalizing k with | _ c IH
  --> IH : ∀ m_1 < c, ∀ {k : ℕ}, m_1 < nc → k ≤ pts m_1 → (prog1 I (job i)).Has M (address (t0 i) m_1 (k + 5)) (ex i) (dim (tl i) m_1) (dim (tr i) m_1) (Y i m_1 k)
  have q := pts_lt hc
  --> q : pts c < nq
  obtain ⟨S, S1, S2⟩ : ∃ S, (prog1 I (job i)).Has M (address (t0 i) c 1) (ex i) (dim (tl i) c) (dim (tr i) c) S ∧
      nodal.start (squares Raw) i (Y (i - 1)) c = ((if c = 0 then 0 else 1 : ℕ) : ℝ) • S := by
    rcases c with _ | c
    --> IH : ∀ m_1 < 0, …;  hc : 0 < nc;  hk : k ≤ pts 0;  q : pts 0 < nq
    --> ⊢ ∃ S, (prog1 I (job i)).Has M (address (t0 i) 0 1) (ex i) (dim (tl i) 0) (dim (tr i) 0) S ∧ nodal.start (squares Raw) i (Y (i - 1)) 0 = ↑(if 0 = 0 then 0 else 1) • S
    · exact ⟨box _ _ fun a b => ((M (address (t0 i) 0 1) a b).cast : ℤ), ⟨address_le a.le, by decode hc [O, R], by decode hc [O, R],
        _, rfl, fun a _ b _ => by simpa using Dy.int (m := m) (M _ a b).cast⟩, by simp [Scheme.start]⟩
    --> IH : ∀ m_1 < c + 1, …;  hc : c + 1 < nc;  hk : k ≤ pts (c + 1);  q : pts (c + 1) < nq
    --> ⊢ ∃ S, (prog1 I (job i)).Has M (address (t0 i) (c + 1) 1) (ex i) (dim (tl i) (c + 1)) (dim (tr i) (c + 1)) S ∧ nodal.start (squares Raw) i (Y (i - 1)) (c + 1) = ↑(if c + 1 = 0 then 0 else 1) • S
    have hc' : c < nc := by omega
    have := pts_lt hc'
    --> this : pts c < nq
    have T := H.plain (j := address (t0 i) (c + 1) 0) ((has_move H b (by omega) hc ty.2).mul (address_lt hc) (address_lt hc') (dim_lt hc' _)
      (IH c (by omega) hc' le_rfl) (zero_add _).le) (by decode hc [O, R])
    --> T : (prog1 I (job i)).Has M (address (t0 i) (c + 1) 0) (ex i) (dim (tr i) (c + 1)) (dim (tl i) c) (move (squares Raw) (tr i) (c + 1) * (Y i c (pts c))ᵀ)
    exact ⟨_, H.plain ((has_move H b (by omega) hc ty.1).mul (address_lt hc) (address_lt hc) (dim_lt hc' _) T (zero_add _).le) (by decode hc [O, R]),
      by simp [Scheme.start_succ _ _ h o, mul_assoc]; /-> ⊢ move (squares Raw) (tl i) (c + 1) * (nodal.X (squares Raw) i c (nodal.last c) * (move (squares Raw) (tr i) (c + 1))ᵀ) = move (squares Raw) (tl i) (c + 1) * (Y i c (pts c) * (move (squares Raw) (tr i) (c + 1))ᵀ) -/ rfl⟩
  replace ih := ih c hc
  --> ih : ∀ k < pts c, (prog1 I (job i)).Has M (address (t0 (i - 1)) c (k + 5)) (ex (i - 1)) (dim (tl i) c) (dim (tr i) c) (Y (i - 1) c k)
  have W : (prog1 I (job i)).Yields M (address (t0 i) c (k + 5)) (address (line0 (job i)) c (k + 5)) (address (t0 (i - 1)) c 5) 6 (ex i) (dim (tl i) c) (dim (tr i) c)
      (∑ x ∈ range (pts c), (hw c * wt (cl c) k x) • Y (i - 1) c x) := by
    refine ⟨_, .sum fun x p => ⟨_, _, e, I.wt_dy c hc k x, (ih x p).2.2.2⟩, fun u p v r => ?_⟩
    --> u : ℕ;  p : u < dim (tl i) c;  v : ℕ;  r : v < dim (tr i) c
    --> ⊢ (prog1 I (job i)).Gives M (address (t0 i) c (k + 5)) (address (line0 (job i)) c (k + 5)) (address (t0 (i - 1)) c 5) 6 u v (∑ u_1 ∈ range (pts c), ↑(I.wt c k u_1) * M (address (t0 (i - 1)) c (u_1 + 5)) u v)
    have C : (prog1 I (job i)).cols (address (line0 (job i)) c (k + 5)) = pts c := by decode hc [b]
    have A (x) : address (t0 (i - 1)) c 5 + x = address (t0 (i - 1)) c (x + 5) := by unfold address; /-> ⊢ (t0 (i - 1) * nc + c) * (nq + 5) + 5 + x = (t0 (i - 1) * nc + c) * (nq + 5) + (x + 5) -/ ring
    refine Eq.subst (motive := Gives _ _ _ _ _ _ _ _) ?_ (.weigh ⟨address_le le_rfl, address_lt hc, by decode hc [b]⟩
      (C.trans_le (show _ ≤ 36 by have := Ok.reach; omega)) (address_le ?_) fun x l => ?_)
    --> ⊢ ∑ k_1 ∈ range ((prog1 I (job i)).cols (address (line0 (job i)) c (k + 5))), M (address (line0 (job i)) c (k + 5)) 0 k_1 * M (address (t0 (i - 1)) c 5 + k_1) u v = ∑ u_1 ∈ range (pts c), …
    · refine sum_congr (by rw [C]) fun x l => ?_
      --> x : ℕ;  l : x ∈ range (pts c)
      --> ⊢ M (address (line0 (job i)) c (k + 5)) 0 x * M (address (t0 (i - 1)) c 5 + x) u v = ↑(I.wt c k x) * M (address (t0 (i - 1)) c (x + 5)) u v
      rw [A, H.one (L := 0) (R := address (line0 (job i)) c (k + 5)) (j := address (line0 _) c _) (by decode hc [b]) one_pos (mem_range.1 l) .input]
      --> ⊢ ↑((prog1 I (job i)).input (address (line0 (job i)) c (k + 5)) 0 x) * … = ↑(I.wt c k x) * M (address (t0 (i - 1)) c (x + 5)) u v
      decode hc [b]
    --> ⊢ line0 (job i) ≤ t0 (i - 1)
    · exact ((Ok.node i h).2.2.2.2.resolve_left (by omega)).2.1 ▸ (Ok.lines _ (by omega)).1.le
    --> x : ℕ;  l : x < (prog1 I (job i)).cols (address (line0 (job i)) c (k + 5))
    --> ⊢ address (t0 (i - 1)) c 5 + x < address (t0 i) c (k + 5) ∧ (prog1 I (job i)).rows (address (t0 (i - 1)) c 5 + x) = (prog1 I (job i)).rows (address (t0 i) c (k + 5)) ∧ (prog1 I (job i)).cols (address (t0 (i - 1)) c 5 + x) = (prog1 I (job i)).cols (address (t0 i) c (k + 5))
    · obtain ⟨-, f, g, -⟩ := ih x (C ▸ l)
      --> f : (prog1 I (job i)).rows (address (t0 (i - 1)) c (x + 5)) = dim (tl i) c
      --> g : (prog1 I (job i)).cols (address (t0 (i - 1)) c (x + 5)) = dim (tr i) c
      rw [A, f, g]; /-> ⊢ address (t0 (i - 1)) c (x + 5) < address (t0 i) c (k + 5) ∧ dim (tl i) c = … ∧ dim (tr i) c = … -/ exact ⟨address_lt hc, by decode hc [O, R]⟩
  convert H.sum (n := 2) (e := ex i) (x := fun u => (if u ≠ 0 ∧ c = 0 then 0 else 1 : ℕ)) (A := fun u => if u = 0 then hw c • quad (cl c) k (Y (i - 1) c) else S)
    ?_ two_pos fun u p => ⟨0, ex i, by simp, ?_, ?_⟩ using 1
  --> ⊢ Y i c k = ∑ u ∈ range 2, ↑(if u ≠ 0 ∧ c = 0 then 0 else 1) • if u = 0 then hw c • quad (cl c) k (Y (i - 1) c) else S
  · rw [Y, Scheme.X_int _ _ h o, S2, sum_range_succ]; simp [add_comm]; /-> ⊢ hw c • nodal.int c k (nodal.X (squares Raw) (i - 1) c) = hw c • quad (cl c) k (nodal.X (squares Raw) (i - 1) c) -/ rfl
  --> ⊢ (prog1 I (job i)).Shape (address (t0 i) c (k + 5)) (dim (tl i) c) (dim (tr i) c) 2
  · decode hc [O, R, terms, o, n]
  --> u : ℕ;  p : u < 2
  --> ⊢ Dy 0 ↑(if u ≠ 0 ∧ c = 0 then 0 else 1) ↑((prog1 I (job i)).factor (address (t0 i) c (k + 5) + u * (prog1 I (job i)).step - (prog1 I (job i)).origin))
  · convert Dy.nat _; /-> ⊢ (prog1 I (job i)).factor … = if u ≠ 0 ∧ c = 0 then 0 else 1 -/ interval_cases u <;> decode hc [R]
  --> u : ℕ;  p : u < 2
  --> ⊢ (prog1 I (job i)).Yields M (address (t0 i) c (k + 5)) ((prog1 I (job i)).left (address (t0 i) c (k + 5) + u * (prog1 I (job i)).step)) ((prog1 I (job i)).right (address (t0 i) c (k + 5) + u * (prog1 I (job i)).step)) ((prog1 I (job i)).sort (address (t0 i) c (k + 5) + u * (prog1 I (job i)).step)) (ex i) (dim (tl i) c) (dim (tr i) c) (if u = 0 then hw c • quad (cl c) k (Y (i - 1) c) else S)
  · interval_cases u
    --> p : 0 < 2
    --> ⊢ (prog1 I (job i)).Yields M (address (t0 i) c (k + 5)) ((prog1 I (job i)).left (address (t0 i) c (k + 5) + 0 * (prog1 I (job i)).step)) ((prog1 I (job i)).right (address (t0 i) c (k + 5) + 0 * (prog1 I (job i)).step)) ((prog1 I (job i)).sort (address (t0 i) c (k + 5) + 0 * (prog1 I (job i)).step)) (ex i) (dim (tl i) c) (dim (tr i) c) (if 0 = 0 then hw c • quad (cl c) k (Y (i - 1) c) else S)
    · simp only [if_true, quad, smul_sum, smul_smul]; /-> ⊢ (prog1 I (job i)).Yields M (address (t0 i) c (k + 5)) … … … (ex i) (dim (tl i) c) (dim (tr i) c) (∑ x ∈ range (nodes (cl c)), (hw c * wt (cl c) k x) • Y (i - 1) c x) -/ exact W.is (by decode hc [O, R])
    --> p : 1 < 2
    --> ⊢ (prog1 I (job i)).Yields M (address (t0 i) c (k + 5)) ((prog1 I (job i)).left (address (t0 i) c (k + 5) + 1 * (prog1 I (job i)).step)) ((prog1 I (job i)).right (address (t0 i) c (k + 5) + 1 * (prog1 I (job i)).step)) ((prog1 I (job i)).sort (address (t0 i) c (k + 5) + 1 * (prog1 I (job i)).step)) (ex i) (dim (tl i) c) (dim (tr i) c) (if 1 = 0 then hw c • quad (cl c) k (Y (i - 1) c) else S)
    · exact (S1.copy (R := 0) (address_lt hc)).is (by decode hc [O, R])

theorem has_node (H : (prog1 I g).Runs M) (h : i < nn) (j : job i = g) (s : i < split g) (hc : c < nc) (hk : k < pts c) :
    (prog1 I g).Has M (address (t0 i) c (k + 5)) (ex i) (dim (tl i) c) (dim (tr i) c) (Y i c k) := by
  induction i using Nat.strong_induction_on generalizing c k with | _ i ih
  --> ih : ∀ m_1 < i, ∀ {c k : ℕ}, m_1 < nn → job m_1 = g → m_1 < split g → c < nc → k < pts c → (prog1 I g).Has M (address (t0 m_1) c (k + 5)) (ex m_1) (dim (tl m_1) c) (dim (tr m_1) c) (Y m_1 c k)
  subst j
  --> H : (prog1 I (job i)).Runs M
  --> ih : ∀ m_1 < i, ∀ {c k : ℕ}, m_1 < nn → job m_1 = job i → m_1 < split (job i) → c < nc → k < pts c → (prog1 I (job i)).Has M (address (t0 m_1) c (k + 5)) (ex m_1) (dim (tl m_1) c) (dim (tr m_1) c) (Y m_1 c k)
  --> s : i < split (job i)
  --> ⊢ (prog1 I (job i)).Has M (address (t0 i) c (k + 5)) (ex i) (dim (tl i) c) (dim (tr i) c) (Y i c k)
  obtain o | o : op i = 2 ∨ op i < 2 := by have := (Ok.node i h).1; /-> this : op i < 3 -/ omega
  · obtain ⟨p, j, l, r, -⟩ := (Ok.node i h).2.2.2.2.resolve_left (by omega)
    --> p : 0 < i;  j : job (i - 1) = job i;  l : tl (i - 1) = tl i;  r : tr (i - 1) = tr i
    exact has_int H h s o (fun c p k q => l ▸ r ▸ ih _ (by omega) (by omega) j (by omega) p q) hc hk.le
  obtain ⟨a, -, -, O, z, R, e, -, E⟩ := Ok.lines i h
  --> a : line0 (job i) < t0 i;  O : ∀ j < nt i + 1, owner (t0 i + j) = i;  z : 0 < nt i
  --> R : if i < split (job i) then t0 i + nt i < line1 (job i) ∧ ∀ j < nt i, role (t0 i + j) = op i + if j = 0 then 0 else 3 else i > root (job i) ∨ op i = 1 ∧ need (4 * i) = 1
  --> e : op i ≠ 0 ∨ prec ≤ ex i
  simp only [s, if_true] at R E
  --> R : t0 i + nt i < line1 (job i) ∧ ∀ j < nt i, role (t0 i + j) = op i + if j = 0 then 0 else 3
  --> E : op i ≠ 1 ∨ ∀ j < nt i, (if whole (tp (t0 i + j)) = 0 then prec else 0) + (ex (tA (t0 i + j) / 4) + if tm (t0 i + j) = 1 then 0 else ex (tB (t0 i + j) / 4)) ≤ ex i ∧ ∀ s < min (tm (t0 i + j)) 2, t0 (operand (t0 i + j) s / 4) + nt (operand (t0 i + j) s / 4) < t0 i ∧ (operand (t0 i + j) s % 2 = 0 ∨ role (t0 (operand (t0 i + j) s / 4) + nt (operand (t0 i + j) s / 4)) = 6)
  obtain ⟨b, R⟩ := R
  --> b : t0 i + nt i < line1 (job i);  R : ∀ j < nt i, role (t0 i + j) = op i + if j = 0 then 0 else 3
  have q := pts_lt hc
  --> q : pts c < nq
  have O0 : owner (t0 i) = i ∧ role (t0 i) = op i := ⟨O 0 (by omega), R 0 z⟩
  obtain o | o : op i = 0 ∨ op i = 1 := by omega
  · refine H.plain (.input (R := address (t0 i) c (k + 5)) ?_) (by decode hc [O0, o, terms])
    --> ⊢ DyM (ex i) (dim (tl i) c) (dim (tr i) c) (Y i c k) fun a b => ↑((prog1 I (job i)).input (address (t0 i) c (k + 5)) a b)
    obtain ⟨l, t⟩ := (Ok.node i h).2.2.2.1.resolve_left (by omega)
    --> l : leaf i < 4;  t : tl i = sl (leaf i) ∧ tr i = sr (leaf i)
    simp (disch := omega) only [prog1, address_decode hc]
    --> ⊢ DyM (ex i) (dim (tl i) c) (dim (tr i) c) (Y i c k) fun a b => ↑(if role (t0 i) = 0 then I.leaf (leaf (owner (t0 i))) (r0 c + a) (k + 5 - 5) b else if 5 ≤ k + 5 then I.wt c (k + 5 - 5) b else if k + 5 = 0 then I.raw 4 0 (r0 c + a) b else if k + 5 = 1 then I.raw 4 0 (r0 (nc - c) + b) a else 1)
    simpa [O0, o, t, width, Nat.div_eq_of_lt l, Scheme.X_leaf _ _ o] using
      DyM.sum (n := 1) (e := ex i) fun _ _ => ⟨0, prec, by omega, .nat 1, I.leaf_dy c hc (leaf i) k⟩
  refine H.node h o hc (by decode hc [O0, o]) (fun r => locate r (r % 2) c k) (fun u p _ => ?_) fun u p v l => ?_
  --> u : ℕ;  p : u < nt i;  x✝ : tp (t0 i + u) < npc
  --> ⊢ (prog1 I (job i)).Is (address (t0 i) c (k + 5) + u * (prog1 I (job i)).step) (locate (operand (t0 i + u) 0) (operand (t0 i + u) 0 % 2) c k) (locate (operand (t0 i + u) 1) (operand (t0 i + u) 1 % 2) c k) (tm (t0 i + u)) ∧ Dy (if whole (tp (t0 i + u)) = 0 then prec else 0) (polyNear (tp (t0 i + u)) c k) ↑((prog1 I (job i)).factor (address (t0 i) c (k + 5) + u * (prog1 I (job i)).step - (prog1 I (job i)).origin))
  · have : role (t0 i + u) % 3 = 1 := by rw [R u p, o]; /-> ⊢ (1 + if u = 0 then 0 else 3) % 3 = 1 -/ split <;> rfl
    exact ⟨by decode hc [this], by decode hc [this, hk, I.poly_dy]⟩
  --> u : ℕ;  p : u < nt i;  v : ℕ;  l : v < min (tm (t0 i + u)) 2
  --> ⊢ locate (operand (t0 i + u) v) (operand (t0 i + u) v % 2) c k < address (t0 i) c (k + 5) ∧ (prog1 I (job i)).HasRef M (locate (operand (t0 i + u) v) (operand (t0 i + u) v % 2) c k) (operand (t0 i + u) v) c k
  obtain ⟨t, n⟩ := (E.resolve_left (by omega) u p).2 v l
  --> t : t0 (operand (t0 i + u) v / 4) + nt (operand (t0 i + u) v / 4) < t0 i
  --> n : operand (t0 i + u) v % 2 = 0 ∨ role (t0 (operand (t0 i + u) v / 4) + nt (operand (t0 i + u) v / 4)) = 6
  obtain ⟨l, j⟩ := operand_lt h o p v
  --> l : operand (t0 i + u) v / 4 < i;  j : job (operand (t0 i + u) v / 4) = job i
  clear E
  generalize operand (t0 i + u) v = r at *
  --> r : ℕ;  t : t0 (r / 4) + nt (r / 4) < t0 i;  n : r % 2 = 0 ∨ role (t0 (r / 4) + nt (r / 4)) = 6
  --> l : r / 4 < i;  j : job (r / 4) = job i
  --> ⊢ locate r (r % 2) c k < address (t0 i) c (k + 5) ∧ (prog1 I (job i)).HasRef M (locate r (r % 2) c k) r c k
  have hc' := opp_lt hc (r / 2 % 2); have := opp_lt hk (r / 2 % 2); have hk' := opp_pts hc hk (r / 2 % 2)
  --> hc' : opp (r / 2 % 2) nc c < nc;  this : opp (r / 2 % 2) (pts c) k < pts c
  --> hk' : opp (r / 2 % 2) (pts c) k < pts (opp (r / 2 % 2) nc c)
  replace ih := ih _ l (by omega) j (by omega) hc' hk'
  --> ih : (prog1 I (job i)).Has M (address (t0 (r / 4)) (opp (r / 2 % 2) nc c) (opp (r / 2 % 2) (pts c) k + 5)) (ex (r / 4)) (dim (tl (r / 4)) (opp (r / 2 % 2) nc c)) (dim (tr (r / 4)) (opp (r / 2 % 2) nc c)) (Y (r / 4) (opp (r / 2 % 2) nc c) (opp (r / 2 % 2) (pts c) k))
  refine ⟨address_lt hc' ⟨by omega, .inl (by nlinarith [r.mod_lt two_pos])⟩, (Has.ref hc).2 ?_⟩
  --> ⊢ have c' := opp (r / 2 % 2) nc c; have A := Y (r / 4) c' (opp (r / 2 % 2) (pts c) k); if r % 2 = 0 then (prog1 I (job i)).Has M (locate r (r % 2) c k) (ex (r / 4)) (dim (tl (r / 4)) c') (dim (tr (r / 4)) c') A else (prog1 I (job i)).Has M (locate r (r % 2) c k) (ex (r / 4)) (dim (tr (r / 4)) c') (dim (tl (r / 4)) c') Aᵀ
  rcases Nat.mod_two_eq_zero_or_one r with e | e <;> simp [locate, e, ih]
  --> e : r % 2 = 1
  --> ⊢ (prog1 I (job i)).Has M (address (t0 (r / 4) + nt (r / 4)) (opp (r / 2 % 2) nc c) (opp (r / 2 % 2) (pts c) k + 5)) (ex (r / 4)) (dim (tr (r / 4)) (opp (r / 2 % 2) nc c)) (dim (tl (r / 4)) (opp (r / 2 % 2) nc c)) (Y (r / 4) (opp (r / 2 % 2) nc c) (opp (r / 2 % 2) (pts c) k))ᵀ
  obtain ⟨a, -, -, O, z, -⟩ := Ok.lines _ (l.trans h)
  --> a : line0 (job (r / 4)) < t0 (r / 4);  O : ∀ j < nt (r / 4) + 1, owner (t0 (r / 4) + j) = r / 4
  --> z : 0 < nt (r / 4)
  rw [j] at a
  --> a : line0 (job i) < t0 (r / 4)
  exact H.plain (ih.flip (address_lt hc')) (by decode hc' [O, n.resolve_left (by omega)])

theorem spot_decode (h : r / 4 < nn) {u} (k : u ≤ nt (r / 4)) : (spot r + u * 4) / 4 = t0 (r / 4) + u ∧ (spot r + u * 4) % 4 = r % 4 ∧
    owner (t0 (r / 4) + u) = r / 4 ∧ 4 * line0 (job (r / 4)) ≤ spot r + u * 4 := by
  obtain ⟨a, -, -, O, -⟩ := Ok.lines _ h
  --> a : line0 (job (r / 4)) < t0 (r / 4);  O : ∀ j < nt (r / 4) + 1, owner (t0 (r / 4) + j) = r / 4
  have := O u; unfold spot; /-> this : u < nt (r / 4) + 1 → owner (t0 (r / 4) + u) = r / 4  ⊢ (4 * t0 (r / 4) + r % 4 + u * 4) / 4 = t0 (r / 4) + u ∧ (4 * t0 (r / 4) + r % 4 + u * 4) % 4 = r % 4 ∧ owner (t0 (r / 4) + u) = r / 4 ∧ 4 * line0 (job (r / 4)) ≤ 4 * t0 (r / 4) + r % 4 + u * 4 -/ omega

theorem has_ref {base page mem} (K : (prog1 I g).Machine m base page mem) (H : (prog2 I g c k base mem).Runs M) (hc : c < nc) (hk : k < pts c)
    (h : r / 4 < nn) (t : r / 4 ≤ root g) (j : job (r / 4) = g) (n : need r = 1) (s : r / 4 < split g ∨ r % 4 < 2) :
    (prog2 I g c k base mem).HasRef M (spot r) r c k := by
  induction r using Nat.strong_induction_on with | _ r ih
  --> ih : ∀ m_1 < r, m_1 / 4 < nn → m_1 / 4 ≤ root g → job (m_1 / 4) = g → need m_1 = 1 → m_1 / 4 < split g ∨ m_1 % 4 < 2 → (prog2 I g c k base mem).HasRef M (spot m_1) m_1 c k
  obtain ⟨a, -, b, -, -, R, -, -, E⟩ := Ok.lines _ h
  --> a : line0 (job (r / 4)) < t0 (r / 4)
  --> b : r / 4 > root (job (r / 4)) ∨ t0 (r / 4) + nt (r / 4) < line0 (job (r / 4) + 1)
  --> R : if r / 4 < split (job (r / 4)) then t0 (r / 4) + nt (r / 4) < line1 (job (r / 4)) ∧ ∀ j < nt (r / 4), role (t0 (r / 4) + j) = op (r / 4) + if j = 0 then 0 else 3 else r / 4 > root (job (r / 4)) ∨ op (r / 4) = 1 ∧ need (4 * (r / 4)) = 1
  have D := spot_decode h (Nat.zero_le _)
  --> D : (spot r + 0 * 4) / 4 = t0 (r / 4) + 0 ∧ (spot r + 0 * 4) % 4 = r % 4 ∧ owner (t0 (r / 4) + 0) = r / 4 ∧ 4 * line0 (job (r / 4)) ≤ spot r + 0 * 4
  simp only [j, zero_mul, add_zero] at a b R E D
  --> a : line0 g < t0 (r / 4);  b : r / 4 > root g ∨ t0 (r / 4) + nt (r / 4) < line0 (g + 1)
  --> R : if r / 4 < split g then t0 (r / 4) + nt (r / 4) < line1 g ∧ … else r / 4 > root g ∨ …
  --> D : spot r / 4 = t0 (r / 4) ∧ spot r % 4 = r % 4 ∧ owner (t0 (r / 4)) = r / 4 ∧ 4 * line0 g ≤ spot r
  have S : (prog2 I g c k base mem).Shape (spot r) (dim (ty r 0) c) (dim (ty r 1) c) (if split g ≤ r / 4 ∧ r % 4 = 0 then terms (r / 4) else 0) :=
    ⟨by simp only [prog2]; omega, by simp [prog2, rowsAt, countAt, refAt, D, Nat.div_add_mod, n]⟩
  by_cases l : r / 4 < split g
  --> l : r / 4 < split g
  · rw [if_neg (by omega)] at S
    --> S : (prog2 I g c k base mem).Shape (spot r) (dim (ty r 0) c) (dim (ty r 1) c) 0
    refine H.plain (.input ?_) ⟨S, by simp [prog2, sortAt, D, l], .inl rfl, .inr rfl⟩
    --> ⊢ DyM (ex (r / 4)) (dim (ty r 0) c) (dim (ty r 1) c) (nodal.ref Y r c k) fun a b => ↑((prog2 I g c k base mem).input ((prog2 I g c k base mem).right (spot r)) a b)
    have hc' := opp_lt hc (r / 2 % 2)
    --> hc' : opp (r / 2 % 2) nc c < nc
    obtain ⟨-, -, p, q⟩ := has_node K.runs h j l hc' (opp_pts hc hk _)
    --> p : (prog1 I g).cols (address (t0 (r / 4)) (opp (r / 2 % 2) nc c) (opp (r / 2 % 2) (pts c) k + 5)) = dim (tr (r / 4)) (opp (r / 2 % 2) nc c)
    --> q : DyM (ex (r / 4)) (dim (tl (r / 4)) (opp (r / 2 % 2) nc c)) (dim (tr (r / 4)) (opp (r / 2 % 2) nc c)) (Y (r / 4) (opp (r / 2 % 2) nc c) (opp (r / 2 % 2) (pts c) k)) (out m (prog1 I g) base mem (address (t0 (r / 4)) (opp (r / 2 % 2) nc c) (opp (r / 2 % 2) (pts c) k + 5)))
    have B (w) (h : w < 128) : let B := wide w + 128 * (r - 4 * first g)
        B % 128 = wide w ∧ B / 128 % 2 = r % 2 ∧ (4 * first g + 2 * (B / 256)) / 4 = r / 4 ∧ (4 * first g + 2 * (B / 256)) / 2 = r / 2 := by
      have := j ▸ (Ok.node (r / 4) ‹_›).2.1; clear * - this h; simp only [wide, quads]; /-> this : first g ≤ r / 4  ⊢ (2 * ((w + 3) / 4) + 1 + 128 * (r - 4 * first g)) % 128 = 2 * ((w + 3) / 4) + 1 ∧ (2 * ((w + 3) / 4) + 1 + 128 * (r - 4 * first g)) / 128 % 2 = r % 2 ∧ (4 * first g + 2 * ((2 * ((w + 3) / 4) + 1 + 128 * (r - 4 * first g)) / 256)) / 4 = r / 4 ∧ (4 * first g + 2 * ((2 * ((w + 3) / 4) + 1 + 128 * (r - 4 * first g)) / 256)) / 2 = r / 2 -/ omega
    have O (j a b) : (prog1 I g).out m base mem j a b = fetch mem (64 * base (j - address (line0 g) 0 0) + (a * (2 * wide ((prog1 I g).cols j)) + b)) := by
      simp only [out, pos, prog1]; congr 2; /-> ⊢ 2 * (32 * base (j - address (line0 g) 0 0) + a * wide (cols1 j)) + b = … + (a * (2 * wide (cols1 j)) + b) -/ ring
    rw [funext₂ (O _), p] at q
    --> q : DyM (ex (r / 4)) … … … fun a b => ↑(fetch mem (64 * base (address (t0 (r / 4)) (opp (r / 2 % 2) nc c) (opp (r / 2 % 2) (pts c) k + 5) - address (line0 g) 0 0) + (a * (2 * wide (dim (tr (r / 4)) (opp (r / 2 % 2) nc c))) + b)))
    dsimp only at B
    --> B : ∀ w < 128, (wide w + 128 * (r - 4 * first g)) % 128 = wide w ∧ (wide w + 128 * (r - 4 * first g)) / 128 % 2 = r % 2 ∧ (4 * first g + 2 * ((wide w + 128 * (r - 4 * first g)) / 256)) / 4 = r / 4 ∧ (4 * first g + 2 * ((wide w + 128 * (r - 4 * first g)) / 256)) / 2 = r / 2
    rcases Nat.mod_two_eq_zero_or_one r with e | e <;>
      simp only [prog2, rightAt, refAt, D, l, Nat.div_add_mod, (by omega : spot r % 2 = r % 2), ty, e, if_true, if_false, Nat.reduceEqDiff, Nat.reduceSub,
        fam_mirror (g := 1) hc, locate, B _ (dim_lt hc' _), Scheme.ref, zero_mul, add_zero]
    --> e : r % 2 = 0
    --> ⊢ DyM (ex (r / 4)) (dim (tl (r / 4)) (opp (r / 2 % 2) nc c)) (dim (tr (r / 4)) (opp (r / 2 % 2) nc c)) (flipM 0 (Y (r / 4) (opp (r / 2 % 2) nc c) (nodal.neg (r / 2 % 2) c k))) fun a b => ↑(fetch mem (64 * base (address (t0 (r / 4)) (opp (r / 2 % 2) nc c) (opp (r / 2 % 2) (pts c) k + 5) - address (line0 g) 0 0) + (a * (2 * wide (dim (tr (r / 4)) (opp (r / 2 % 2) nc c))) + b)))
    exacts [q, q.flip]
  --> l : ¬r / 4 < split g
  simp only [l, if_false] at R E
  --> R : r / 4 > root g ∨ op (r / 4) = 1 ∧ need (4 * (r / 4)) = 1
  obtain ⟨o, n⟩ := R.resolve_left t.not_gt
  --> o : op (r / 4) = 1;  n : need (4 * (r / 4)) = 1
  obtain e | e : r % 4 = 1 ∨ r % 4 = 0 := by omega
  · rw [if_neg (by omega)] at S
    --> S : (prog2 I g c k base mem).Shape (spot r) (dim (ty r 0) c) (dim (ty r 1) c) 0
    have := ih (4 * (r / 4)) (by omega) (by omega) (by omega) (by simpa) n (by omega)
    --> this : (prog2 I g c k base mem).HasRef M (spot (4 * (r / 4))) (4 * (r / 4)) c k
    refine H.plain (L := spot (4 * (r / 4))) (R := 0) (o := 4) ?_ ⟨S, by simp [Is, prog2, sortAt, left2, D, l, e]; /-> ⊢ spot r - 1 = spot (4 * (r / 4)) -/ simp [spot, e]⟩
    --> ⊢ (prog2 I g c k base mem).Yields M (spot r) (spot (4 * (r / 4))) 0 4 (ex (r / 4)) (dim (ty r 0) c) (dim (ty r 1) c) (nodal.ref Y r c k)
    simpa [ty, Scheme.ref, flipM, four, (by omega : r % 2 = 1 ∧ r / 2 % 2 = 0)] using this.flip (j := spot r) (by simp [spot, e])
  have e' : r % 2 = 0 ∧ r / 2 % 2 = 0 := by omega
  rw [if_pos (by omega)] at S
  --> S : (prog2 I g c k base mem).Shape (spot r) (dim (ty r 0) c) (dim (ty r 1) c) (terms (r / 4))
  simp only [HasRef, ty, Scheme.ref, e'] at S ⊢
  --> S : (prog2 I g c k base mem).Shape (spot r) (dim (mirror 0 (if True then tl (r / 4) else tr (r / 4))) c) (dim (mirror 0 (if 0 = 1 then tl (r / 4) else tr (r / 4))) c) (terms (r / 4))
  --> ⊢ (prog2 I g c k base mem).Has M (spot r) (ex (r / 4)) (dim (mirror 0 (if True then tl (r / 4) else tr (r / 4))) c) (dim (mirror 0 (if 0 = 1 then tl (r / 4) else tr (r / 4))) c) (flipM 0 (Y (r / 4) (opp 0 nc c) (nodal.neg 0 c k)))
  refine H.node h o hc S spot (fun u p _ => ?_) fun u p v l => ?_
  --> u : ℕ;  p : u < nt (r / 4);  x✝ : tp (t0 (r / 4) + u) < npc
  --> ⊢ (prog2 I g c k base mem).Is (spot r + u * (prog2 I g c k base mem).step) (spot (operand (t0 (r / 4) + u) 0)) (spot (operand (t0 (r / 4) + u) 1)) (tm (t0 (r / 4) + u)) ∧ Dy (if whole (tp (t0 (r / 4) + u)) = 0 then prec else 0) (polyNear (tp (t0 (r / 4) + u)) c (nodal.neg 0 c k)) ↑((prog2 I g c k base mem).factor (spot r + u * (prog2 I g c k base mem).step - (prog2 I g c k base mem).origin))
  · have := j ▸ spot_decode h p.le
    --> this : (spot r + u * 4) / 4 = t0 (r / 4) + u ∧ (spot r + u * 4) % 4 = r % 4 ∧ owner (t0 (r / 4) + u) = r / 4 ∧ 4 * line0 g ≤ spot r + u * 4
    simp only [Is, prog2, sortAt, left2, rightAt, this, Nat.add_sub_cancel' this.2.2.2]
    simp [l, e, I.poly_dy, nodal, opp]
  --> u : ℕ;  p : u < nt (r / 4);  v : ℕ;  l : v < min (tm (t0 (r / 4) + u)) 2
  --> ⊢ spot (operand (t0 (r / 4) + u) v) < spot r ∧ (prog2 I g c k base mem).HasRef M (spot (operand (t0 (r / 4) + u) v)) (operand (t0 (r / 4) + u) v) c (nodal.neg 0 c k)
  obtain ⟨b, n, s⟩ := (E.resolve_left (by omega) u p).2 v l
  --> b : t0 (operand (t0 (r / 4) + u) v / 4) + nt (operand (t0 (r / 4) + u) v / 4) < t0 (r / 4)
  --> n : need (operand (t0 (r / 4) + u) v) = 1
  --> s : operand (t0 (r / 4) + u) v / 4 < split g ∨ operand (t0 (r / 4) + u) v % 4 < 2
  obtain ⟨l, j'⟩ := operand_lt h o p v
  --> l : operand (t0 (r / 4) + u) v / 4 < r / 4;  j' : job (operand (t0 (r / 4) + u) v / 4) = job (r / 4)
  exact ⟨by unfold spot; omega, ih _ (by omega) (by omega) (by omega) (j'.trans j) n s⟩

theorem approx_dy {base page mem} (K : (prog1 I g).Machine m base page mem) (h : g < NB) {f : ℕ → ℕ → ℕ}
    (H : ∀ c < nc, ∀ k, ∃ b p M, (prog2 I g c k base mem).Machine m b p M ∧ f c k = lane (M (32 * b (spot (4 * root g) - 4 * line0 g))) 0) :
    Dy (ex (root g + 1)) (approx g) (∑ c ∈ range nc, ∑ k ∈ range (pts c), I.wt c (pts c) k * f c k : ZMod m) := by
  obtain ⟨n, o, j⟩ := Ok.total g h
  --> n : root g + 1 < nn;  o : op (root g + 1) = 2;  j : job (root g + 1) = g
  obtain ⟨-, -, -, n', -, l, r, -⟩ := Ok.root g h
  --> n' : root g < nn;  l : tl (root g) = 4;  r : tr (root g) = 4
  obtain ⟨-, j' : job (root g) = _, l', r', -⟩ := (Ok.node _ n).2.2.2.2.resolve_left (by omega)
  --> j' : job (root g) = job (root g + 1);  l' : tl (root g + 1 - 1) = tl (root g + 1)
  --> r' : tr (root g + 1 - 1) = tr (root g + 1)
  have e := ((Ok.lines _ n).2.2.2.2.2.2.2.1.resolve_left (by omega)).2.2
  --> e : 41 + prec + ex (root g + 1 - 1) ≤ ex (root g + 1)
  have N := (Ok.lines _ n').2.2.2.2.2.1
  --> N : if root g < split (job (root g)) then t0 (root g) + nt (root g) < line1 (job (root g)) ∧ ∀ j < nt (root g), role (t0 (root g) + j) = op (root g) + if j = 0 then 0 else 3 else root g > root (job (root g)) ∨ op (root g) = 1 ∧ need (4 * root g) = 1
  rw [j', j, if_neg (Ok.order g h).1.not_gt] at N
  --> N : root g > root g ∨ op (root g) = 1 ∧ need (4 * root g) = 1
  have Q (c k F) : (hw c • nodal.int c k F) 0 0 = ∑ x ∈ range (pts c), hw c * wt (cl c) k x * F x 0 0 := by
    simp [nodal, quad, Matrix.sum_apply, mul_sum, mul_assoc, pts]
  have (c : ℕ) : Y (root g + 1) c (pts c) 0 0 = ∑ c ∈ range (c + 1), ∑ k ∈ range (pts c), hw c * wt (cl c) (pts c) k * Y (root g) c k 0 0 := by
    induction c with (rw [Y, Scheme.X_int _ _ n o, sum_range_succ]; dsimp only; rw [Matrix.add_apply, Q]; refine (add_left_inj _).2 ?_)
    --> ⊢ nodal.start (squares Raw) (root g + 1) (nodal.X (squares Raw) (root g + 1 - 1)) 0 0 0 = ∑ x ∈ range 0, ∑ k ∈ range (pts x), hw x * wt (cl x) (pts x) k * nodal.X (squares Raw) (root g) x k 0 0
    | zero => rfl
    --> ih : Y (root g + 1) c (pts c) 0 0 = ∑ c ∈ range (c + 1), ∑ k ∈ range (pts c), hw c * wt (cl c) (pts c) k * Y (root g) c k 0 0
    --> ⊢ nodal.start (squares Raw) (root g + 1) (nodal.X (squares Raw) (root g + 1 - 1)) (c + 1) 0 0 = ∑ x ∈ range (c + 1), ∑ k ∈ range (pts x), hw x * wt (cl x) (pts x) k * nodal.X (squares Raw) (root g) x k 0 0
    | succ c ih => rw [Scheme.start_succ _ _ n o, ← ih]; simp [← l', ← r', l, r, move, Eye_eq]; /-> ⊢ nodal.X (squares Raw) (root g + 1) c (nodal.last c) 0 0 = Y (root g + 1) c (pts c) 0 0 -/ rfl
  rw [approx, ← Y, this, Nat.sub_add_cancel nc_pos.pos]
  --> ⊢ Dy (ex (root g + 1)) (∑ c ∈ range nc, ∑ k ∈ range (pts c), hw c * wt (cl c) (pts c) k * Y (root g) c k 0 0) …
  refine .sum fun c hc => .sum fun k hk => (I.wt_dy c hc ..).mul ?_ e
  --> c : ℕ;  hc : c < nc;  k : ℕ;  hk : k < pts c
  --> ⊢ Dy (ex (root g + 1 - 1)) (Y (root g) c k 0 0) ↑(f c k)
  obtain ⟨b, p, M, H, e⟩ := H c hc k
  --> b p M : ℕ → ℕ;  H : Machine m (prog2 I g c k base mem) b p M
  --> e : f c k = lane (M (32 * b (spot (4 * root g) - 4 * line0 g))) 0
  obtain ⟨-, -, -, f, p, q⟩ := has_ref (r := 4 * root g) K H.runs hc hk (by omega) (by omega) (by simp [j, j']) (by omega) (by omega)
  --> H✝ : ∀ c < nc, ∀ (k : ℕ), ∃ b p M, Machine m (prog2 I g c k base mem) b p M ∧ f✝ c k = lane (M (32 * b (spot (4 * root g) - 4 * line0 g))) 0
  --> H : Machine m (prog2 I g c k base mem) b p✝ M
  --> e : f✝ c k = lane (M (32 * b (spot (4 * root g) - 4 * line0 g))) 0;  f : ℕ → ℕ → ℝ
  --> p : nodal.ref Y (4 * root g) c k = box (dim (ty (4 * root g) 0) c) (dim (ty (4 * root g) 1) c) f
  --> q : ∀ a < dim (ty (4 * root g) 0) c, ∀ b_1 < dim (ty (4 * root g) 1) c, Dy (ex (4 * root g / 4)) (f a b_1) (out m (prog2 I g c k base mem) b M (spot (4 * root g)) a b_1)
  --> ⊢ Dy (ex (root g + 1 - 1)) (Y (root g) c k 0 0) ↑(f✝ c k)
  simp [ty, four, mirror, l, r, dim, Scheme.ref, flipM, nodal, opp] at p q
  --> p : Y (root g) c k = box 1 1 f
  --> q : Dy (ex (root g)) (f 0 0) (out m (prog2 I g c k base mem) b M (spot (4 * root g)) 0 0)
  simpa [p, e, box, out_eq, pos, prog2] using q

end
end AP

end

section -- AP.Run


/-! If the check passes for more than one draw in 10⁹, the claimed values are exact. -/
namespace AP
open Numerics Finset Matrix Chance MeasureTheory
set_option maxHeartbeats 400000
noncomputable section
variable {m g : ℕ}

def look (mem : ℕ → ℕ) (p q i : ℕ) : ℕ := if q < p ∨ q / 2 < p / 2 ∨ q / 4 < p / 4 then mem (q - i) else 7
def safe (p x : ℕ) : ℕ := if max x 64 < p then max x 64 else 9223372036854775808 + 9223372036854775808
def gate (z n x : ℕ) : ℕ := if z < n then x else 0
def winograd (m : ℕ) (f g : ℕ → ℕ) (n : ℕ) : ℕ → ℕ
  | 0 => f 0 + g 0
  | z + 1 => winograd m f g n z % (if z = 8 then m else 0) +
    gate z n (cross (gate z n (gate z n (f (2 * z + 1)) + g (2 * z + 2))) (gate z n (gate z n (f (2 * z + 2)) + g (2 * z + 1))))
def stride (B S n : ℕ) : ℕ → ℕ
  | 0 => B
  | k + 1 => gate (k / 4) n (stride B S n k + S)

theorem sum_min (f : ℕ → ℕ) (n k) : ∑ z ∈ range (min n k), f z = ∑ z ∈ range k, if z < n then f z else 0 := by
  rw [← sum_filter]; congr 1; ext; /-> ⊢ a✝ ∈ range (min n k) ↔ a✝ ∈ {a ∈ range k | a < n} -/ simp [and_comm]

def reads (P : Prog) (mem p) {i : ℕ → ℕ → ℕ → ℕ → ℕ} (h : ∀ B a b n, b < n → (lane (i B a (b / 2) n) b : ZMod m) = P.input B a b) : Reads P m mem p where
  input := i
  dot u v n := winograd m (look mem p (safe p u)) (look mem p (safe p v)) n 14
  weigh A B S n e := let f (k q) := gate (k / 4) n (strict (look mem p · 0) (p - 1) q)
    ∑ k ∈ range P.reach, gate (k / 4) n (lane (f k (A + k / 2)) k * lane (f k (stride B S n k)) e)
  input_eq := h
  dot_eq u v n h := by
    --> ⊢ ↑(winograd m (look mem p (safe p u)) (look mem p (safe p v)) n 14) = ↑(mem u) + ↑(mem v) + ↑(∑ z ∈ range n, cross (mem (u - (2 * z + 1)) + mem (v - (2 * z + 2))) (mem (u - (2 * z + 2)) + mem (v - (2 * z + 1))))
    rw [show range n = (range 14).filter (· < n) from Finset.ext fun _ => by simp only [mem_filter, mem_range]; omega, sum_filter]
    --> ⊢ … = ↑(mem u) + ↑(mem v) + ↑(∑ a ∈ range 14, if a < n then cross (mem (u - (2 * a + 1)) + mem (v - (2 * a + 2))) (mem (u - (2 * a + 2)) + mem (v - (2 * a + 1))) else 0)
    induction 14 with
    --> ⊢ ↑(winograd m (look mem p (safe p u)) (look mem p (safe p v)) n 0) = ↑(mem u) + ↑(mem v) + ↑(∑ a ∈ range 0, …)
    | zero => simp [winograd, look, safe, h]
    --> k : ℕ
    --> ih : ↑(winograd m (look mem p (safe p u)) (look mem p (safe p v)) n k) = ↑(mem u) + ↑(mem v) + ↑(∑ a ∈ range k, if a < n then cross (mem (u - (2 * a + 1)) + mem (v - (2 * a + 2))) (mem (u - (2 * a + 2)) + mem (v - (2 * a + 1))) else 0)
    --> ⊢ ↑(winograd m (look mem p (safe p u)) (look mem p (safe p v)) n (k + 1)) = ↑(mem u) + ↑(mem v) + ↑(∑ a ∈ range (k + 1), …)
    | succ k ih => rw [winograd, sum_range_succ]; split <;> simp +contextual only [Nat.cast_add, ZMod.natCast_mod, Nat.mod_zero, ih] <;> simp +contextual [gate, look, safe, h, add_assoc]
  weigh_eq A B S n e := by
    --> ⊢ (let f := fun k q => gate (k / 4) n (strict (fun x => look mem p x 0) (p - 1) q); ∑ k ∈ range P.reach, gate (k / 4) n (lane (f k (A + k / 2)) k * lane (f k (stride B S n k)) e)) = ∑ k ∈ range (min P.reach (4 * n)), fetch (strict mem (p - 1)) (2 * A + k) * lane (strict mem (p - 1) (B + k * S)) e
    rw [show range (min ..) = (range P.reach).filter (· / 4 < n) from Finset.ext fun _ => by simp only [mem_filter, mem_range]; omega, sum_filter]
    --> ⊢ … = ∑ a ∈ range P.reach, if a / 4 < n then fetch (strict mem (p - 1)) (2 * A + a) * lane (strict mem (p - 1) (B + a * S)) e else 0
    refine sum_congr rfl fun k _ => ite_congr rfl (fun l => ?_) fun _ => rfl
    --> k : ℕ;  x✝ : k ∈ range P.reach;  l : k / 4 < n
    --> ⊢ lane ((fun k q => …) k (A + k / 2)) k * lane ((fun k q => gate (k / 4) n (strict (fun x => look mem p x 0) (p - 1) q)) k (stride B S n k)) e = fetch (strict mem (p - 1)) (2 * A + k) * lane (strict mem (p - 1) (B + k * S)) e
    have (k) (h : k / 4 < n) : stride B S n k = B + k * S := by clear * - h; fun_induction stride <;> grind [gate]
    simp +contextual [gate, l, this, look, strict, fetch, lane, Nat.mul_add_div, show ∀ q, q < p - 1 → q < p by omega]

set_option hygiene false in
macro "lookup" "[" l:Lean.Parser.Tactic.simpLemma,* "]" : tactic => `(tactic|
  simp +contextual only [add_zero, le_refl, true_or, ↓reduceIte, Nat.sub_zero, small_eq, load, joined, wide, quads, P, mem, base, $l,*] <;> rfl)

set_option hygiene false in
macro "machine" : tactic => `(tactic| (
  extract_lets +onlyGivenNames -merge -underBinder zero find get get0 dead product weigh across own trace other term few gather entry at E
  obtain ⟨K, hi, hp, hw⟩ : ∃ K : Reads P m mem p, K.input = w ∧ (product = fun u v w n => joined (K.dot u v n % m) (K.dot u w n % m)) ∧
      weigh = fun A B S n => joined (K.weigh A B S n 0 % m) (K.weigh A B S n 1 % m) := by
    refine ⟨reads P mem p h, rfl, ?_, ?_⟩ <;> simp only [reads, P, sum_range_succ, sum_range_zero] <;> (try simp only [stride, gate, Nat.reduceDiv]) <;>
    simp only [product, weigh, winograd, strict, look, safe, gate, cross, joined, lane, mem, ↓reduceIte, false_and,
      Nat.reduceEqDiff, Nat.reduceAdd, Nat.reduceMul, Nat.reduceDiv, Nat.reduceMod, Nat.mod_zero, add_zero, zero_mul]
  have ha : across = fun u v => cross (load mem p u) (load mem p v) := by lookup [across, cross]
  have ho : other = fun d t e a y => P.other K d (o + t) (e / 8192 % 128) (e % 128) a y := by lookup [other, Prog.other, trace, ha, hi, hw]
  have ht : term = fun t e a y => P.term base K (e / 8192 % 128) (e % 128) a y (o + t) := by lookup [term, Prog.term, ho, hp]
  clear_value term
  have hf : few = fun x e a y n => group m n x s f (term · e a y) := by
    simp only [group, sum_min, sum_range_succ, sum_range_zero, Nat.succ_mul, zero_mul, ← add_assoc]; lookup [few]
  clear_value few
  have hg (x e a y n) : (if n ≤ 6 then few x e a y n else gather x e a y n) = collect m n (P.count (o + x)) x s (e % 128 ≤ 2 * y + 1) f (term · e a y) := by
    simp only [gather, collect, six, hf]; rfl
  have he : entry = fun e a y => let z := P.entry base K (e / 8192 % 128) (e % 128) (e / 128 % 64) (e / 68719476736) a y
      if e % 128 ≤ 2 * y + 1 then z % 4294967296 else z := by lookup [entry, Prog.entry, Prog.term, hg, ht, ho, hp]
  use K; rw [E]; lookup [get0, get, find, Prog.next, Prog.cell, own, ha, he]))

variable {i : ℕ → ℕ → ℕ → ℕ} {w : ℕ → ℕ → ℕ → ℕ → ℕ}

theorem machine1 {o l s f H} (h : ∀ B a b n, b < n → (lane (w B a (b / 2) n) b : ZMod m) = i B a b) (p) :
    let P : Prog := ⟨36, o, l, s, rows1, cols1, count1, sort1, left1, right1, f, i⟩
    let mem := wrong.mem1 m o s f w (fun x => P.desc (wrong.base1 o) (o + x)) H
    ∃ K : Reads P m mem p, mem p = P.next (wrong.base1 o) K (H (p / 32)) := by
  intro P mem; have E : mem p = _ := wrong.mem1.eq_def ..; let base := wrong.base1 o; /-> P : Prog;  mem : ℕ → ℕ  ⊢ ∃ K, mem p = P.next (wrong.base1 o) K (H (p / 32)) -/ machine

theorem machine2 {o l s r c n t R f H} (h : ∀ B a b n, b < n → (lane (w B a (b / 2) n) b : ZMod m) = i B a b) (p) :
    let P : Prog := ⟨0, o, l, s, r, c, n, t, left2, R, f, i⟩
    let mem := wrong.mem2 m o s r n (fun x => P.desc (wrong.base2 o r c) (o + x)) f w H
    ∃ K : Reads P m mem p, mem p = P.next (wrong.base2 o r c) K (H (p / 32)) := by
  intro P mem; have E : mem p = _ := wrong.mem2.eq_def ..; let base := wrong.base2 o r c; /-> P : Prog;  mem : ℕ → ℕ  ⊢ ∃ K, mem p = P.next (wrong.base2 o r c) K (H (p / 32)) -/ machine

def word (mem : ℕ → ℕ) (A B a y : ℕ) : ℕ := let u := 32 * A + 2 * y * (B % 128) + a / 2
  if B / 128 % 2 = 0 then mem (32 * A + a * (B % 128) + y) else joined (lane (mem u) a) (lane (mem (u + B % 128)) a)

theorem word_spec {P : Prog} {base page mem} (K : P.Machine m base page mem) (A B a b) : (lane (word mem A B a (b / 2)) b : ZMod m) =
    fetch mem (64 * A + if B / 128 % 2 = 0 then a * (2 * (B % 128)) + b else b * (2 * (B % 128)) + a) := by
  have L (q) : lane (mem q) a % m = lane (mem q) a := Nat.mod_eq_of_lt (by have := K.low q; /-> q : ℕ;  this : Low m (mem q)  ⊢ lane (mem q) a < m -/ grind [Low, lane])
  have F (a b w) : fetch mem (64 * A + (a * (2 * w) + b)) = lane (mem (32 * A + a * w + b / 2)) b := by
    rw [show 64 * A + _ = 2 * (32 * A + a * w) + b by ring]; /-> ⊢ fetch mem (2 * (32 * A + a * w) + b) = lane (mem (32 * A + a * w + b / 2)) b -/ simp [fetch, lane, Nat.mul_add_div]
  rw [word]; split <;> rw [F]
  --> h✝ : ¬B / 128 % 2 = 0
  --> ⊢ ↑(lane (joined (lane (mem (32 * A + 2 * (b / 2) * (B % 128) + a / 2)) a) (lane (mem (32 * A + 2 * (b / 2) * (B % 128) + a / 2 + B % 128)) a)) b) = ↑(lane (mem (32 * A + b * (B % 128) + a / 2)) a)
  rw [← L, ← L (_ + B % 128), (joined_spec K.hm ..).2]
  --> ⊢ ↑(if b % 2 = 0 then lane … a else lane … a) = …
  conv_rhs => rw [← b.div_add_mod 2]
  --> ⊢ … = ↑(lane (mem (32 * A + (2 * (b / 2) + b % 2) * (B % 128) + a / 2)) a)
  rcases Nat.mod_two_eq_zero_or_one b with e | e <;> simp [e]; /-> e : b % 2 = 1  ⊢ ↑(lane … a) = ↑(lane (mem (32 * A + (2 * (b / 2) + 1) * (B % 128) + a / 2)) a) -/ ring_nf

theorem isPrime_sound {k} (h : isPrime k = 1) : (nthPrime k).Prime ∧ 67108864 ≤ nthPrime k ∧ nthPrime k < 671088640 ∧ primeIndex (nthPrime k) = k := by
  simp [isPrime] at h
  --> h : 67108864 ≤ nthPrime k ∧ nthPrime k < 671088640 ∧ sieve (nthPrime k) 26000 = 1 ∧ primeIndex (nthPrime k) = k
  generalize nthPrime k = m at *
  --> m : ℕ;  h : 67108864 ≤ m ∧ m < 671088640 ∧ sieve m 26000 = 1 ∧ primeIndex m = k
  --> ⊢ Nat.Prime m ∧ 67108864 ≤ m ∧ m < 671088640 ∧ primeIndex m = k
  have (n) (h : sieve m n = 1) : ∀ i < n, m % (26001 - i) ≠ 0 := by
    induction n with
    --> h : sieve m 0 = 1  ⊢ ∀ i < 0, m % (26001 - i) ≠ 0
    | zero => simp
    --> ih : sieve m n = 1 → ∀ i < n, m % (26001 - i) ≠ 0;  h : sieve m (n + 1) = 1
    --> ⊢ ∀ i < n + 1, m % (26001 - i) ≠ 0
    | succ n ih => rw [sieve, if_neg n.add_one_ne_zero] at h; split at h; omega; /-> h✝ : ¬m % (26002 - (n + 1)) = 0;  h : sieve m (n + 1 - 1) = 1 -/ exact Nat.forall_lt_succ_right.2 ⟨ih h, by rwa [← Nat.add_sub_add_right _ 1]⟩
  refine ⟨Nat.prime_def_le_sqrt.2 ⟨by omega, fun d a b c => ?_⟩, h.1, h.2.1, h.2.2.2⟩
  --> d : ℕ;  a : 2 ≤ d;  b : d ≤ m.sqrt;  c : d ∣ m  ⊢ False
  have l : d < 26001 := b.trans_lt (Nat.sqrt_lt.2 (by omega))
  exact this _ h.2.2.1 (26001 - d) (by omega) (by rwa [Nat.sub_sub_self l.le, ← Nat.dvd_iff_mod_eq_zero])

theorem law_pair {N} (h : 0 < N) (S : Finset ℕ) : law.real {d | randint d 0 N ∈ S ∧ randint d 1 N ∈ S} ≤ (#S / N) * (#S / N) := by
  have m : Measurable fun u : ℝ => ⌊N * u⌋₊ % N := … (left out)
  have (j : ℕ) : law.real ((randint · j N) ⁻¹' S) ≤ #S / N := by
    rw [← sum_measureReal_preimage_singleton S fun _ _ => by measurability, ← mul_one_div, ← nsmul_eq_mul]
    --> ⊢ ∑ b ∈ S, law.real ((fun x => randint x j N) ⁻¹' {b}) ≤ #S • (1 / ↑N)
    refine sum_le_card_nsmul _ _ _ fun k _ => (lt_or_ge k N).elim (law_randint j · |>.le) fun l => ?_
    --> k : ℕ;  x✝ : k ∈ S;  l : N ≤ k  ⊢ law.real ((fun x => randint x j N) ⁻¹' {k}) ≤ 1 / ↑N
    simp [Set.preimage, ((randint_lt _ j h).trans_le l).ne]
  refine le_trans (le_of_eq ?_) (mul_le_mul (this 0) (this 1) (by simp) (by positivity))
  --> ⊢ … = law.real ((fun x => randint x 0 N) ⁻¹' ↑S) * law.real ((fun x => randint x 1 N) ⁻¹' ↑S)
  exact (congrArg _ (((indep_uniform.indepFun zero_ne_one).comp m m).measure_inter_preimage_eq_mul S S .of_discrete .of_discrete)).trans ENNReal.toReal_mul

variable [Ok]

theorem wrong_sound {m0 m1 s} (h : wrong m0 m1 = 0) (hs : s < 2) (e : (if s = 0 then m0 else m1) = m) (hm : 128 ≤ m ∧ m < 700000000 ∧ m % 2 = 1) (hg : g < NB) :
    Dy (ex (root g + 1)) (approx g - centre g) (0 : ZMod m) := by
  unfold wrong at h
  extract_lets -underBinder modulus raw link cheb tx leaf wt pow pc poly input run at h
  --> modulus : ℕ → ℕ;  raw : ℕ → ℕ → ℕ → ℕ → ℕ → ℕ;  link : ℕ → ℕ → ℕ → ℕ → ℕ → ℕ → ℕ → ℕ
  --> cheb : ℕ → ℕ → ℕ → ℕ → ℕ → ℕ;  tx : ℕ → ℕ → ℕ → ℕ → ℕ;  leaf : ℕ → ℕ → ℕ → ℕ → ℕ → ℕ
  --> wt pow : ℕ → ℕ → ℕ → ℕ → ℕ;  pc : ℕ → ℕ → ℕ → ℕ;  poly input : ℕ → ℕ → ℕ → ℕ → ℕ;  run : ℕ → ℕ → ℕ
  --> h : ∑ x ∈ range (2 * NB), run (order x / 2) (order x % 2) = 0
  obtain rfl : modulus s = m := e
  have N := Dy.num hm.1; have U := Dy.half hm.2.2
  --> N : ∀ (B x : ℕ), Dy 0 (num B x) ↑(numMod (modulus s) B x)
  --> U : ∀ (e : ℕ), Dy e (1 / 2 ^ e) ↑(halfMod (modulus s) e)
  have R (c) (hc : c < nc) (t d) (k : d < deg t c) (a) (p : a < dim (sl t) c) (b) (q : b < width t c) :
      Dy 0 (num (blob t c d) (place t c a b)) (raw s t d (r0 c + a) b : ZMod (modulus s)) := by
    simp [raw, Ok.cellOf c hc _ (side_lt t).1 a p, k, p, q, N]
  let I : Inputs (modulus s) := ⟨raw s, leaf s, wt s, poly s, fun c hc t d k => ⟨_, rfl, R c hc t d k⟩, fun c hc t k => by
    --> c : ℕ;  hc : c < nc;  t k : ℕ
    --> ⊢ DyM prec (dim (sl t) c) (width t c) (nodal.ten (squares Raw) t c k) fun a b => ↑(leaf s t (r0 c + a) k b)
    have e := Ok.cellOf c hc _ (side_lt t).1
    --> e : ∀ a < dim (sl t) c, cellOf (r0 c + a) = c
    have (d) (k : d < dg t c) : DyM 0 (dim (sl t) c) (width t c) (squares Raw t c d) fun a b => (cheb s t d (r0 c + a) b : ZMod (modulus s)) := by
      unfold squares; split_ifs with z
      --> z : Numerics.sq t = 0
      --> ⊢ DyM 0 (dim (sl t) c) (width t c) (Raw t c d) fun a b => ↑(cheb s t d (r0 c + a) b)
      · exact ⟨_, rfl, fun a p b q => by simpa [cheb, e a p, k, p, q, z] using R c hc t d (by simpa [dg, z] using k) a p b q⟩
      --> z : ¬Numerics.sq t = 0
      --> ⊢ DyM 0 (dim (sl t) c) (width t c) (∑ d_1 ∈ range (deg t c), ∑ e ∈ range (deg t c), ↑(twice d d_1 e) • (Raw t c d_1 * (Raw t c e)ᵀ)) …
      simp only [Raw, box_tr, box_mul (s := width t c) (dim_lt (by omega) _).le, box_smul, box_sum]
      --> ⊢ DyM 0 (dim (sl t) c) (width t c) (box (dim (sl t) c) (dim (sl t) c) fun a b => ∑ i ∈ range (deg t c), ∑ i_1 ∈ range (deg t c), ↑(twice d i i_1) * ∑ m ∈ range (width t c), num (blob t c i) (place t c a m) * num (blob t c i_1) (place t c b m)) …
      refine ⟨_, congrArg (box _ · _) (sides (sq_lt z)).2.symm, fun a p b q => ?_⟩
      --> a : ℕ;  p : a < dim (sl t) c;  b : ℕ;  q : b < width t c
      --> ⊢ Dy 0 (∑ i ∈ range (deg t c), …) ((fun a b => ↑(cheb s t d (r0 c + a) b)) a b)
      have (a b : ℕ) : (if a = 0 then 0 else a * b) = a * b := by simp +contextual
      simpa [cheb, link, e a p, k, p, q, z, this] using Dy.sum fun i u => .sum fun j v => (Dy.nat (e := 0) (twice d i j)).mul
        (.sum fun x w => (R c hc t i u a p x w).mul (R c hc t j v b ((sides (sq_lt z)).2 ▸ q) x w) le_rfl) le_rfl
    obtain ⟨f, u, v⟩ := DyM.sum fun d l => ⟨prec, 0, le_rfl, (N (blob 7 (cl c) 2) (d * nq + k)).mul (U prec), this d l⟩
    --> f : ℕ → ℕ → ℝ
    --> u : ∑ u ∈ range (dg t c), (num (blob 7 (cl c) 2) (u * nq + k) * (1 / 2 ^ prec)) • squares Raw t c u = box (dim (sl t) c) (width t c) f
    --> v : ∀ a < dim (sl t) c, ∀ b < width t c, Dy (prec + 0) (f a b) ((fun a b => ∑ u ∈ range (dg t c), ↑(numMod (modulus s) (blob 7 (cl c) 2) (u * nq + k)) * ↑(halfMod (modulus s) prec) * ↑(cheb s t u (r0 c + a) b)) a b)
    exact ⟨f, u, fun a p b q => by simpa [leaf, tx, e a p, p, q] using v a p b q⟩, fun c hc k x => by
    --> c : ℕ;  hc : c < nc;  k x : ℕ  ⊢ Dy (41 + prec) (hw c * Numerics.wt (cl c) k x) ↑(wt s c k x)
    have : wall c < wall (c + 1) := by simpa [tb, div_lt_div_iff_of_pos_right] using (Ok.cells c hc).1
    simp only [wt, ZMod.natCast_mod, Nat.cast_mul]
    --> ⊢ Dy (41 + prec) (hw c * Numerics.wt (cl c) k x) (↑(wall (c + 1) - wall c) * ↑(halfMod (modulus s) 41) * (↑(numMod (modulus s) (blob 7 (cl c) 1) (slot (cl c) k x)) * ↑(halfMod (modulus s) prec)))
    rw [show hw c = (wall (c + 1) - wall c : ℕ) * (1 / 2 ^ 41) by simp [hw, tb, this.le]; /-> ⊢ (↑(wall (c + 1)) / 2 ^ 40 - ↑(wall c) / 2 ^ 40) / 2 = (↑(wall (c + 1)) - ↑(wall c)) * (2 ^ 41)⁻¹ -/ ring]
    --> ⊢ Dy (41 + prec) (↑(wall (c + 1) - wall c) * (1 / 2 ^ 41) * Numerics.wt (cl c) k x) …
    exact ((Dy.nat (e := 0) _).mul (U 41) le_rfl).mul ((N ..).mul (U prec) le_rfl), fun p c k => by
    --> p c k : ℕ  ⊢ Dy (if whole p = 0 then prec else 0) (polyNear p c k) ↑(poly s p c k)
    simp only [poly, polyNear]; split
    --> h✝ : whole p = 0
    --> ⊢ Dy prec (∑ d ∈ range 14, Numerics.pc p d * powNear c k d) ↑((∑ d ∈ range 14, pc s p d * pow s c k d) % modulus s)
    · simp only [pow, ZMod.natCast_mod, Nat.cast_mul, Nat.cast_sum]
      --> ⊢ Dy prec … (∑ x ∈ range 14, ↑(pc s p x) * (↑(numMod (modulus s) (blob 6 c 1) (x * nq + k)) * ↑(halfMod (modulus s) prec)))
      exact .sum fun _ _ => (N ..).mul ((N ..).mul (U prec) le_rfl)
    --> h✝ : ¬whole p = 0  ⊢ Dy 0 ↑(whole p) ↑(whole p)
    · exact .nat _⟩
  obtain ⟨a, b⟩ := (Ok.order g hg).2 s hs
  --> a : turnOf (2 * g + s) < 2 * NB;  b : order (turnOf (2 * g + s)) = 2 * g + s
  replace h := sum_eq_zero_iff.1 h _ (mem_range.2 a)
  --> h : run (order (turnOf (2 * g + s)) / 2) (order (turnOf (2 * g + s)) % 2) = 0
  rw [b, (by omega : (2 * g + s) / 2 = g), (by omega : (2 * g + s) % 2 = s)] at h
  --> h : run g s = 0
  have Z {p} [Decidable p] (h : (if p then 0 else 1) = 0) : p := by simpa using h
  unfold run at h
  extract_lets -underBinder m origin length step factor input head faulty desc header cell total at h
  --> origin length step : ℕ;  factor head : ℕ → ℕ;  faulty : ℕ;  desc header cell : ℕ → ℕ;  total : ℕ
  --> h : (if faulty = 0 ∧ total < 2 ^ 50 ∧ total % m = numMod m (blob 8 g 0) 0 * halfMod m (ex (root g + 1)) % m then 0 else 1) = 0
  obtain ⟨F, T, E⟩ := Z h
  --> F : faulty = 0;  T : total < 2 ^ 50
  --> E : total % m = numMod m (blob 8 g 0) 0 * halfMod m (ex (root g + 1)) % m
  have C (c) (hc : c < nc) {p x} [Decidable p] (e : cell c = if p then x else 2 ^ 50) : p ∧ cell c = x := by
    have := (single_le_sum (f := cell) (by simp) (mem_range.2 hc)).trans_lt T
    --> this : cell c < 2 ^ 50
    clear * - this e; grind
  have K : (prog1 I g).Machine m _ header (wrong.mem1 m origin step factor input desc header) := ⟨by omega, wrong.base1.eq_1 _, Z F, machine1 fun B a b n l => by
    --> B a b n : ℕ;  l : b < n
    --> ⊢ ↑(lane (input B a (b / 2) n) b) = ↑(have c := cellAt B; have k := pointAt B; if role (lineAt B) = 0 then I.leaf (Numerics.leaf (owner (lineAt B))) (r0 c + a) (k - 5) b else if 5 ≤ k then I.wt c (k - 5) b else if k = 0 then I.raw 4 0 (r0 c + a) b else if k = 1 then I.raw 4 0 (r0 (nc - c) + b) a else 1)
    refine ((joined_spec (by omega) ..).2 b).trans ?_
    --> ⊢ ↑(if b % 2 = 0 then input✝ s B a (2 * (b / 2)) else input✝ s B a (min (2 * (b / 2) + 1) (n - 1))) = …
    split
    --> h✝ : b % 2 = 0  ⊢ ↑(input✝ s B a (2 * (b / 2))) = …
    · rw [(by omega : 2 * (b / 2) = b)]
    --> h✝ : ¬b % 2 = 0  ⊢ ↑(input✝ s B a (min (2 * (b / 2) + 1) (n - 1))) = …
    · rw [(by omega : min (2 * (b / 2) + 1) (n - 1) = b)]⟩
  --> K : Prog.Machine m (prog1 I g) (wrong.base1 (prog1 I g).origin) header (wrong.mem1 m origin step factor input desc header)
  have := approx_dy K hg fun c hc k => ⟨_, _, _, ⟨K.hm, wrong.base2.eq_1 _ _ _, Z (C c hc rfl).1, machine2 (w := fun B a y _ => word _ _ B a y) fun _ _ _ _ _ => word_spec K ..⟩, rfl⟩
  convert this.add ((Dy.int (e := 0) (-1)).mul ((N (blob 8 g 0) 0).mul (U (ex (root g + 1))) le_rfl)) using 1
  --> ⊢ approx g - centre g = approx g + ↑(-1) * (num (blob 8 g 0) 0 * (1 / 2 ^ ex (root g + 1)))
  · simp [centre, parameter, sub_eq_add_neg]
  rw [← Nat.cast_mul, ← ZMod.natCast_mod (_ * _), ← E, ZMod.natCast_mod, Nat.cast_sum, mul_sum, ← sum_add_distrib]
  refine (sum_eq_zero fun c hc => ?_).symm
  --> c : ℕ;  hc : c ∈ range nc  ⊢ (long)
  rw [(C c (mem_range.1 hc) rfl).2]
  simp [add_neg_eq_zero, m, -Nat.cast_ite, ↓reduceIte]; rfl

theorem excess_sound (h : g < NB) : bnd (root g + 1) (nc - 1) 3 1 < parameter g 1 ∧
    (bnd (root g + 1) (nc - 1) 3 1 + bnd (root g + 1) (nc - 1) 3 0 + |centre g|) * 2 ^ ex (root g + 1) < 2 ^ 22880 := by
  rw [bnd, (Ok.total g h).2.2]
  --> ⊢ excess.bound g (root g + 1 - first g) (nc - 1) 3 1 < parameter g 1 ∧ (excess.bound g (root g + 1 - first g) (nc - 1) 3 1 + excess.bound g (root g + 1 - first g) (nc - 1) 3 0 + |centre g|) * 2 ^ ex (root g + 1) < 2 ^ 22880
  exact by_contra fun n => one_ne_zero ((if_neg n).symm.trans (Ok.excess g h))

theorem exists_blocks : ∃ F, Cont F ∧ ∀ b < NB, |centre b - Zc F (net b)| < parameter b 1 := by
  refine exists_model.imp fun F ⟨C, H⟩ => ⟨C, fun g h => ?_⟩
  --> F : ℕ → ℝ → ℝ → ℝ → ℝ
  --> x✝ : Cont F ∧ ∀ b < NB, |Zc F (net b)| ≤ bnd (root b + 1) (nc - 1) 3 0 ∧ |approx b - Zc F (net b)| ≤ bnd (root b + 1) (nc - 1) 3 1
  --> C : Cont F
  --> H : ∀ b < NB, |Zc F (net b)| ≤ bnd (root b + 1) (nc - 1) 3 0 ∧ |approx b - Zc F (net b)| ≤ bnd (root b + 1) (nc - 1) 3 1
  --> g : ℕ;  h : g < NB  ⊢ |centre g - Zc F (net g)| < parameter g 1
  obtain ⟨⟨a, b⟩, r, l⟩ := H g h, excess_sound h
  --> a : |Zc F (net g)| ≤ bnd (root g + 1) (nc - 1) 3 0
  --> b : |approx g - Zc F (net g)| ≤ bnd (root g + 1) (nc - 1) 3 1
  --> r : bnd (root g + 1) (nc - 1) 3 1 < parameter g 1
  --> l : (bnd (root g + 1) (nc - 1) 3 1 + bnd (root g + 1) (nc - 1) 3 0 + |centre g|) * 2 ^ ex (root g + 1) < 2 ^ 22880
  suffices approx g = centre g from this ▸ b.trans_lt r
  by_contra n
  --> n : ¬approx g = centre g  ⊢ False
  obtain ⟨z, Z⟩ : ∃ z, z = ⌊(approx g - centre g) * 2 ^ ex (root g + 1)⌋ := ⟨_, rfl⟩
  let S := z.natAbs.primeFactors.filter (2 ^ 26 ≤ ·)
  have P {d} (p : Passes d) (s) (hs : s < 2) : randint d s 28108800 ∈ S.image primeIndex ∧ #S ≤ 880 := by
    obtain ⟨q, u, v, i⟩ := isPrime_sound (p.1.1 s hs)
    --> q : Nat.Prime (nthPrime (randint d s 28108800));  u : 67108864 ≤ nthPrime (randint d s 28108800)
    --> v : nthPrime (randint d s 28108800) < 671088640
    --> i : primeIndex (nthPrime (randint d s 28108800)) = randint d s 28108800
    have := q.eq_two_or_odd
    --> this : nthPrime (randint d s 28108800) = 2 ∨ nthPrime (randint d s 28108800) % 2 = 1
    obtain ⟨y, e, k⟩ := wrong_sound (m := nthPrime (randint d s 28108800)) p.1.2 hs (by clear * - hs; interval_cases s <;> simp) (by omega) h
    --> y : ℤ;  e : (approx g - centre g) * 2 ^ ex (root g + 1) = ↑y;  k : 0 * 2 ^ ex (root g + 1) = ↑y
    obtain rfl : z = y := by rw [Z, e, Int.floor_intCast]
    have z0 : z.natAbs ≠ 0 := fun k => n (by simpa [Int.natAbs_eq_zero.1 k, sub_eq_zero] using e)
    rw [zero_mul, eq_comm, ZMod.intCast_zmod_eq_zero_iff_dvd, Int.natCast_dvd] at k
    --> k : nthPrime (randint d s 28108800) ∣ z.natAbs
    refine ⟨mem_image.2 ⟨_, mem_filter.2 ⟨Nat.mem_primeFactors.2 ⟨q, k, z0⟩, u⟩, i⟩, ?_⟩
    --> ⊢ #S ≤ 880
    suffices 26 * #S < 22880 by omega
    generalize 22880 = B at l ⊢
    --> B : ℕ
    --> l : (bnd (root g + 1) (nc - 1) 3 1 + bnd (root g + 1) (nc - 1) 3 0 + |centre g|) * 2 ^ ex (root g + 1) < 2 ^ B
    --> ⊢ 26 * #S < B
    grw [← a, ← b, ← abs_add_le, sub_add_cancel, ← abs_sub, ← abs_two, ← abs_pow, ← abs_mul, e] at l
    --> l : |↑z| < |2| ^ B
    rw [← Nat.pow_lt_pow_iff_right one_lt_two, pow_mul]
    --> ⊢ (2 ^ 26) ^ #S < 2 ^ B
    refine (pow_card_le_prod S id _ fun _ h => (mem_filter.1 h).2).trans_lt (lt_of_le_of_lt (Nat.le_of_dvd z0.bot_lt ?_) (by rify; /-> ⊢ |↑z| < 2 ^ B -/ simpa using l))
    --> ⊢ S.prod id ∣ z.natAbs
    exact (prod_dvd_prod_of_subset _ _ _ (filter_subset ..)).trans (Nat.prod_primeFactors_dvd _)
  obtain ⟨d, p⟩ := nonempty_of_measureReal_ne_zero (lt_trans (by simp) Ok.chance).ne'
  --> d : Draw;  p : d ∈ {d | Passes d}
  refine Ok.chance.not_ge ((measureReal_mono fun d p => ?_).trans ((law_pair (N := 28108800) (by simp) (S.image primeIndex)).trans ?_))
  --> p✝ : d✝ ∈ {d | Passes d}
  --> ⊢ d ∈ {d | randint d 0 28108800 ∈ image primeIndex S ∧ randint d 1 28108800 ∈ image primeIndex S}
  · exact ⟨(P p 0 two_pos).1, (P p 1 one_lt_two).1⟩
  --> ⊢ ↑(#(image primeIndex S)) / ↑28108800 * (↑(#(image primeIndex S)) / ↑28108800) ≤ 1 / 10 ^ 9
  · have := (card_image_le (f := primeIndex)).trans (P p 0 two_pos).2
    --> this : #(image primeIndex S) ≤ 880
    grw [← pow_two, this]; /-> ⊢ (↑880 / ↑28108800) ^ 2 ≤ 1 / 10 ^ 9 -/ norm_num

end
end AP

end

section -- AP.Final


/-! The two bounds. The numbers are replaced when a hand-in is made. -/
namespace AP
open Numerics Filter
set_option maxHeartbeats 400000
set_option synthInstance.maxSize 2000
variable [Ok]

theorem channels : ∃ F, Cont F ∧ ∀ᶠ q in atTop, (Bd (chan (dis F q) 4) 1 (guess 0 1) (guess 0 2) ∧ ∀ w, 0 < w → guess 6 1 ^ (2 * w) ≤ chan (dis F q) 5 w) ∧
    (15 ≤ NB → Bd (chan (dis F q) 6) 1 (guess 9 1) (guess 9 2)) := by
  refine exists_blocks.imp fun F ⟨C, H⟩ => ⟨C, ?_⟩
  --> F : ℕ → ℝ → ℝ → ℝ → ℝ;  x✝ : Cont F ∧ ∀ b < NB, |centre b - Zc F (net b)| < parameter b 1;  C : Cont F
  --> H : ∀ b < NB, |centre b - Zc F (net b)| < parameter b 1
  --> ⊢ ∀ᶠ (q : ℕ) in atTop, (Bd (chan (dis F q) 4) 1 (guess 0 1) (guess 0 2) ∧ ∀ (w : ℕ), 0 < w → guess 6 1 ^ (2 * w) ≤ chan (dis F q) 5 w) ∧ (15 ≤ NB → Bd (chan (dis F q) 6) 1 (guess 9 1) (guess 9 2))
  have E {ι : Type} [Encodable ι] [Fintype ι] [DecidableEq ι] {l : Net ι} {b} (s : Same l b) :
      ∀ᶠ q in atTop, b < NB → Zd (dis F q) l ∈ Set.Icc (lo b) (hi b) := eventually_imp_distrib_left.2 fun h =>
    have := abs_sub_lt_iff.1 (H b h)
    s.tendsto C (Icc_mem_nhds (sub_lt_comm.1 this.1) (lt_add_of_sub_left_lt this.2))
  filter_upwards [E same0, E same1, E same2, E same3, E same4, E same5, E same6, E same7, E same8, E same9, E same10, E same11, E same12, E same13, E same14]
    with q h0 h1 h2 h3 h4 h5 h6 h7 h8 h9 h10 h11 h12 h13 h14
  --> q : ℕ;  h0 : 0 < NB → Zd (dis F q) (ipN 1 half41 half41) ∈ Set.Icc (lo 0) (hi 0)
  --> h1 : 1 < NB → Zd (dis F q) (ipN 0 half40 half40) ∈ Set.Icc (lo 1) (hi 1)
  --> h2 : 2 < NB → Zd (dis F q) (ipN 0 (stN 1 half41) half40) ∈ Set.Icc (lo 2) (hi 2)
  --> h3 : 3 < NB → Zd (dis F q) (ipN 0 (stN 1 half41) (stN 1 half41)) ∈ Set.Icc (lo 3) (hi 3)
  --> h4 : 4 < NB → Zd (dis F q) (ipN 1 (stN 0 half40) (stN 0 half40)) ∈ Set.Icc (lo 4) (hi 4)
  --> h5 : 5 < NB → Zd (dis F q) (cyN 4) ∈ Set.Icc (lo 5) (hi 5)
  --> h6 : 6 < NB → Zd (dis F q) (ipN 1 half51 half51) ∈ Set.Icc (lo 6) (hi 6)
  --> h7 : 7 < NB → Zd (dis F q) (ipN 0 half50 half50) ∈ Set.Icc (lo 7) (hi 7)
  --> h8 : 8 < NB → Zd (dis F q) (ipN 0 (stN 1 half51) half50) ∈ Set.Icc (lo 8) (hi 8)
  --> h9 : 9 < NB → Zd (dis F q) (ipN 1 half61 half61) ∈ Set.Icc (lo 9) (hi 9)
  --> h10 : 10 < NB → Zd (dis F q) (ipN 0 half60 half60) ∈ Set.Icc (lo 10) (hi 10)
  --> h11 : 11 < NB → Zd (dis F q) (ipN 0 (stN 1 half61) half60) ∈ Set.Icc (lo 11) (hi 11)
  --> h12 : 12 < NB → Zd (dis F q) (ipN 0 (stN 1 half61) (stN 1 half61)) ∈ Set.Icc (lo 12) (hi 12)
  --> h13 : 13 < NB → Zd (dis F q) (ipN 1 (stN 0 half60) (stN 0 half60)) ∈ Set.Icc (lo 13) (hi 13)
  --> h14 : 14 < NB → Zd (dis F q) (cyN 6) ∈ Set.Icc (lo 14) (hi 14)
  obtain ⟨n, a, b, c, -⟩ := Ok.lower
  --> n : 9 ≤ NB;  a : 0 ≤ guess 6 0;  b : 0 < guess 6 1
  --> c : guess 6 1 * (hi 6 + guess 6 0 ^ 2 * hi 7) < 2 * guess 6 0 * lo 8
  have T (o) (h : o < 10 ∧ o % 9 = 0 ∧ o + 6 ≤ NB) : Temple lo hi o (guess o 0) (guess o 1) (guess o 2) :=
    ((Ok.temple o h.1).resolve_left (by omega)).resolve_left (by omega)
  refine ⟨⟨(T 0 (by omega)).bd C (h0 ?_).2 (h1 ?_).2 (h2 ?_).1 (h3 ?_).2 (h4 ?_).2 (h5 ?_).2, fun w => ((C.model q).mom half51 half50 (guess 6 0)).rayleigh b.le ?_⟩,
    fun n => (T 9 (by omega)).bd C (h9 ?_).2 (h10 ?_).2 (h11 ?_).1 (h12 ?_).2 (h13 ?_).2 (h14 ?_).2⟩
  --> ⊢ 0 < NB
  any_goals omega
  --> w : ℕ
  --> ⊢ guess 6 1 * (Zd (dis F q) (ipN 1 half51 half51) + guess 6 0 ^ 2 * Zd (dis F q) (ipN 0 half50 half50)) < 2 * guess 6 0 * Zd (dis F q) (ipN 0 (stN 1 half51) half50)
  grw [(h6 (by omega)).2, (h7 (by omega)).2, ← (h8 n).1]; /-> ⊢ guess 6 1 * (hi 6 + guess 6 0 ^ 2 * hi 7) < 2 * guess 6 0 * lo 8 -/ exact c

theorem lower : Lower (-0.5397029931839394991647902095360709561720) := by
  obtain ⟨F, C, H⟩ := channels
  --> F : ℕ → ℝ → ℝ → ℝ → ℝ;  C : Cont F
  --> H : ∀ᶠ (q : ℕ) in atTop, (Bd (chan (dis F q) 4) 1 (guess 0 1) (guess 0 2) ∧ ∀ (w : ℕ), 0 < w → guess 6 1 ^ (2 * w) ≤ chan (dis F q) 5 w) ∧ (15 ≤ NB → Bd (chan (dis F q) 6) 1 (guess 9 1) (guess 9 2))
  obtain ⟨n, -, p, -, h⟩ := Ok.lower
  --> n : 9 ≤ NB;  p : 0 < guess 6 1
  --> h : -0.5397029931839394991647902095360709561720 ≤ 2 * Real.log (guess 6 1 / guess 0 1)
  obtain ⟨-, a, b, -⟩ := ((Ok.temple 0 (by simp)).resolve_left (by omega)).resolve_left (by simp)
  --> a : 0 < guess 0 2;  b : guess 0 2 ≤ guess 0 1
  exact h.trans (C.lower a b p (H.mono fun _ h => h.1))

theorem upper (n : 15 ≤ NB) : Upper (-0.3465) := by
  obtain ⟨F, C, H⟩ := channels
  --> F : ℕ → ℝ → ℝ → ℝ → ℝ;  C : Cont F
  --> H : ∀ᶠ (q : ℕ) in atTop, (Bd (chan (dis F q) 4) 1 (guess 0 1) (guess 0 2) ∧ ∀ (w : ℕ), 0 < w → guess 6 1 ^ (2 * w) ≤ chan (dis F q) 5 w) ∧ (15 ≤ NB → Bd (chan (dis F q) 6) 1 (guess 9 1) (guess 9 2))
  obtain ⟨q, ⟨⟨a, b⟩, c⟩, l⟩ := (H.and (eventually_ge_atTop 100000)).exists
  --> q : ℕ;  l : 100000 ≤ q;  c : 15 ≤ NB → Bd (chan (dis F q) 6) 1 (guess 9 1) (guess 9 2)
  --> a : Bd (chan (dis F q) 4) 1 (guess 0 1) (guess 0 2)
  --> b : ∀ (w : ℕ), 0 < w → guess 6 1 ^ (2 * w) ≤ chan (dis F q) 5 w
  obtain ⟨u, v, w⟩ := Ok.upper.resolve_left n.not_gt
  --> u : ring 0 = 1 ∧ 14287e-6 ≤ guess 0 3 ^ 4 ∧ 0 < guess rings 4 ∧ guess rings 4 ≤ guess rings 3
  --> v : ∀ i < rings, ring i ≤ ring (i + 1) ∧ 1 ≤ ring (i + 1) ∧ 0 ≤ guess (i + 1) 4 ∧ guess (i + 1) 4 ≤ guess (i + 1) 3 ∧ both (guess 9 1) (guess 9 2) (ring (i + 1)) + guess (i + 1) 3 * guess (i + 1) 4 * both (guess 0 1) (guess 0 2) (ring (i + 1)) < (guess (i + 1) 3 + guess (i + 1) 4) * guess 6 1 ^ (2 * 2 ^ ring (i + 1)) ∧ both (guess i 3) (guess i 4) (ring (i + 1)) ≤ both (guess (i + 1) 3) (guess (i + 1) 4) (ring i)
  --> w : Real.log (guess rings 3) / ↑(2 ^ ring rings) ≤ -0.3465
  exact (C.upper (U := (guess · 3)) (b := (guess · 4)) l a b (c n) u v).trans w

end AP

end

theorem main : Facts → Lower (-0.5397029931839394991647902095360709561720) := fun h =>
  have : AP.Ok := ⟨h⟩
  AP.lower
```

## Numerical facts for the upper bound

The proof assumes some finite numerical facts, as the proposition `Facts`, with their definitions in the namespace `Numerics`. They were checked in ball arithmetic by a generated program, which isn't shown.

Some assertions are random. `Passes d` says that those hold for a draw `d` of independent uniform numbers, whose law is `Chance.law`. Of them, `Facts` says only that they hold with probability above 10⁻⁹.

## Proof for the upper bound

What is the same as in the lower bound's proof, or nearly so, is left out.

```lean
-- Left out here: 40 repetitive declarations (Ok, block, one, …, upper).
section
namespace AP
theorem Ok.blocks [Ok] : (Numerics.«NB» = (15 : ℕ)) := Ok.out.2.2.2.2.2.2.2.2.2.2.2.2.2.2.2.2.2.2.2.2.2.2.2.2.2.2.2.2.2.2.2.2.2.2.2.2.2.2.2.1

-- Left out here: 534 repetitive declarations (chance, Prog, Low, …, channels).
open Numerics Filter
variable [Ok]

theorem lower : Lower (-0.6932) := …  -- left out, as it's much like another proof

theorem upper (n : 15 ≤ NB) : Upper (-0.5397029931839394991647902094023754870480) := …  -- left out, as it's much like another proof

end AP

end

theorem main : Facts → Upper (-0.5397029931839394991647902094023754870480) := fun h =>
  have : AP.Ok := ⟨h⟩
  AP.upper AP.Ok.blocks.ge
```
